# Helium in a dense quantum plasma: bounds proved in Lean

## Problem

I want a rigorous lower bound on the ground-state energy of a helium atom in a dense quantum plasma. The plasma screens each Coulomb potential 1/r, both the nucleus's attraction and the electrons' repulsion, to Shukla and Eliasson's form exp(-μr) cos(kr)/r, which changes sign with distance. Here μ and k are both 0.5 per bohr, and k = 0 would be Debye's screening. The kinetic energy is nonrelativistic, and the nucleus is a fixed point. Such screening lowers the ionisation energies of atoms in dense matter. The known value, from my own variational calculation, is -1.47695782 hartree.

## Result

The exact value is -1.47695781990920613963036756215870609077037182317154175172772213819081797545205… The proved lower and upper bounds agree to 191 decimal places. The bounds differ by 1.1e-192 of the size of the lower one. The known value quoted above is only approximate.

## The claim in Lean 4

```lean
import Mathlib

open MeasureTheory

abbrev Space := EuclideanSpace ℝ (Fin 3)

/-- The charge of the nucleus. -/
noncomputable def charge : ℝ := 2

/-- The rate at which the plasma makes each potential decay with distance. -/
noncomputable def screening : ℝ := 0.5

/-- The wavenumber with which it makes each potential oscillate. -/
noncomputable def wavenumber : ℝ := 0.5

/-- The energy of two unit charges that are `r` apart. -/
noncomputable def screened (r : ℝ) : ℝ :=
  Real.exp (-screening * r) * Real.cos (wavenumber * r) / r

/-- The potential energy of electrons at `x`. -/
noncomputable def potential {N : ℕ} (x : Fin N → Space) : ℝ :=
  ∑ i, ((∑ j ∈ Finset.Iio i, screened ‖x i - x j‖) - charge * screened ‖x i‖)

noncomputable def kinetic {N : ℕ} (ψ : (Fin N → Space) → ℝ) (x : Fin N → Space) : ℝ :=
  ∑ i, ∑ k, fderiv ℝ ψ x (Pi.single i (EuclideanSpace.single k 1)) ^ 2 / 2

/-- Every state of `N` electrons, of which the first `up` have spin up, has energy at least `E`. -/
def EnergyAtLeast (N up : ℕ) (E : ℝ) : Prop :=
  ∀ ψ : (Fin N → Space) → ℝ, ContDiff ℝ (⊤ : ℕ∞) ψ → HasCompactSupport ψ →
    (∀ i j : Fin N, i ≠ j → (i.val < up ↔ j.val < up) → ∀ x, ψ (x ∘ Equiv.swap i j) = -ψ x) →
    E * ∫ x, ψ x ^ 2 ≤ ∫ x, (kinetic ψ x + potential x * ψ x ^ 2)

def Claim (bound : ℝ) : Prop :=
  EnergyAtLeast 2 1 bound
```

## Numerical facts

These assertions were checked in ball arithmetic. The proof assumes them, as the proposition `Facts` about exact real numbers, with their definitions in the namespace `Numerics`. A body of `...` stands for an array in the certificate.

```python
bits = 832

# The nuclear charge, the screening and the wavenumber.
Zc = 2 / 1
mu = 1 / 2
kw = 1 / 2

# With the repulsion scaled by coupling, the ground state lies between energy and energy + width.
coupling = 1 / 1
energy = -1.4769578199092061396303675621587060907703718231715417517277221381908179754520523310998802394681741112962845432952921193828734074363976497050926720081260296388401406203144408265109030226761823443084
width = 0.0000000000000000000000000000000000000000000000000000000000000000000000000000000000000000000000000000000000000000000000000000000000000000000000000000000000000000000000000000000000000000000000016281

# ---------------------------------------------------------------------------------------------------------------
# One electron. Piecewise linear supersolutions of three Riccati equations show that the lowest level is at least
# level1, and that every other one is at least level1 + spacing. Its potential is lowered by ramp * shape(r),
# because the repulsion is at least vtop - ramp * shape(r12), and r12 <= r1 + r2. It is also at least vmin.
def cells() -> Nat: ...
def knot() -> Nat: ...
def grid(i: Nat) -> Real: ...
def ground(i: Nat) -> Real: ...
def excited(i: Nat) -> Real: ...
def before_knot() -> Real: ...
def rotating(i: Nat) -> Real: ...
def level1() -> Real: ...
def spacing() -> Real: ...
def vmin() -> Real: ...
def vtop() -> Real: ...
def ramp() -> Real: ...
def reach() -> Real: ...
def bend() -> Real: ...
separation = 2 * level1() + spacing() + vtop()

def shape(r: Real) -> Real:
    return min(r, reach()) + bend() * (reach() - reach() * reach() / max(r, reach()))

def screen(r: Real) -> Real:
    return exp(-mu * r) * cos(kw * r)

def variation(i: Nat) -> Real:
    return (mu + kw) * exp(-mu * grid(i)) * (grid(i + 1) - grid(i))

def excited_end(i: Nat) -> Real:
    return before_knot() if i + 1 == knot() else excited(i + 1)

def riccati(r0: Real, r1: Real, y0: Real, y1: Real, a0: Real, a1: Real, q: Real, c: Real) -> Real:
    T = (y1 - y0) / (r1 - r0) + q + max(max(y0 * (2 * a0 + y0), y0 * (2 * a1 + y0)), max(y1 * (2 * a0 + y1), y1 * (2 * a1 + y1)))
    return max(r0 * T, r1 * T) + 2 * max(y0, y1) + c

def riccati_end(r: Real, y: Real, a: Real, q: Real, c: Real) -> Real:
    return max(q + y * (2 * a + y), r * (q + y * (2 * a + y)) + 2 * y + c)

assert 0 <= Zc and 0 <= mu and 0 <= kw and 0 <= spacing() and 0 <= ramp() and grid(0) == 0 and 0 <= excited(cells())
assert all(
    grid(i) < grid(i + 1)
    and riccati(grid(i), grid(i + 1), ground(i), ground(i + 1), 0, 0, 2 * (level1() + ramp() * shape(grid(i + 1))), 2 * Zc * min(screen(grid(i)) + variation(i), exp(-mu * grid(i)))) <= 0
    and riccati(grid(i), grid(i + 1), excited(i), excited_end(i), ground(i), ground(i + 1), 2 * spacing(), 0) <= 0
    and riccati(grid(i), grid(i + 1), rotating(i), rotating(i + 1), ground(i), ground(i + 1), 2 * spacing(), -2 / grid(i + 1)) <= 0
    for i in range(cells())) and (
    riccati_end(grid(cells()), ground(cells()), 0, 2 * (level1() + ramp() * (reach() + bend() * reach())), 2 * Zc * exp(-mu * grid(cells()))) <= 0
    and riccati_end(grid(cells()), excited(cells()), ground(cells()), 2 * spacing(), 0) <= 0
    and riccati_end(grid(cells()), rotating(cells()), ground(cells()), 2 * spacing(), 0) <= 0)

def lowered(v: Real, s: Real, i: Nat) -> Real:
    return v - s * shape(grid(i))

def least(i: Nat) -> Real:
    return max(screen(grid(i)) - variation(i), -exp(-mu * grid(i)))

assert (0 <= coupling and (0 < reach() and 0 <= bend() and bend() <= 1)
    and all(max(lowered(vmin(), 0, i) * grid(i), lowered(vmin(), 0, i) * grid(i + 1)) <= 1 * least(i) for i in range(cells()))
    and (lowered(vmin(), 0, cells()) <= 0 and lowered(vmin(), 0, cells()) * grid(cells()) <= 1 * -exp(-mu * grid(cells())))
    and all(max(lowered(vtop(), ramp(), i) * grid(i), lowered(vtop(), ramp(), i) * grid(i + 1)) <= coupling * least(i) for i in range(cells()))
    and (lowered(vtop(), ramp(), cells()) <= 0 and lowered(vtop(), ramp(), cells()) * grid(cells()) <= coupling * -exp(-mu * grid(cells()))))

# ---------------------------------------------------------------------------------------------------------------
# Unpacking the trial function. The proof never looks inside this part: any coefficients would be sound.
def size(i: Nat) -> Nat: ...
nk = size(0)      # Legendre polynomials P_2k(y)
nj = size(1)      # the most Jacobi polynomials in x for any k
nm = size(2)      # powers of x
nrows = size(3)   # pairs (k, j)
na = size(4)      # radial functions
nl = size(5)      # Chebyshev polynomials in each
nrules = size(6)  # angular quadrature rules, after which comes the radial one
nx = size(7)      # nodes of all the rules for x
hmax = size(8)    # half the nodes of the largest rule for y
nell = size(9)    # ellipses
ngrid = size(10)  # points on the radial ellipse
nvec = size(11)   # packed vectors
unit = size(12)   # the coefficients are multiples of 2^-unit

@table(2000)
def two(n: Nat) -> Real:
    return real(2) ** n

# Any part of the stream of bits that doesn't fit in data.npz.
def pick(i: Nat, a: Real, b: Real, c: Real, d: Real, e: Real, f: Real, g: Real, h: Real, j: Real, k: Real, l: Real, m: Real, n: Real, o: Real, p: Real, q: Real) -> Real:
    return a if i == 0 else b if i == 1 else c if i == 2 else d if i == 3 else e if i == 4 else f if i == 5 else g if i == 6 else h if i == 7 else j if i == 8 else k if i == 9 else l if i == 10 else m if i == 11 else n if i == 12 else o if i == 13 else p if i == 14 else q if i == 15 else 0

def literals0(i: Nat, j: Nat) -> Real:
    return pick(j,pick(i,0x6a77aeea4091dc797663bb…(210 characters),0x707e89736a850d059df548…(210 characters),0x54117f50b2edb173ba9797…(210 characters),0x55a643ab41f2ed1ca260ae…(210 characters),0x42b2c6f3b383072340bd22…(210 characters),0x7c141fcfd78714879e8a90…(210 characters),0xde893c2d9000695a079893…(210 characters),0xfe6a91ad91906d6da2923d…(210 characters),0x65a09853e0a00caa15c459…(210 characters),0xbcdf2dbc5f12425c9c99f4…(210 characters),0xbe3e254a8f1cfe6c4f4169…(210 characters),0x8faa81d740a042c4199c53…(210 characters),0x19d98bfc8d0f0d87411300…(210 characters),0xa94ed5818e244e47a480b0…(210 … (10299 more characters)

… (the rest is unrolled code or a table)
# Left out here: 174 repetitive lines, which define literals1, literals2, literals3, literals4, literals5, literals6, literals7, literals8, literals9, literals10, literals11, literals12 and more.

@table(size(14))
def overflow(n: Nat) -> Real:
    i = n % 16
    j = n // 16 % 16
    return pick(n // 4096,pick(n // 256 % 16,literals0(i, j),literals1(i, j),literals2(i, j),literals3(i, j),literals4(i, j),literals5(i, j),literals6(i, j),literals7(i, j),literals8(i, j),literals9(i, j),literals10(i, j),literals11(i, j),literals12(i, j),literals13(i, j),literals14(i, j),literals15(i, j)),pick(n // 256 % 16,literals16(i, j),literals17(i, j),literals18(i, j),literals19(i, j),literals20(i, j),literals21(i, j),literals22(i, j),literals23(i, j),literals24(i, j),literals25(i, j),literals26(i, j),literals27(i, j),literals28(i, j),literals29(i, j),literals30(i, j),literals31(i, j)),pick(n // 256 % 16,literals32(i, j),literals33(i, j),literals34(i, j),literals35(i, j),literals36(i, j),literals37(i, j),literals38(i, j),literals39(i, j),literals40(i, j),literals41(i, j),literals42(i, j),literals43(i, j),literals44(i, j),literals45(i, j),literals46(i, j),literals47(i, j)),pick(n // 256 % 16,literals48(i, j),literals49(i, j),literals50(i, j),literals51(i, j),literals52(i, j),literals53(i, j),literals54(i, j),literals55(i, j),literals56(i, j),literals57(i, j),literals58(i, j),0,0,0,0,0),0,0,0,0,0,0,0,0,0,0,0,0)

# An integer of n bits takes n bits of the stream: its sign replaces its leading 1.
def stream(i: Nat) -> Nat: ...
def surprise(c: Nat, i: Nat) -> Nat: ...

# The last 32 bits of the integer part of x, for 0 <= x < 2^n.
def low_bits(x: Real, n: Nat) -> Nat:
    return 0 if n == 0 else (low_bits(x, n - 1) if x < two(n - 1) else (2 ** (n - 1) if n <= 32 else 0) + low_bits(x - two(n - 1), n - 1))

# The stream has size(13) words in data.npz, and then size(14) literals of size(15) words each.
@table(size(13) + size(14) * size(15))
def word(i: Nat) -> Nat:
    w = (i - size(13)) % size(15)
    return stream(i) if i < size(13) else low_bits(overflow((i - size(13)) // size(15)) / two(32 * w), 32 * (size(15) - w))

def field(start: Nat, n: Nat) -> Nat:
    return (word(start // 32) + 4294967296 * word(start // 32 + 1)) // 2 ** (start % 32) % 2 ** n

def integer(start: Nat, n: Nat) -> Real:
    return 0 if n == 0 else (1 - real(2 * field(start, 1))) * (two(n - 1) + sum(field(start + 1 + 32 * i, min(32, n - 1 - 32 * i)) * two(32 * i) for i in range((n + 30) // 32)))

# The integer part of x, for 0 <= x < 2^n. It is exact even if x isn't.
def whole(x: Real, n: Nat) -> Real:
    return 0 if n == 0 else (whole(x, n - 1) if x < two(n - 1) else two(n - 1) + whole(x - two(n - 1), n - 1))

def nearest(x: Real) -> Real:
    y = abs(x) + 0.5
    z = whole(y, 16 * sum(0 if y < two(16 * i) else 1 for i in range(32)))
    return 0 if z == 0 else (-z if x < 0 else z)

# The packed vectors are the Chebyshev series, and then the rows of each tile. A row is a combination of earlier rows,
# its pivots. A vector has a first integer (0), a count (1), a first pivot (2) and a position in its tile (3).
def vector(c: Nat, v: Nat) -> Nat: ...
def pivot(i: Nat) -> Nat: ...
def pivot_shift(i: Nat) -> Nat: ...
def radial_shift(a: Nat) -> Nat: ...
def layer_end(l: Nat) -> Nat: ...
def position(p: Nat) -> Nat: ...
def row_k(p: Nat) -> Nat: ...
def row_j(p: Nat) -> Nat: ...

# The number of bits in an integer is guessed from those of its neighbours.
@table(nvec, max(na, nl))
def length(v: Nat, i: Nat) -> Nat:
    a = min(vector(3, v), 4)
    b = min(i, 4)
    return 0 if vector(1, v) <= i else (surprise(0, vector(0, v) + i) + 256 * surprise(1, vector(0, v) + i) + 896 + (
        max(b, 1) * (pivot_shift(vector(2, v) + i) if a == 0 else sum(0 if v == 0 else length(v - 1 - x, i) for x in range(a)))
        + max(a, 1) * sum(0 if i == 0 else length(v, i - 1 - y) for y in range(b))
        - sum(pivot_shift(vector(2, v) + i - 1 - y) if a == 0 else sum(0 if v == 0 else length(v - 1 - x, i - 1 - y) for x in range(a)) for y in range(b))
    ) // (max(a, 1) * max(b, 1))) % 1024

@table(nvec)
def place(v: Nat) -> Nat:
    return 0 if v == 0 else place(v - 1) + sum(length(v - 1, i) for i in range(vector(1, v - 1)))

def packed(v: Nat, i: Nat) -> Real:
    return integer(place(v) + sum(length(v, j) for j in range(i)), length(v, i))

@table(na, nl)
def cheb(a: Nat, l: Nat) -> Real:
    return packed(a, l) / two(radial_shift(a))

@table(nvec, na)
def multiplier(v: Nat, i: Nat) -> Real:
    return packed(v, i) * two(64) / two(pivot_shift(vector(2, v) + i)) if na <= v and i < vector(1, v) else 0

@table(layer_end(0), na)
def layer0(v: Nat, a: Nat) -> Real:
    return multiplier(v, a) if na <= v else (1 if v == a else 0)

@table(layer_end(1), na)
def layer1(v: Nat, a: Nat) -> Real:
    p = vector(2, v)
    return layer0(v, a) if v < layer_end(0) else nearest(sum(multiplier(v, i) * layer0(pivot(p + i), a) for i in range(vector(1, v))))

@table(layer_end(2), na)
def layer2(v: Nat, a: Nat) -> Real:
    p = vector(2, v)
    return layer1(v, a) if v < layer_end(1) else nearest(sum(multiplier(v, i) * layer1(pivot(p + i), a) for i in range(vector(1, v))))

@table(layer_end(3), na)
def layer3(v: Nat, a: Nat) -> Real:
    p = vector(2, v)
    return layer2(v, a) if v < layer_end(2) else nearest(sum(multiplier(v, i) * layer2(pivot(p + i), a) for i in range(vector(1, v))))

@table(layer_end(4), na)
def layer4(v: Nat, a: Nat) -> Real:
    p = vector(2, v)
    return layer3(v, a) if v < layer_end(3) else nearest(sum(multiplier(v, i) * layer3(pivot(p + i), a) for i in range(vector(1, v))))

@table(layer_end(5), na)
def layer5(v: Nat, a: Nat) -> Real:
    p = vector(2, v)
    return layer4(v, a) if v < layer_end(4) else nearest(sum(multiplier(v, i) * layer4(pivot(p + i), a) for i in range(vector(1, v))))

@table(layer_end(6), na)
def layer6(v: Nat, a: Nat) -> Real:
    p = vector(2, v)
    return layer5(v, a) if v < layer_end(5) else nearest(sum(multiplier(v, i) * layer5(pivot(p + i), a) for i in range(vector(1, v))))

def row_scale(p: Nat) -> Nat: ...

@table(nrows)
def normaliser(p: Nat) -> Real:
    return row_scale(p) / two(unit + 8)

@table(nrows, na)
def coef(p: Nat, a: Nat) -> Real:
    return layer6(position(p), a) * normaliser(p)

# ---------------------------------------------------------------------------------------------------------------
# Gauss-Legendre rules, by Newton's method. The proof uses only the assertion about their moments.
def offset(r: Nat) -> Nat: ...
def half(r: Nat) -> Nat: ...
def owner(h: Nat) -> Nat: ...
def guess(h: Nat) -> Real: ...
def exponent(i: Nat) -> Nat: ...

@table(2000)
def central(n: Nat) -> Real:
    return choose(2 * n, n) / real(4) ** n

def newton(n: Nat, H: Nat, t: Real) -> Real:
    slope = sum(central(i) * central(2 * H - i) * (2 * (H - i)) * sin(2 * (H - i) * t) for i in range(H))
    return 1 / (2 * slope * slope) if n == 0 else t + (central(H) ** 2 / 2 + sum(central(i) * central(2 * H - i) * cos(2 * (H - i) * t) for i in range(H))) / slope

@table(offset(nrules) + half(nrules))
def root(h: Nat) -> Real:
    H = half(owner(h))
    return newton(1, H, newton(1, H, newton(1, H, guess(2 * h) + guess(2 * h + 1))))

@table(offset(nrules) + half(nrules))
def root_weight(h: Nat) -> Real:
    return newton(0, half(owner(h)), root(h))

def angle(n: Nat) -> Real:
    return root(n // 2) if n % 2 == 0 else pi - root(n // 2)

def weight(n: Nat) -> Real:
    return root_weight(n // 2)

@table(2 * (offset(nrules) + half(nrules)))
def node(n: Nat) -> Real:
    return cos(angle(n))

@table(2 * (offset(nrules) + half(nrules)))
def density(n: Nat) -> Real:
    return weight(n) / sin(angle(n))

slack = 1 / two(exponent(0))
inexact = 1 / two(exponent(1))

assert inexact <= 1 / 100 and all(
    4 <= 2 * half(r)
    and all(0 <= weight(2 * offset(r) + j) and 0 < sin(angle(2 * offset(r) + j)) for j in range(2 * half(r)))
    and sum(abs((1 + (-1) ** k) / (real(k) + 1) - sum(density(2 * offset(r) + j) * sin((real(k) + 1) * angle(2 * offset(r) + j)) for j in range(2 * half(r)))) for k in range(2 * (2 * half(r)))) <= inexact
    for r in range(nrules + 1))

# ---------------------------------------------------------------------------------------------------------------
# Orthogonal polynomials on the triangle: x^2k P_j^(0,4k+1)(2x - 1) P_2k(y). The identities are between exact integers.
def wide(k: Nat) -> Nat: ...     # The local energy has j < wide(k),
def narrow(k: Nat) -> Nat: ...   # and the trial function has j < used(k).
def row(k: Nat) -> Nat: ...

def used(k: Nat) -> Nat:
    return min(narrow(k), wide(k)) if k + 1 < nk else 0

@table(2 * nm, nm)
def pascal(n: Nat, k: Nat) -> Real:
    return 1 if k == 0 else (0 if n == 0 else pascal(n - 1, k - 1) + pascal(n - 1, k))

@table(nk, nj, nm + 1)
def jacobi(k: Nat, j: Nat, m: Nat) -> Real:
    return ((-1) ** (j + m) * pascal(j, m - 2 * k) * pascal(2 * k + j + m + 1, j) if j < wide(k) else 0) if 2 * k <= m and m <= 2 * k + j else 0

def recurrence(i: Nat, k: Nat, j: Nat) -> Real:
    b = 4 * k + 1
    t = 2 * j + b
    return 2 * j * (j + b) * (t - 2) if i == 0 else (2 * (t - 1) * t * (t - 2) if i == 1 else ((t - 1) * (t * (t - 2) + b * b) if i == 2 else 2 * (j - 1) * (j + b - 1) * t))

assert all(
    row_k(row(k) + j) == k and row_j(row(k) + j) == j and 2 * k + j + 3 < nm
    and sum(jacobi(k, j, m) for m in range(nm)) == 1
    and all((real((m + 1) * (m + 2)) - 2 * k * (2 * k + 1)) * jacobi(k, j, m + 1) == (real(m * (m + 2)) - (2 * k + j) * (2 * k + j + 2)) * jacobi(k, j, m) for m in range(nm))
    and (j == 0 or 0 < recurrence(0, k, j) and all(
        recurrence(0, k, j) * jacobi(k, j, m) == (0 if m == 0 else recurrence(1, k, j) * jacobi(k, j - 1, m - 1)) - recurrence(2, k, j) * jacobi(k, j - 1, m) - recurrence(3, k, j) * jacobi(k, j - 2, m)
        for m in range(nm)))
    for k in range(nk) for j in range(wide(k)))

# The kinetic operator on x^m P_c(y), times y_denominator(c).
def y_denominator(c: Real) -> Real:
    return (2 * c - 1) * (2 * c + 1) * (2 * c + 3)

def monomial(i: Nat, j: Nat, e: Nat, c: Real, m: Real) -> Real:
    o = y_denominator(c) if i == 1 else 0
    y = c * (c - 1) * (2 * c + 3) if i == 0 else ((2 * c * (c + 1) - 1) * (2 * c + 1) if i == 1 else (c + 1) * (c + 2) * (2 * c - 1))
    g = (c + 1) * y if i == 0 else (c * (c + 1) * (2 * c + 1) if i == 1 else -c * y)
    return (o * (m * (m + 1) - c * (c + 1)) if e == 0 else 0) if j == 0 else (
        (y * (m * (m - 1) - c * (c + 1)) - o * m * (m + 3) - 2 * g if e == 0 else (3 * o - 2 * m * y - 2 * g if e == 1 else o)) if j == 1 else
        y * (-m * (m + 1) if e == 0 else (2 * m + 1 if e == 1 else -1)))

@table(nk + 1, 3, 3, 3, nm + 1)
def monomials(k: Nat, i: Nat, e: Nat, j: Nat, m: Nat) -> Real:
    return monomial(i, j, e, 2 * real(k), m)

def source(k: Nat, i: Nat) -> Nat:
    return used(k + 1 - i) if i <= k + 1 else 0

def mapped(k: Nat, i: Nat, j: Nat, e: Nat, m: Nat) -> Real:
    return sum(monomials(k + 1 - i, i, e, n, m + 1 - 2 * n) * jacobi(k + 1 - i, j, m + 1 - 2 * n) if 2 * n <= m + 1 else 0 for n in range(3))

@table(2 * nk + nj + 3)
def x_denominator(d: Nat) -> Real:
    return prod(real(2 * d + t - 5 + 1) for t in range(13))

def solved(k: Nat, i: Nat, j: Nat, e: Nat, n: Nat) -> Real:
    m = 2 * (k + 1 - i) + j + 3 - n
    return 0 if j + 5 < n + 2 * i else (x_denominator(2 * (k + 1 - i) + j) * mapped(k, i, j, e, m) - sum(solved(k, i, j, e, t) * jacobi(k, j + 5 - t - 2 * i, m) for t in range(n))) / jacobi(k, j + 5 - n - 2 * i, m)

@table(nk, 3, nj, 7, 3)
def numerator(k: Nat, i: Nat, j: Nat, b: Nat, e: Nat) -> Real:
    return solved(k, i, j, e, 6 - b) if j < source(k, i) else 0

assert all(
    x_denominator(2 * (k + 1 - i) + j) * mapped(k, i, j, e, m)
    == sum(numerator(k, i, j, b, e) * jacobi(k, j + b - (2 * i + 1), m) if 2 * i + 1 <= j + b and j + b - (2 * i + 1) < wide(k) else 0 for b in range(7))
    for k in range(nk) for i in range(3) for j in range(source(k, i)) for e in range(3) for m in range(nm))

@table(nk, 3, nj, 7, 3)
def band(k: Nat, i: Nat, j: Nat, b: Nat, e: Nat) -> Real:
    return numerator(k, i, j, b, e) / (x_denominator(2 * (k + 1 - i) + j) * y_denominator(2 * real(k + 1 - i)))

def cap(n: Nat) -> Nat: ...   # Node n has a table of the polynomials below this degree.

@table(nx)
def x_node(n: Nat) -> Real:
    return (1 + node(n)) / 2

@table(nx, nrows)
def x_value(n: Nat, p: Nat) -> Real:
    k = row_k(p)
    j = row_j(p)
    return 0 if cap(n) <= 2 * k + j else (x_node(n) ** (2 * k) if p == 0 or j == 0 else
        ((recurrence(1, k, j) * x_node(n) - recurrence(2, k, j)) * x_value(n, p - 1) - recurrence(3, k, j) * x_value(n, p - 1 - min(1, j - 1))) / recurrence(0, k, j))

# This is x, with its midpoint rounded to the last bit of b, which makes it faster to multiply.
def short(x: Real, b: Real) -> Real:
    return x + b - b

@table(offset(nrules), 2 * nk)
def legendre(h: Nat, n: Nat) -> Real:
    return 1 if n == 0 else (node(2 * h) if n == 1 else ((2 * real(n) - 1) * node(2 * h) * legendre(h, n - 1) - (real(n) - 1) * legendre(h, n - 2)) / n)

def y_rounding(k: Nat) -> Nat: ...

@table(offset(nrules), nk)
def y_value(h: Nat, k: Nat) -> Real:
    return short(legendre(h, 2 * k), two(y_rounding(k)))

# ---------------------------------------------------------------------------------------------------------------
# Bounds on Bernstein ellipses, which bound the errors of the quadrature.
def ellipse(i: Nat) -> Real: ...

def cosh(a: Real) -> Real:
    return (exp(a) + exp(-a)) / 2

@table(nell, nm)
def x_power(i: Nat, m: Nat) -> Real:
    return ((1 + cosh(ellipse(i))) / 2) ** m

@table(nell, nk, nj)
def x_size(i: Nat, k: Nat, j: Nat) -> Real:
    return sum(abs(jacobi(k, j, m)) * x_power(i, m) for m in range(nm))

@table(nell, nk)
def y_size(i: Nat, k: Nat) -> Real:
    return exp(ellipse(i)) ** (2 * k)

def screen_size(s: Real, R: Real) -> Real:
    return exp(s / 2 * (sqrt(mu * mu + kw * kw) * R - mu))

def potential_size(s: Real, x: Real, tau: Real, w: Real) -> Real:
    return s * ((1 + tau * tau) * (w + (abs(energy) + 1) * s * x) + 4 * Zc * x * (1 + tau) * w)

def remainder(a: Real, n: Nat) -> Real:
    return 2 * exp(-a) ** n / (1 - exp(-a))

def error(a: Real, G: Nat, m: Nat, l: Real, Mw: Real, MU: Real, MN: Real) -> Real:
    return Mw * (6 * MU * (MN + MU) * remainder(a, 2 * G) + 600 * l * (MN * remainder(a, G - m - 3)) ** 2)

# ---------------------------------------------------------------------------------------------------------------
# The radial functions. s = r1 + r2 = scale * cubic(t)^power, for t from -1 to 1.
def power() -> Nat: ...
def centre() -> Real: ...
def flatness() -> Real: ...
def scale() -> Real: ...
nt = 2 * half(nrules)

def quadratic(t: Real) -> Real:
    return (t - centre()) ** 2 + flatness()

def cubic(t: Real) -> Real:
    return ((t - centre()) ** 3 + (1 + centre()) ** 3) / 3 + flatness() * (1 + t)

def radius(t: Real) -> Real:
    return scale() * cubic(t) ** power()

def t_angle(i: Nat) -> Real:
    return angle(2 * offset(nrules) + i)

@table(3, nt, nl)
def chebyshev(e: Nat, i: Nat, l: Nat) -> Real:
    t = t_angle(i)
    return cos(l * t) if e == 0 else (l * sin(l * t) / sin(t) if e == 1 else (cos(t) * (l * sin(l * t) / sin(t)) - l * (l * cos(l * t))) / sin(t) ** 2)

@table(3, nt, na)
def series(e: Nat, i: Nat, a: Nat) -> Real:
    return sum(cheb(a, l) * chebyshev(e, i, l) for l in range(nl))

def euler(e: Nat, t: Real, G0: Real, G1: Real, G2: Real) -> Real:
    o = 1 - t
    d = quadratic(t)
    d1 = 2 * (t - centre())
    r = cubic(t) / power()
    b = 1 / power() - 2
    g0 = o * o * G0
    g1 = o * (o * G1 - 2 * G0)
    f0 = d ** 4 * g0
    f1 = r * d * d * (4 * d1 * g0 + d * g1)
    f2 = r * r * (8 * (d1 * d1 + d) * g0 + 7 * d * d1 * g1 + d * d * (o * (o * G2 - 4 * G1) + 2 * G0))
    return f0 if e == 0 else (b * f0 + f1 if e == 1 else b * b * f0 + (2 * b + 1 / power()) * f1 + f2)

def t_rounding(i: Nat) -> Nat: ...
def a_rounding(a: Nat) -> Nat: ...

@table(3, nt, na)
def radial(e: Nat, i: Nat, a: Nat) -> Real:
    return short(euler(e, node(2 * offset(nrules) + i), series(0, i, a), series(1, i, a), series(2, i, a)), two(t_rounding(i) + a_rounding(a)))

# ---------------------------------------------------------------------------------------------------------------
# The integrals over one shell of constant s. U is the trial function, and N is s^2 x (1 - x^2 y^2) (H - energy) U.
def penalty_half() -> Nat: ...
def penalty_term(j: Nat) -> Real: ...

# The weight of N^2 in Temple's inequality.
def penalty_at(t: Real) -> Real:
    return sum(penalty_term(j) * ((1 - t) / 2) ** j for j in range(2 * penalty_half() + 1))

def x_plan(i: Nat, c: Nat) -> Nat: ...
def x_keep(k: Nat, i: Nat) -> Nat: ...
def y_plan(c: Nat, side: Nat, n: Nat, i: Nat) -> Nat: ...
def expected_part(i: Nat, c: Nat) -> Real: ...
def expected_norm(i: Nat) -> Real: ...

def expected(i: Nat) -> Real:
    return sum(expected_part(i, c) for c in range(9))

def x_rule(i: Nat) -> Nat:
    return min(x_plan(i, 0), nrules)

def x_ellipse(i: Nat) -> Nat:
    return min(x_plan(i, 1), nell)

def keep(i: Nat, k: Nat) -> Nat:
    return min(min(x_keep(k, x_plan(i, 2)), cap(2 * offset(x_rule(i))) - 2 * k), wide(k))

def y_keep(i: Nat, n: Nat) -> Nat:
    return min(y_plan(0, n % 2, n // 8, x_plan(i, 2)), nk)

def y_rule(i: Nat, n: Nat) -> Nat:
    return min(y_plan(1, n % 2, n // 8, x_plan(i, 2)), nrules)

def y_ellipse(i: Nat, n: Nat) -> Nat:
    return min(y_plan(2, n % 2, n // 8, x_plan(i, 2)), nell)

def local_potential(w: Real, s: Real, x: Real, tau: Real) -> Real:
    return s * ((1 - tau * tau) * (w - energy * s * x) - 2 * Zc * x * ((1 - tau) * screen(s * ((1 + tau) / 2)) + (1 + tau) * screen(s * ((1 + -tau) / 2))))

# How far the shell's contribution to either bound, with all its errors, may be from what the data expects.
@table(nt)
def shell(i: Nat) -> Real:
    s = radius(node(2 * offset(nrules) + i))
    penalty = penalty_at(node(2 * offset(nrules) + i))
    big = two(t_rounding(i))
    x0 = 2 * offset(x_rule(i))
    G = 2 * half(x_rule(i))

    @table(nk, nj, 3)
    def X(k: Nat, j: Nat, e: Nat) -> Real:
        p = row(k) + j
        return sum(coef(p, a) * radial(e, i, a) for a in range(na)) if j < used(k) else 0

    @table(2, nk, nj)
    def C(c: Nat, k: Nat, j: Nat) -> Real:
        return short(X(k, j, 0) if c == 0 else sum(
            sum(band(k, d, j + (2 * d + 1) - b, b, e) * X(k + 1 - d, j + (2 * d + 1) - b, e) for e in range(3))
            if b <= j + (2 * d + 1) and j + (2 * d + 1) - b < source(k, d) else 0 for d in range(3) for b in range(7)), big)

    @table(G, nk, 2)
    def g(n: Nat, k: Nat, c: Nat) -> Real:
        return short(sum(C(c, k, j) * x_value(x0 + n, row(k) + j) for j in range(keep(i, k))), big)

    @table(G)
    def w(n: Nat) -> Real:
        return coupling * screen(s * x_node(x0 + n))

    def tau(n: Nat, l: Nat) -> Real:
        return short(x_node(x0 + n) * node(2 * (offset(y_rule(i, n)) + l)), big)

    def value(c: Nat, n: Nat, l: Nat) -> Real:
        h = offset(y_rule(i, n)) + l
        return sum(g(n, k, c) * y_value(h, k) for k in range(y_keep(i, n)))

    @table(G, hmax)
    def U(n: Nat, l: Nat) -> Real:
        return value(0, n, l) if l < half(y_rule(i, n)) else 0

    @table(G, hmax)
    def N(n: Nat, l: Nat) -> Real:
        return -value(1, n, l) + local_potential(w(n), s, x_node(x0 + n), tau(n, l)) * U(n, l) if l < half(y_rule(i, n)) else 0

    def y_bound(c: Nat, n: Nat) -> Real:
        return sum(abs(g(n, k, c)) * y_size(y_ellipse(i, n), k) for k in range(y_keep(i, n)))

    def x_bound(c: Nat) -> Real:
        return sum(abs(C(c, k, j)) * x_size(x_ellipse(i), k, j) for k in range(nk) for j in range(keep(i, k)))

    gain = potential_size(s, 1, 1, 1) ** 2 + 500000

    def y_error(n: Nat) -> Real:
        R = x_node(x0 + n) * cosh(ellipse(y_ellipse(i, n)))
        return (error(ellipse(y_ellipse(i, n)), 2 * half(y_rule(i, n)), 0, 3 * penalty, 1, y_bound(0, n), y_bound(1, n) + potential_size(s, 1, R, max(1, screen_size(s, R))) * y_bound(0, n))
            + 11.2 * penalty * sum(0 if k < y_keep(i, n) else (g(n, k, 1) ** 2 + gain * g(n, k, 0) ** 2) * (2 / (2 * real(2 * k) + 1)) for k in range(nk)))

    def integrand(c: Nat, n: Nat, l: Nat) -> Real:
        return U(n, l) * N(n, l) if c == 0 else (U(n, l) ** 2 * (s * s * x_node(x0 + n) * (1 - tau(n, l) * tau(n, l))) if c == 1 else 3 * penalty * N(n, l) ** 2 + 52 * slack * U(n, l) ** 2)

    def integral(c: Nat) -> Real:
        return sum(weight(x0 + n) * x_node(x0 + n) * sum(2 * root_weight(offset(y_rule(i, n)) + l) * integrand(c, n, l) for l in range(half(y_rule(i, n)))) for n in range(G))

    Rx = cosh(ellipse(x_ellipse(i)))
    x_error = (2 * error(ellipse(x_ellipse(i)), G, 0, 1.8 * penalty, (1 + Rx) / 2, x_bound(0), x_bound(1) + potential_size(s, Rx, Rx, screen_size(s, Rx)) * x_bound(0))
        + 6.7 * penalty * sum(0 if j < keep(i, k) else (C(1, k, j) ** 2 + gain * C(0, k, j) ** 2) * (1 / (real(2 * k + j) + 1) * (2 / (2 * real(2 * k) + 1))) for k in range(nk) for j in range(wide(k))))
    miss = integral(0) - expected(i)
    return max(-miss, miss + width * (expected_norm(i) - integral(1))) + integral(2) + sum(weight(x0 + n) * x_node(x0 + n) * y_error(n) for n in range(G)) + x_error

assert all(cap(2 * offset(x_rule(i))) <= cap(2 * offset(x_rule(i)) + n) for i in range(nt) for n in range(2 * half(x_rule(i))))
assert all(0 < ellipse(i) for i in range(nell + 1))

# ---------------------------------------------------------------------------------------------------------------
# The error of the radial quadrature.
def s_size() -> Real: ...
def growth() -> Real: ...
t_cosh = cosh(ellipse(nell))
t_sinh = (exp(ellipse(nell)) - exp(-ellipse(nell))) / 2
d_size = (t_cosh + abs(centre())) ** 2 + flatness()
w_size = (((t_cosh + abs(centre())) ** 3 + abs((1 + centre()) ** 3)) / 3 + flatness() * (1 + t_cosh)) * d_size

# The real part of (a + i b) (x + i y)^n.
def real_part(n: Nat, a: Real, b: Real, x: Real, y: Real) -> Real:
    return a if n == 0 else real_part(n - 1, a * x - b * y, a * y + b * x, x, y)

def excess(x: Real, y: Real) -> Real:
    m = sqrt(x * x + y * y)
    top = (m + 4 * pi * t_cosh / ngrid * d_size) ** power()
    return max(scale() * top - s_size(), scale() * (max(real_part(power(), -mu, kw, x, y), real_part(power(), -mu, -kw, x, y)) + sqrt(mu * mu + kw * kw) * (top - m ** power())) - growth())

def excess_at(t: Real) -> Real:
    x = cos(t) * t_cosh - centre()
    y = -sin(t) * t_sinh
    return excess((x ** 3 + (1 + centre()) ** 3) / 3 - x * y * y + flatness() * (1 + centre() + x), x * x * y - y ** 3 / 3 + flatness() * y)

assert 0 < ngrid and 0 <= growth() and all(excess_at(2 * pi * j / ngrid) <= 0 for j in range(ngrid))

@table(nl)
def t_size(l: Nat) -> Real:
    return cosh(l * ellipse(nell))

def radial_size(a: Nat) -> Real:
    return d_size ** 4 * ((1 + t_cosh) * (1 + t_cosh) * sum(abs(cheb(a, l)) * t_size(l) for l in range(nl)))

def angular_norm(a: Nat) -> Real:
    return sum((coef(row(k) + j, a) if j < used(k) else 0) ** 2 * (1 / (real(2 * k + j) + 1) * (2 / (2 * real(2 * k) + 1))) for k in range(nk) for j in range(wide(k)))

v_size = potential_size(s_size(), 1, 1, exp(growth()))
t_factor = error(ellipse(nell), nt, penalty_half(), 0.00002, w_size, 1, v_size) + error(ellipse(nell), nt, penalty_half(), 1.045, w_size * penalty_at(-t_cosh), 1, v_size)
t_error = t_factor * na * sum(radial_size(a) ** 2 * angular_norm(a) for a in range(na))

# ---------------------------------------------------------------------------------------------------------------
# Temple's inequality and the variational principle.
def t_weight(i: Nat) -> Real:
    return weight(2 * offset(nrules) + i) * (cubic(node(2 * offset(nrules) + i)) * quadratic(node(2 * offset(nrules) + i)))

mean = show(sum(t_weight(i) * expected(i) for i in range(nt)))
norm = show(sum(t_weight(i) * expected_norm(i) for i in range(nt)))
spread = show(sum(t_weight(i) * shell(i) for i in range(nt))) + show(t_error)
gap = separation - energy
depth = coupling * vmin() - 32 / 7 * Zc ** 2 - energy

assert 0 < power() and 0 < flatness() and 0 < scale() and nl + penalty_half() + 16 <= nt
assert 0 <= coupling and coupling <= 1 and (0.01 <= penalty_at(1) and slack <= 0.00001 and inexact * (1 + penalty_at(-1)) <= slack
    and all(0 <= penalty_term(j) for j in range(2 * penalty_half() + 1))) and 0 <= width and width <= 1 and (width * radius(1) ** 2) ** 2 <= 1 / 4 and 1000 * width ** 2 <= slack
assert width < gap and depth <= 0 and all(
    gap - depth <= 4 * gap * penalty_at(real(i + 1) / 4000 - 1) * (1 / 64 + Zc / 3 * radius(real(i) / 4000 - 1)) for i in range(8000))
assert spread <= mean and mean + spread < width * norm
```

The certificate's arrays, by value or by size: offset: 36; half: 36; owner: 3778; guess: 7556; exponent = [654, 668]; wide: 157; narrow: 156; row: 157; row_k: 16034; row_j: 16034; cap: 1540; ellipse = [0.125, 0.25, 0.375, 0.5, 0.75, 1.0, 1.25, 1.5, 2.0, 2.5, 3.0, 4.0, 5.0, 0.3828125]; power = 11; centre = 0.3798828125; flatness = 0.4296875; scale = 0.41555213928222656; row_scale: 16034; penalty_term: 23; penalty_half = 11; y_rounding: 157; t_rounding: 796; a_rounding: 301; x_plan: 796 × 3; x_keep: 157 × 199; y_plan: 3 × 2 × 46 × 199; expected_part: 796 × 9; expected_norm: 796; s_size = 429.5760917907136; growth = 19.229687531539653; size = [157, 269, 318, 16034, 301, 653, 35, 1540, 174, 13, 40000, 15734, 345, 4583139, 14979, 26]; cells = 2100; grid: 2101; ground: 2101; level1 = -1.0535832495286583; spacing = 1.0520659137416009; vmin = -0.015157416525210464; vtop = -0.015157416511052048; ramp = 0.0; reach = 0.01; knot = 861; before_knot = -128.41158504784107; excited: 2101; rotating: 2101; stream: 4583139; surprise: 2 × 2463831; vector: 4 × 15734; pivot: 91445; pivot_shift: 91445; radial_shift: 301; layer_end = [565, 802, 1302, 2253, 4211, 8015, 15734]; position: 16034; bend = 0.0.

The calls to `show` printed:

```text
[3.256186672108722247567218e-192 +/- 4.48e-217]
[4.000000000000003595029704 +/- 1.74e-25]
[1.335254570685447114191863e-195 +/- 1.52e-220]
[3.159901838506388581571337e-192 +/- 8.60e-204]
```

## Proof

Comments that start with `-->` or `/->` are Lean's own output: what is new in the first goal and its hypotheses before the next tactic, apart from very long entries. In them, … is a subterm that hasn't changed since that goal or hypothesis was last shown.

```lean
/-! ## Averages, the Poincaré inequality on the sphere, and spherical coordinates -/
noncomputable section
namespace He
open MeasureTheory Set Real

lemma transfer {α β : Type} [MeasurableSpace α] [MeasurableSpace β] {μ : Measure α} {ν : Measure β}
    {T : β → α} {w : β → ℝ} (hT : Measurable T) (hw : Measurable w) (h0 : ∀ᵐ b ∂ν, 0 ≤ w b)
    (H : ∀ h : α → ENNReal, Measurable h → ∫⁻ a, h a ∂μ = ∫⁻ b, ENNReal.ofReal (w b) * h (T b) ∂ν)
    {f : α → ℝ} (hf : Measurable f) :
    (Integrable f μ ↔ Integrable (fun b => w b * f (T b)) ν) ∧ ∫ a, f a ∂μ = ∫ b, w b * f (T b) ∂ν := by
  have e : μ = (ν.withDensity fun b => ENNReal.ofReal (w b)).map T := by
    refine Measure.ext_of_lintegral _ fun h hh => ?_
    --> h : α → ENNReal;  hh : Measurable h
    --> ⊢ ∫⁻ (a : α), h a ∂μ = ∫⁻ (a : α), h a ∂Measure.map T (ν.withDensity fun b => ENNReal.ofReal (w b))
    rw [H h hh, lintegral_map hh hT, lintegral_withDensity_eq_lintegral_mul _ hw.ennreal_ofReal
      (g := fun b => h (T b)) (hh.comp hT)]
    --> ⊢ ∫⁻ (b : β), ENNReal.ofReal (w b) * h (T b) ∂ν = ∫⁻ (a : β), ((fun x => ENNReal.ofReal (w x)) * fun b => h (T b)) a ∂ν
    rfl
  have ae : (fun b => (ENNReal.ofReal (w b)).toReal • f (T b)) =ᵐ[ν] fun b => w b * f (T b) := by
    filter_upwards [h0] with b hb
    --> b : β;  hb : 0 ≤ w b  ⊢ (ENNReal.ofReal (w b)).toReal • f (T b) = w b * f (T b)
    simp [hb]
  rw [e]
  --> ⊢ (Integrable f (Measure.map T (ν.withDensity fun b => ENNReal.ofReal (w b))) ↔ …) ∧ ∫ (a : α), f a ∂Measure.map T (ν.withDensity fun b => ENNReal.ofReal (w b)) = ∫ (b : β), w b * f (T b) ∂ν
  constructor
  --> ⊢ Integrable f (Measure.map T (ν.withDensity fun b => ENNReal.ofReal (w b))) ↔ Integrable (fun b => w b * f (T b)) ν
  · rw [integrable_map_measure hf.aestronglyMeasurable hT.aemeasurable,
      integrable_withDensity_iff_integrable_smul' hw.ennreal_ofReal (by simp)]
    --> ⊢ Integrable (fun x => (ENNReal.ofReal (w x)).toReal • (f ∘ T) x) ν ↔ Integrable (fun b => w b * f (T b)) ν
    exact integrable_congr ae
  --> ⊢ ∫ (a : α), f a ∂Measure.map T (ν.withDensity fun b => ENNReal.ofReal (w b)) = ∫ (b : β), w b * f (T b) ∂ν
  · rw [integral_map hT.aemeasurable hf.aestronglyMeasurable,
      integral_withDensity_eq_integral_toReal_smul hw.ennreal_ofReal (by simp)]
    --> ⊢ ∫ (x : β), (ENNReal.ofReal (w x)).toReal • f (T x) ∂ν = ∫ (b : β), w b * f (T b) ∂ν
    exact integral_congr_ae ae

lemma ftc_le {S S' J : ℝ → ℝ} {a b : ℝ} (hab : a ≤ b) (hS : ∀ r, HasDerivAt S (S' r) r)
    (hJ : Continuous J) (h : ∀ r ∈ Ioo a b, S' r ≤ J r) : S b - S a ≤ ∫ r in a..b, J r :=
  intervalIntegral.sub_le_integral_of_hasDeriv_right_of_le hab
    (fun r _ => (hS r).continuousAt.continuousWithinAt) (fun r _ => (hS r).hasDerivWithinAt)
    hJ.integrableOn_Icc h

lemma iadd {f g : ℝ → ℝ} {a b : ℝ} (hf : Continuous f := by fun_prop) (hg : Continuous g := by fun_prop) :
    ∫ r in a..b, (f r + g r) = (∫ r in a..b, f r) + ∫ r in a..b, g r :=
  intervalIntegral.integral_add (hf.intervalIntegrable _ _) (hg.intervalIntegrable _ _)

/-- The averages of `F`, `F'`, `F²`, `F F'` and `F'²`. -/
structure Mom (m m' A B K : ℝ → ℝ) : Prop where
  dm : ∀ r, HasDerivAt m (m' r) r
  dA : ∀ r, HasDerivAt A (2 * B r) r
  cm : Continuous m
  cm' : Continuous m'
  cA : Continuous A
  cB : Continuous B
  cK : Continuous K
  cs : ∀ r a b, (a * m' r + b * m r) ^ 2 ≤ a ^ 2 * K r + 2 * a * b * B r + b ^ 2 * A r

structure Avg (α : Type) [MeasureSpace α] [TopologicalSpace α] where
  K : Set α
  w : α → ℝ
  hK : IsCompact K
  cw : Continuous w
  pos : ∀ x ∈ K, 0 ≤ w x
  one : ∫ x in K, w x = 1

namespace Avg
variable {α : Type} [MeasureSpace α] [MetricSpace α] [BorelSpace α]
  [IsLocallyFiniteMeasure (volume : Measure α)] (E : Avg α)

def av (f : α → ℝ) : ℝ := ∫ x in E.K, E.w x * f x

lemma int {f : α → ℝ} (hf : Continuous f) : IntegrableOn (fun x => E.w x * f x) E.K :=
  (E.cw.mul hf).continuousOn.integrableOn_compact E.hK

lemma add {f g : α → ℝ} (hf : Continuous f := by fun_prop) (hg : Continuous g := by fun_prop) :
    E.av (fun x => f x + g x) = E.av f + E.av g := by
  simp only [av, mul_add]; /-> ⊢ ∫ (x : α) in E.K, E.w x * f x + E.w x * g x = (∫ (x : α) in E.K, E.w x * f x) + ∫ (x : α) in E.K, E.w x * g x -/ exact integral_add (E.int hf) (E.int hg)

lemma mul (c : ℝ) (f : α → ℝ) : E.av (fun x => c * f x) = c * E.av f := by
  simp only [av, mul_left_comm _ c, integral_const_mul]

@[simp] lemma const (c : ℝ) : E.av (fun _ => c) = c := by
  simp only [av, integral_mul_const, E.one, one_mul]

lemma nonneg {f : α → ℝ} (h : ∀ x, 0 ≤ f x) : 0 ≤ E.av f :=
  setIntegral_nonneg E.hK.measurableSet fun x hx => mul_nonneg (E.pos x hx) (h x)

lemma sq {f : α → ℝ} (hf : Continuous f) : E.av f ^ 2 ≤ E.av fun x => f x ^ 2 := by
  have := E.nonneg (f := fun x => f x ^ 2 + (-2 * E.av f) * f x + E.av f ^ 2)
    fun x => by nlinarith [sq_nonneg (f x - E.av f)]
  --> this : 0 ≤ E.av fun x => f x ^ 2 + -2 * E.av f * f x + E.av f ^ 2
  rw [E.add, E.add, E.mul, E.const] at this
  --> this : 0 ≤ (E.av fun x => f x ^ 2) + -2 * E.av f * E.av f + E.av f ^ 2
  linarith

lemma cont {F : ℝ → α → ℝ} (hF : Continuous fun p : ℝ × α => F p.1 p.2) :
    Continuous fun r => E.av (F r) :=
  continuous_parametric_integral_of_continuous (f := fun r x => E.w x * F r x)
    ((E.cw.comp continuous_snd).mul hF) E.hK

lemma deriv {F F' : ℝ → α → ℝ} (hF : Continuous fun p : ℝ × α => F p.1 p.2)
    (hF' : Continuous fun p : ℝ × α => F' p.1 p.2) (h : ∀ r x, HasDerivAt (F · x) (F' r x) r) (r : ℝ) :
    HasDerivAt (fun r => E.av (F r)) (E.av (F' r)) r := by
  obtain ⟨C, hC⟩ := ((isCompact_closedBall r 1).prod E.hK).exists_bound_of_continuousOn
    ((E.cw.comp continuous_snd).mul hF').continuousOn
  --> C : ℝ;  hC : ∀ x ∈ Metric.closedBall r 1 ×ˢ E.K, ‖(E.w ∘ Prod.snd * fun p => F' p.1 p.2) x‖ ≤ C
  have c1 : ∀ r, Continuous (F r) := fun r => hF.comp (Continuous.prodMk_right r)
  have c2 : Continuous (F' r) := hF'.comp (Continuous.prodMk_right r)
  refine (hasDerivAt_integral_of_dominated_loc_of_deriv_le (bound := fun _ => C)
    (F := fun r x => E.w x * F r x) (F' := fun r x => E.w x * F' r x)
    (Metric.closedBall_mem_nhds r one_pos) (.of_forall fun r => (E.int (c1 r)).1) (E.int (c1 r))
    (E.int c2).1 ?_ (continuousOn_const.integrableOn_compact E.hK)
    (.of_forall fun x r _ => (h r x).const_mul _)).2
  --> ⊢ ∀ᵐ (a : α) ∂volume.restrict E.K, ∀ x ∈ Metric.closedBall r 1, ‖E.w a * F' x a‖ ≤ C
  filter_upwards [ae_restrict_mem E.hK.measurableSet] with x hx t ht
  --> x : α;  hx : x ∈ E.K;  t : ℝ;  ht : t ∈ Metric.closedBall r 1  ⊢ ‖E.w x * F' t x‖ ≤ C
  exact hC (t, x) ⟨ht, hx⟩

lemma mom {F F' : ℝ → α → ℝ} (hF : Continuous fun p : ℝ × α => F p.1 p.2)
    (hF' : Continuous fun p : ℝ × α => F' p.1 p.2) (h : ∀ r x, HasDerivAt (F · x) (F' r x) r) :
    Mom (fun r => E.av (F r)) (fun r => E.av (F' r)) (fun r => E.av fun x => F r x ^ 2)
      (fun r => E.av fun x => F r x * F' r x) (fun r => E.av fun x => F' r x ^ 2) := by
  refine ⟨E.deriv hF hF' h, fun r => ?_, E.cont hF, E.cont hF', E.cont (hF.pow 2),
    E.cont (hF.mul hF'), E.cont (hF'.pow 2), fun r a b => ?_⟩
  --> r : ℝ  ⊢ HasDerivAt (fun r => E.av fun x => F r x ^ 2) (2 * E.av fun x => F r x * F' r x) r
  · rw [← E.mul]
    --> ⊢ HasDerivAt (fun r => E.av fun x => F r x ^ 2) (E.av fun x => 2 * (F r x * F' r x)) r
    exact E.deriv (F := fun r x => F r x ^ 2) (F' := fun r x => 2 * (F r x * F' r x)) (hF.pow 2)
      (continuous_const.mul (hF.mul hF')) (fun r x => ((h r x).fun_pow 2).congr_deriv (by simp; ring)) r
  --> r a b : ℝ
  --> ⊢ (a * E.av (F' r) + b * E.av (F r)) ^ 2 ≤ ((a ^ 2 * E.av fun x => F' r x ^ 2) + 2 * a * b * E.av fun x => F r x * F' r x) + b ^ 2 * E.av fun x => F r x ^ 2
  · have c1 : Continuous (F r) := hF.comp (Continuous.prodMk_right r)
    have c2 : Continuous (F' r) := hF'.comp (Continuous.prodMk_right r)
    have := E.sq (f := fun x => a * F' r x + b * F r x) (by fun_prop)
    --> this : (E.av fun x => a * F' r x + b * F r x) ^ 2 ≤ E.av fun x => (a * F' r x + b * F r x) ^ 2
    have e : ∀ x, (a * F' r x + b * F r x) ^ 2
        = a ^ 2 * F' r x ^ 2 + 2 * a * b * (F r x * F' r x) + b ^ 2 * F r x ^ 2 := fun x => by ring
    simp only [e] at this
    --> this : … ≤ E.av fun x => a ^ 2 * F' r x ^ 2 + 2 * a * b * (F r x * F' r x) + b ^ 2 * F r x ^ 2
    rw [E.add, E.add, E.add] at this
    --> this : ((E.av fun x => a * F' r x) + E.av fun x => b * F r x) ^ 2 ≤ ((E.av fun x => a ^ 2 * F' r x ^ 2) + E.av fun x => 2 * a * b * (F r x * F' r x)) + E.av fun x => b ^ 2 * F r x ^ 2
    simpa only [E.mul] using this
end Avg

lemma icc_int {f : ℝ → ℝ} {a b : ℝ} (h : a ≤ b) : ∫ x in Icc a b, f x = ∫ x in a..b, f x := by
  rw [integral_Icc_eq_integral_Ioc, intervalIntegral.integral_of_le h]

lemma mpi : -π < π := by linarith [pi_pos]

def circ : Avg ℝ := ⟨Icc (-π) π, fun _ => (2 * π)⁻¹, isCompact_Icc, continuous_const,
  fun _ _ => by positivity, by rw [icc_int mpi.le, intervalIntegral.integral_const, smul_eq_mul]; field_simp; /-> ⊢ 1 - -1 = 2 -/ ring⟩

lemma circ_av (f : ℝ → ℝ) : circ.av f = (π - -π)⁻¹ * ∫ x in (-π)..π, f x := by
  simp only [Avg.av, circ, integral_const_mul]
  --> ⊢ (2 * π)⁻¹ * ∫ (a : ℝ) in Icc (-π) π, f a = (π - -π)⁻¹ * ∫ (a : ℝ) in -π..π, f a
  rw [icc_int mpi.le]; /-> ⊢ (2 * π)⁻¹ * ∫ (x : ℝ) in -π..π, f x = (π - -π)⁻¹ * ∫ (a : ℝ) in -π..π, f a -/ ring

lemma sph_iter {f : ℝ × ℝ → ℝ} (hf : Continuous f) :
    ∫ x in Icc 0 π ×ˢ Icc (-π) π, sin x.1 / (4 * π) * f x
      = (∫ t in (0)..π, sin t * circ.av fun p => f (t, p)) / 2 := by
  rw [Measure.volume_eq_prod, setIntegral_prod _ (ContinuousOn.integrableOn_compact
    (isCompact_Icc.prod isCompact_Icc) (by fun_prop)), icc_int pi_pos.le, ← intervalIntegral.integral_div]
  --> ⊢ ∫ (x : ℝ) in 0..π, ∫ (y : ℝ) in Icc (-π) π, sin (x, y).1 / (4 * π) * f (x, y) = ∫ (x : ℝ) in 0..π, (sin x * circ.av fun p => f (x, p)) / 2
  congr 1; ext t
  --> t : ℝ
  --> ⊢ ∫ (y : ℝ) in Icc (-π) π, sin (t, y).1 / (4 * π) * f (t, y) = (sin t * circ.av fun p => f (t, p)) / 2
  simp only [Avg.av, circ, integral_const_mul]; /-> ⊢ sin t / (4 * π) * ∫ (a : ℝ) in Icc (-π) π, f (t, a) = sin t * ((2 * π)⁻¹ * ∫ (a : ℝ) in Icc (-π) π, f (t, a)) / 2 -/ ring

def sph : Avg (ℝ × ℝ) := ⟨Icc 0 π ×ˢ Icc (-π) π, fun x => sin x.1 / (4 * π),
  isCompact_Icc.prod isCompact_Icc, by fun_prop,
  fun x hx => div_nonneg (sin_nonneg_of_mem_Icc hx.1) (by positivity), by
    --> ⊢ ∫ (x : ℝ × ℝ) in Icc 0 π ×ˢ Icc (-π) π, sin x.1 / (4 * π) = 1
    simpa using sph_iter (f := fun _ => 1) continuous_const⟩

lemma sph_av {f : ℝ × ℝ → ℝ} (hf : Continuous f) :
    sph.av f = (∫ t in (0)..π, sin t * circ.av fun p => f (t, p)) / 2 := sph_iter hf

lemma wirtinger {f g : ℝ → ℝ} (h : ∀ x, HasDerivAt f (g x) x) (hg : Continuous g) (hp : f π = f (-π)) :
    circ.av (fun x => f x ^ 2) ≤ circ.av (fun x => g x ^ 2) + circ.av f ^ 2 := by
  have hf : Continuous f := continuous_iff_continuousAt.2 fun x => (h x).continuousAt
  have P : ∀ u : ℝ → ℝ, Continuous u → HasSum (fun i => ‖fourierCoeffOn mpi (fun x => (u x : ℂ)) i‖ ^ 2)
      (circ.av fun x => u x ^ 2) := by
    intro u hu
    --> u : ℝ → ℝ;  hu : Continuous u
    have c : Continuous fun x => (u x : ℂ) := by fun_prop
    have := hasSum_sq_fourierCoeffOn mpi ((memLp_two_iff_integrable_sq_norm c.aestronglyMeasurable).2
      (Continuous.integrableOn_Ioc (by fun_prop)))
    --> this : HasSum (fun i => ‖fourierCoeffOn mpi (fun x => ↑(u x)) i‖ ^ 2) ((π - -π)⁻¹ • ∫ (x : ℝ) in -π..π, ‖↑(u x)‖ ^ 2)
    simpa [circ_av] using this
  refine hasSum_le (fun i => ?_) (P f hf) ((P g hg).add (hasSum_ite_eq 0 (circ.av f ^ 2)))
  --> i : ℤ
  --> ⊢ ‖fourierCoeffOn mpi (fun x => ↑(f x)) i‖ ^ 2 ≤ ‖fourierCoeffOn mpi (fun x => ↑(g x)) i‖ ^ 2 + if i = 0 then circ.av f ^ 2 else 0
  by_cases hi : i = 0
  --> hi : i = 0
  · have : fourierCoeffOn mpi (fun x => (f x : ℂ)) 0 = (circ.av f : ℝ) := by
      simp [fourierCoeffOn_eq_integral, circ_av, intervalIntegral.integral_ofReal]
    simp [hi, this]
  --> hi : ¬i = 0
  · have := fourierCoeffOn_of_hasDerivAt mpi hi (fun x _ => (h x).ofReal_comp)
      (Continuous.intervalIntegrable (by fun_prop) _ _)
    --> this : fourierCoeffOn mpi (fun y => ↑(f y)) i = 1 / (-2 * ↑π * Complex.I * ↑i) * ((fourier (-i)) ↑(-π) * (↑(f π) - ↑(f (-π))) - (↑π - ↑(-π)) * fourierCoeffOn mpi (fun x => ↑(g x)) i)
    have e : fourierCoeffOn mpi (fun x => (g x : ℂ)) i
        = Complex.I * i * fourierCoeffOn mpi (fun x => (f x : ℂ)) i := by
      have : (i : ℂ) ≠ 0 := by exact_mod_cast hi
      have : (π : ℂ) ≠ 0 := by simp
      simp only [*]; push_cast; field_simp; /-> ⊢ … * 2 * ↑π = -((fourier (-i)) ↑(-π) * ↑(f (-π)) * (1 - 1) - fourierCoeffOn mpi (fun x => ↑(g x)) i * ↑π * (1 - -1)) -/ ring
    have h1 : (1 : ℝ) ≤ |(i : ℝ)| := by exact_mod_cast Int.one_le_abs hi
    simp only [hi, if_false, add_zero, e, norm_mul, Complex.norm_I, one_mul, Complex.norm_intCast]
    --> ⊢ ‖fourierCoeffOn mpi (fun x => ↑(f x)) i‖ ^ 2 ≤ (|↑i| * ‖fourierCoeffOn mpi (fun x => ↑(f x)) i‖) ^ 2
    gcongr
    --> ⊢ ‖fourierCoeffOn mpi (fun x => ↑(f x)) i‖ ≤ |↑i| * ‖fourierCoeffOn mpi (fun x => ↑(f x)) i‖
    exact le_mul_of_one_le_left (norm_nonneg _) h1

lemma legendre_gap {g g' : ℝ → ℝ} (h : ∀ x, HasDerivAt g (g' x) x) (hg' : Continuous g')
    (h0 : g (π / 2) = 0) : 0 ≤ ∫ t in (0)..π, sin t * (g' t ^ 2 - 2 * g t ^ 2) := …  -- left out, as it's proved elsewhere

lemma sphere_aux {m m' A B K e : ℝ → ℝ} (M : Mom m m' A B K) (ce : Continuous e)
    (hw : ∀ t, A t ≤ sin t ^ 2 * e t + m t ^ 2) :
    2 * ((∫ t in (0)..π, sin t * A t) / 2 - ((∫ t in (0)..π, sin t * m t) / 2) ^ 2)
      ≤ (∫ t in (0)..π, sin t * K t) / 2 + (∫ t in (0)..π, sin t * e t) / 2 := by
  obtain ⟨dm, dA, cm, cm', cA, cB, cK, cs⟩ := M
  --> dm : ∀ (r : ℝ), HasDerivAt m (m' r) r;  dA : ∀ (r : ℝ), HasDerivAt A (2 * B r) r;  cm : Continuous m
  --> cm' : Continuous m';  cA : Continuous A;  cB : Continuous B;  cK : Continuous K
  --> cs : ∀ (r a b : ℝ), (a * m' r + b * m r) ^ 2 ≤ a ^ 2 * K r + 2 * a * b * B r + b ^ 2 * A r
  set c := m (π / 2)
  have h0 := legendre_gap (fun t => (dm t).sub_const c) cm' (sub_self _)
  --> h0 : 0 ≤ ∫ (t : ℝ) in 0..π, sin t * (m' t ^ 2 - 2 * (m t - c) ^ 2)
  have h1 := ftc_le (J := fun t => sin t * (K t - m' t ^ 2 + e t - 2 * (A t - m t ^ 2))) pi_pos.le
    (fun t => (hasDerivAt_cos t).fun_mul ((dA t).fun_sub ((dm t).fun_pow 2))) (by fun_prop) (by
      --> ⊢ ∀ r ∈ Ioo 0 π, -sin r * (A r - m r ^ 2) + cos r * (2 * B r - ↑2 * m r ^ (2 - 1) * m' r) ≤ sin r * (K r - m' r ^ 2 + e r - 2 * (A r - m r ^ 2))
      intro t ht
      --> t : ℝ;  ht : t ∈ Ioo 0 π
      --> ⊢ -sin t * (A t - m t ^ 2) + cos t * (2 * B t - ↑2 * m t ^ (2 - 1) * m' t) ≤ sin t * (K t - m' t ^ 2 + e t - 2 * (A t - m t ^ 2))
      refine le_of_mul_le_mul_left ?_ (sin_pos_of_mem_Ioo ht)
      --> ⊢ sin t * (-sin t * (A t - m t ^ 2) + …) ≤ sin t * (sin t * …)
      norm_num
      --> ⊢ sin t * (-(sin t * (A t - m t ^ 2)) + cos t * (2 * B t - 2 * m t * m' t)) ≤ …
      linear_combination cs t (sin t) (-cos t) + hw t + (A t - m t ^ 2) * sin_sq_add_cos_sq t)
  --> h1 : cos π * (A π - m π ^ 2) - cos 0 * (A 0 - m 0 ^ 2) ≤ ∫ (r : ℝ) in 0..π, sin r * (K r - m' r ^ 2 + e r - 2 * (A r - m r ^ 2))
  have h2 := add_le_add h0 h1
  --> h2 : 0 + (cos π * (A π - m π ^ 2) - cos 0 * (A 0 - m 0 ^ 2)) ≤ (∫ (t : ℝ) in 0..π, sin t * (m' t ^ 2 - 2 * (m t - c) ^ 2)) + ∫ (r : ℝ) in 0..π, sin r * (K r - m' r ^ 2 + e r - 2 * (A r - m r ^ 2))
  rw [← iadd] at h2
  --> h2 : … ≤ ∫ (r : ℝ) in 0..π, sin r * (m' r ^ 2 - 2 * (m r - c) ^ 2) + …
  have e1 : ∀ t, sin t * (m' t ^ 2 - 2 * (m t - c) ^ 2) + sin t * (K t - m' t ^ 2 + e t - 2 * (A t - m t ^ 2))
      = sin t * K t + sin t * e t + (-2) * (sin t * A t) + 4 * c * (sin t * m t) + (-2 * c ^ 2) * sin t :=
    fun t => by ring
  simp only [e1] at h2
  --> h2 : … ≤ ∫ (r : ℝ) in 0..π, sin r * K r + sin r * e r + -2 * (sin r * A r) + 4 * c * (sin r * m r) + -2 * c ^ 2 * sin r
  rw [iadd, iadd, iadd, iadd] at h2
  --> h2 : … ≤ ((((∫ (r : ℝ) in 0..π, sin r * K r) + ∫ (r : ℝ) in 0..π, sin r * e r) + ∫ (r : ℝ) in 0..π, -2 * (sin r * A r)) + ∫ (r : ℝ) in 0..π, 4 * c * (sin r * m r)) + ∫ (r : ℝ) in 0..π, -2 * c ^ 2 * sin r
  have a := hw 0
  --> a : A 0 ≤ sin 0 ^ 2 * e 0 + m 0 ^ 2
  have b := hw π
  --> b : A π ≤ sin π ^ 2 * e π + m π ^ 2
  simp only [intervalIntegral.integral_const_mul, integral_sin, cos_zero, cos_pi, sin_zero, sin_pi] at h2 a b
  --> h2 : 0 + (-1 * (A π - m π ^ 2) - 1 * (A 0 - m 0 ^ 2)) ≤ ((… + -2 * ∫ (x : ℝ) in 0..π, sin x * A x) + 4 * c * ∫ (x : ℝ) in 0..π, sin x * m x) + -2 * c ^ 2 * (1 - -1)
  --> a : A 0 ≤ 0 ^ 2 * e 0 + m 0 ^ 2;  b : A π ≤ 0 ^ 2 * e π + m π ^ 2
  nlinarith [sq_nonneg ((∫ t in (0)..π, sin t * m t) / 2 - c)]

lemma sphere_gap {F F' G : ℝ × ℝ → ℝ} (hF : Continuous F) (hF' : Continuous F') (hG : Continuous G)
    (d1 : ∀ t p, HasDerivAt (fun t => F (t, p)) (F' (t, p)) t)
    (d2 : ∀ t p, HasDerivAt (fun p => F (t, p)) (sin t * G (t, p)) p) (hp : ∀ t, F (t, π) = F (t, -π)) :
    2 * (sph.av (fun x => F x ^ 2) - sph.av F ^ 2) ≤ sph.av fun x => F' x ^ 2 + G x ^ 2 := by
  rw [sph.add, sph_av (hF.fun_pow 2), sph_av hF, sph_av (hF'.fun_pow 2), sph_av (hG.fun_pow 2)]
  --> ⊢ 2 * ((∫ (t : ℝ) in 0..π, sin t * circ.av fun p => F (t, p) ^ 2) / 2 - ((∫ (t : ℝ) in 0..π, sin t * circ.av fun p => F (t, p)) / 2) ^ 2) ≤ (∫ (t : ℝ) in 0..π, sin t * circ.av fun p => F' (t, p) ^ 2) / 2 + (∫ (t : ℝ) in 0..π, sin t * circ.av fun p => G (t, p) ^ 2) / 2
  refine sphere_aux (circ.mom (F := fun t p => F (t, p)) (F' := fun t p => F' (t, p)) hF hF' d1)
    (circ.cont (F := fun t p => G (t, p) ^ 2) (hG.pow 2)) fun t => ?_
  --> t : ℝ
  --> ⊢ (circ.av fun p => F (t, p) ^ 2) ≤ (sin t ^ 2 * circ.av fun p => G (t, p) ^ 2) + (circ.av fun p => F (t, p)) ^ 2
  simpa only [mul_pow, circ.mul] using wirtinger (d2 t) (by fun_prop) (hp t)

def ev (k : Fin 3) : Space := EuclideanSpace.single k 1
def vec (a b c : ℝ) : Space := a • ev 0 + b • ev 1 + c • ev 2
def dir (w : ℝ × ℝ) : Space := vec (cos w.1) (sin w.1 * cos w.2) (sin w.1 * sin w.2)

@[fun_prop] lemma dir_cont : Continuous dir := by unfold dir vec; fun_prop

@[simp] lemma norm_dir (w : ℝ × ℝ) : ‖dir w‖ = 1 := by
  simp [EuclideanSpace.norm_eq, Fin.sum_univ_three, dir, vec, ev, mul_pow]
  linear_combination sin_sq_add_cos_sq w.1 + sin w.1 ^ 2 * sin_sq_add_cos_sq w.2

lemma polar {h : ℝ → ℝ → ENNReal} (hh : Measurable fun p : ℝ × ℝ => h p.1 p.2) :
    ∫⁻ a, ∫⁻ b, h a b = ∫⁻ r in Ioi 0, ∫⁻ t in Ioo (-π) π, ENNReal.ofReal r * h (r * cos t) (r * sin t) := by
  have := lintegral_comp_polarCoord_symm fun p => h p.1 p.2
  rw [Measure.volume_eq_prod, lintegral_prod _ hh.aemeasurable] at this
  rw [← this, polarCoord_target, ← Measure.prod_restrict, lintegral_prod]
  · rfl
  · exact (measurable_fst.ennreal_ofReal.mul (hh.comp continuous_polarCoord_symm.measurable)).aemeasurable

lemma sph_lint (h : Space → ENNReal) (hh : Measurable h) : ∫⁻ x, h x = ∫⁻ r in Ioi 0, ∫⁻ t in Icc 0 π,
    ∫⁻ p in Icc (-π) π, ENNReal.ofReal (r ^ 2 * sin t) * h (r • dir (t, p)) := …  -- left out, as it's proved elsewhere

lemma sph_int {h : Space → ℝ} (hh : Measurable h) {H : ℝ → ℝ × ℝ → ℝ}
    (hH : Continuous fun p : ℝ × ℝ × ℝ => H p.1 p.2) (e : ∀ r > 0, ∀ w, r ^ 2 * h (r • dir w) = H r w)
    {R : ℝ} (hR : 0 ≤ R) (h0 : ∀ x, R ≤ ‖x‖ → h x = 0) :
    Integrable h ∧ ∫ x, h x = 4 * π * ∫ r in (0)..R, sph.av (H r) := by
  have ms : MeasurableSet (Ioi (0:ℝ) ×ˢ sph.K) := measurableSet_Ioi.prod sph.hK.measurableSet
  have ms' : MeasurableSet (Ioc (0:ℝ) R ×ˢ sph.K) := measurableSet_Ioc.prod sph.hK.measurableSet
  have T := transfer (μ := volume) (ν := volume.restrict (Ioi (0:ℝ) ×ˢ sph.K)) (T := fun p => p.1 • dir p.2)
    (w := fun p => p.1 ^ 2 * sin p.2.1) (by fun_prop) (by fun_prop)
    ((ae_restrict_mem ms).mono fun p hp => mul_nonneg (sq_nonneg _) (sin_nonneg_of_mem_Icc hp.2.1)) (by
      --> ⊢ ∀ (h : Space → ENNReal), Measurable h → ∫⁻ (a : Space), h a = ∫⁻ (b : ℝ × ℝ × ℝ) in Ioi 0 ×ˢ sph.K, ENNReal.ofReal (b.1 ^ 2 * sin b.2.1) * h (b.1 • dir b.2)
      intro g hg
      --> g : Space → ENNReal;  hg : Measurable g
      --> ⊢ ∫⁻ (a : Space), g a = ∫⁻ (b : ℝ × ℝ × ℝ) in Ioi 0 ×ˢ sph.K, … * g (b.1 • dir b.2)
      rw [sph_lint g hg, Measure.volume_eq_prod, setLIntegral_prod _ (by fun_prop)]
      --> ⊢ ∫⁻ (r : ℝ) in Ioi 0, ∫⁻ (t : ℝ) in Icc 0 π, ∫⁻ (p : ℝ) in Icc (-π) π, ENNReal.ofReal (r ^ 2 * sin t) * g (r • dir (t, p)) = ∫⁻ (x : ℝ) in Ioi 0, ∫⁻ (y : ℝ × ℝ) in sph.K, ENNReal.ofReal ((x, y).1 ^ 2 * sin (x, y).2.1) * g ((x, y).1 • dir (x, y).2)
      congr 1; ext r
      --> r : ℝ
      --> ⊢ … = ∫⁻ (y : ℝ × ℝ) in sph.K, ENNReal.ofReal ((r, y).1 ^ 2 * sin (r, y).2.1) * g ((r, y).1 • dir (r, y).2)
      rw [Measure.volume_eq_prod, sph, setLIntegral_prod _ (by fun_prop)]) hh
  --> T : (Integrable h volume ↔ Integrable (fun b => b.1 ^ 2 * sin b.2.1 * h (b.1 • dir b.2)) (volume.restrict (Ioi 0 ×ˢ sph.K))) ∧ ∫ (a : Space), h a = ∫ (b : ℝ × ℝ × ℝ) in Ioi 0 ×ˢ sph.K, b.1 ^ 2 * sin b.2.1 * h (b.1 • dir b.2)
  have cw := sph.cw
  --> cw : Continuous sph.w
  have I : IntegrableOn (fun p : ℝ × ℝ × ℝ => 4 * π * (sph.w p.2 * H p.1 p.2)) (Ioc 0 R ×ˢ sph.K) :=
    (ContinuousOn.integrableOn_compact (isCompact_Icc.prod sph.hK) (by fun_prop)).mono_set
      (prod_mono Ioc_subset_Icc_self le_rfl)
  have E : EqOn (fun p : ℝ × ℝ × ℝ => 4 * π * (sph.w p.2 * H p.1 p.2))
      (fun p => p.1 ^ 2 * sin p.2.1 * h (p.1 • dir p.2)) (Ioc 0 R ×ˢ sph.K) := fun p hp => by
    --> p : ℝ × ℝ × ℝ;  hp : p ∈ Ioc 0 R ×ˢ sph.K
    --> ⊢ (fun p => 4 * π * (sph.w p.2 * H p.1 p.2)) p = (fun p => p.1 ^ 2 * sin p.2.1 * h (p.1 • dir p.2)) p
    simp only [← e _ hp.1.1, sph]; /-> ⊢ 4 * π * (sin p.2.1 / (4 * π) * (p.1 ^ 2 * h (p.1 • dir p.2))) = p.1 ^ 2 * sin p.2.1 * h (p.1 • dir p.2) -/ field_simp
  have Z : ∀ p ∈ Ioi (0:ℝ) ×ˢ sph.K \ Ioc 0 R ×ˢ sph.K, p.1 ^ 2 * sin p.2.1 * h (p.1 • dir p.2) = 0 := by
    rintro p ⟨⟨a, b⟩, c⟩
    --> p : ℝ × ℝ × ℝ;  c : p ∉ Ioc 0 R ×ˢ sph.K;  a : p.1 ∈ Ioi 0;  b : p.2 ∈ sph.K
    rw [h0, mul_zero]
    --> ⊢ R ≤ ‖p.1 • dir p.2‖
    rw [norm_smul, norm_dir, mul_one]
    --> ⊢ R ≤ ‖p.1‖
    exact (not_le.1 fun h => c ⟨⟨a, h⟩, b⟩).le.trans (le_abs_self _)
  refine ⟨T.1.2 ((I.congr_fun E ms').of_forall_sdiff_eq_zero ms Z), ?_⟩
  --> ⊢ ∫ (x : Space), h x = 4 * π * ∫ (r : ℝ) in 0..R, sph.av (H r)
  rw [T.2, setIntegral_eq_of_subset_of_forall_sdiff_eq_zero ms (prod_mono Ioc_subset_Ioi_self le_rfl) Z,
    ← setIntegral_congr_fun ms' E, Measure.volume_eq_prod, setIntegral_prod _ I,
    intervalIntegral.integral_of_le hR]
  --> ⊢ ∫ (x : ℝ) in Ioc 0 R, ∫ (y : ℝ × ℝ) in sph.K, 4 * π * (sph.w (x, y).2 * H (x, y).1 (x, y).2) = 4 * π * ∫ (x : ℝ) in Ioc 0 R, sph.av (H x) ∂volume
  simp only [integral_const_mul, Avg.av]

end He
end

/-! ## One electron: Riccati certificates for the lowest level and for the gap above it -/
noncomputable section
namespace He
open MeasureTheory Set Real

/-- The screening factor. -/
def scr (μ k r : ℝ) : ℝ := exp (-μ * r) * cos (k * r)

@[fun_prop] lemma scr_cont (μ k : ℝ) : Continuous (scr μ k) := by unfold scr; /-> ⊢ Continuous fun r => rexp (-μ * r) * cos (k * r) -/ fun_prop

lemma scr_abs {μ k r s : ℝ} (hμ : 0 ≤ μ) (h : s ≤ r) : |scr μ k r| ≤ exp (-μ * s) := by
  rw [scr, abs_mul, abs_exp]
  --> ⊢ rexp (-μ * r) * |cos (k * r)| ≤ rexp (-μ * s)
  exact (mul_le_of_le_one_right (exp_nonneg _) (abs_cos_le_one _)).trans (exp_le_exp.2 (by nlinarith))

def wvar (μ k s t : ℝ) : ℝ := (μ + k) * exp (-μ * s) * (t - s)
def whi (μ k s t : ℝ) : ℝ := min (scr μ k s + wvar μ k s t) (exp (-μ * s))
def wlo (μ k s t : ℝ) : ℝ := max (scr μ k s - wvar μ k s t) (-exp (-μ * s))

lemma scr_cell {μ k r s t : ℝ} (hμ : 0 ≤ μ) (hk : 0 ≤ k) (h : r ∈ Icc s t) :
    wlo μ k s t ≤ scr μ k r ∧ scr μ k r ≤ whi μ k s t := by
  have h1 := abs_le.1 (scr_abs (k := k) hμ h.1)
  --> h1 : -rexp (-μ * s) ≤ scr μ k r ∧ scr μ k r ≤ rexp (-μ * s)
  have h2 := norm_image_sub_le_of_norm_deriv_le_segment' (f := scr μ k) (C := (μ + k) * exp (-μ * s))
    (f' := fun r => -(μ * cos (k * r) + k * sin (k * r)) * exp (-μ * r)) (a := s) (b := t)
    (fun r _ => (((((hasDerivAt_id' r).const_mul (-μ)).exp).fun_mul
      ((hasDerivAt_id' r).const_mul k).cos).congr_deriv (by ring)).hasDerivWithinAt)
    (fun r hr => by
      --> h : r✝ ∈ Icc s t;  h1 : -rexp (-μ * s) ≤ scr μ k r✝ ∧ scr μ k r✝ ≤ rexp (-μ * s);  hr : r ∈ Ico s t
      --> ⊢ ‖-(μ * cos (k * r) + k * sin (k * r)) * rexp (-μ * r)‖ ≤ (μ + k) * rexp (-μ * s)
      rw [Real.norm_eq_abs, abs_mul, abs_exp]
      --> ⊢ |(-(μ * cos (k * r) + k * sin (k * r)))| * rexp (-μ * r) ≤ (μ + k) * rexp (-μ * s)
      refine mul_le_mul (abs_le.2 ⟨?_, ?_⟩) (exp_le_exp.2 (by nlinarith [hr.1])) (exp_nonneg _) (by positivity)
      --> ⊢ -(μ + k) ≤ -(μ * cos (k * r) + k * sin (k * r))
      · nlinarith [cos_le_one (k * r), sin_le_one (k * r)]
      --> ⊢ -(μ * cos (k * r) + k * sin (k * r)) ≤ μ + k
      · nlinarith [neg_one_le_cos (k * r), neg_one_le_sin (k * r)]) r h
  --> h2 : ‖scr μ k r - scr μ k s‖ ≤ (μ + k) * rexp (-μ * s) * (r - s)
  have h3 : |scr μ k r - scr μ k s| ≤ wvar μ k s t := h2.trans (by unfold wvar; gcongr; /-> ⊢ r ≤ t -/ exact h.2)
  rw [abs_le] at h3
  --> h3 : -wvar μ k s t ≤ scr μ k r - scr μ k s ∧ scr μ k r - scr μ k s ≤ wvar μ k s t
  exact ⟨max_le (by linarith [h3.1]) h1.1, le_min (by linarith [h3.2]) h1.2⟩

def ric (r0 r1 y0 y1 a0 a1 q c : ℝ) : ℝ :=
  let T := (y1 - y0) / (r1 - r0) + q +
    max (max (y0 * (2 * a0 + y0)) (y0 * (2 * a1 + y0))) (max (y1 * (2 * a0 + y1)) (y1 * (2 * a1 + y1)))
  max (r0 * T) (r1 * T) + 2 * max y0 y1 + c

def ricEnd (r y a q c : ℝ) : ℝ := max (q + y * (2 * a + y)) (r * (q + y * (2 * a + y)) + 2 * y + c)

def lin (r0 r1 y0 y1 r : ℝ) : ℝ := y0 + (y1 - y0) / (r1 - r0) * (r - r0)

lemma ric_le {r0 r1 y0 y1 a0 a1 q c r : ℝ} (h0 : 0 ≤ r) (h : r0 < r1) (hr : r ∈ Icc r0 r1)
    (H : ric r0 r1 y0 y1 a0 a1 q c ≤ 0) :
    r * ((y1 - y0) / (r1 - r0) + q + lin r0 r1 y0 y1 r * (2 * lin r0 r1 a0 a1 r + lin r0 r1 y0 y1 r))
      + 2 * lin r0 r1 y0 y1 r + c ≤ 0 := by
  have p := sub_pos.2 h
  --> p : 0 < r1 - r0
  obtain ⟨t, t0, t1, e, er⟩ : ∃ t, 0 ≤ t ∧ t ≤ 1 ∧ (∀ u v, lin r0 r1 u v r = u + t * (v - u)) ∧
      r = r0 + t * (r1 - r0) :=
    ⟨(r - r0) / (r1 - r0), div_nonneg (sub_nonneg.2 hr.1) p.le, (div_le_one p).2 (by linarith [hr.2]),
      fun u v => by unfold lin; ring, by field_simp; /-> ⊢ r = r0 + (r - r0) -/ ring⟩
  have cv : ∀ {u v u' v' : ℝ}, u ≤ u' → v ≤ v' → u + t * (v - u) ≤ max u' v' := fun {u v u' v'} a b => by
    --> u v u' v' : ℝ;  a : u ≤ u';  b : v ≤ v'  ⊢ u + t * (v - u) ≤ max u' v'
    nlinarith [mul_nonneg (sub_nonneg.2 t1) (sub_nonneg.2 (a.trans (le_max_left u' v'))),
      mul_nonneg t0 (sub_nonneg.2 (b.trans (le_max_right u' v')))]
  have cw := fun u v : ℝ => cv (le_refl u) (le_refl v)
  --> cw : ∀ (u v : ℝ), u + t * (v - u) ≤ max u v
  have k1 := cv (cw (y0 * (2 * a0 + y0)) (y0 * (2 * a1 + y0))) (cw (y1 * (2 * a0 + y1)) (y1 * (2 * a1 + y1)))
  --> k1 : y0 * (2 * a0 + y0) + t * (y0 * (2 * a1 + y0) - y0 * (2 * a0 + y0)) + t * (y1 * (2 * a0 + y1) + t * (y1 * (2 * a1 + y1) - y1 * (2 * a0 + y1)) - (y0 * (2 * a0 + y0) + t * (y0 * (2 * a1 + y0) - y0 * (2 * a0 + y0)))) ≤ max (max (y0 * (2 * a0 + y0)) (y0 * (2 * a1 + y0))) (max (y1 * (2 * a0 + y1)) (y1 * (2 * a1 + y1)))
  simp only [e]
  --> ⊢ r * ((y1 - y0) / (r1 - r0) + q + (y0 + t * (y1 - y0)) * (2 * (a0 + t * (a1 - a0)) + (y0 + t * (y1 - y0)))) + 2 * (y0 + t * (y1 - y0)) + c ≤ 0
  simp only [ric] at H
  --> H : max (r0 * ((y1 - y0) / (r1 - r0) + q + max (max (y0 * (2 * a0 + y0)) (y0 * (2 * a1 + y0))) (max (y1 * (2 * a0 + y1)) (y1 * (2 * a1 + y1))))) (r1 * ((y1 - y0) / (r1 - r0) + q + max (max (y0 * (2 * a0 + y0)) (y0 * (2 * a1 + y0))) (max (y1 * (2 * a0 + y1)) (y1 * (2 * a1 + y1))))) + 2 * max y0 y1 + c ≤ 0
  generalize max (max (y0 * (2 * a0 + y0)) _) _ = M at k1 H
  --> M : ℝ
  --> k1 : y0 * (2 * a0 + y0) + t * (y0 * (2 * a1 + y0) - y0 * (2 * a0 + y0)) + t * (y1 * (2 * a0 + y1) + t * (y1 * (2 * a1 + y1) - y1 * (2 * a0 + y1)) - (y0 * (2 * a0 + y0) + t * (y0 * (2 * a1 + y0) - y0 * (2 * a0 + y0)))) ≤ M
  --> H : max (r0 * ((y1 - y0) / (r1 - r0) + q + M)) (r1 * ((y1 - y0) / (r1 - r0) + q + M)) + 2 * max y0 y1 + c ≤ 0
  have k2 := cw (r0 * ((y1 - y0) / (r1 - r0) + q + M)) (r1 * ((y1 - y0) / (r1 - r0) + q + M))
  --> k2 : r0 * ((y1 - y0) / (r1 - r0) + q + M) + t * (r1 * ((y1 - y0) / (r1 - r0) + q + M) - r0 * ((y1 - y0) / (r1 - r0) + q + M)) ≤ max (r0 * ((y1 - y0) / (r1 - r0) + q + M)) (r1 * ((y1 - y0) / (r1 - r0) + q + M))
  have k3 := mul_nonneg (mul_nonneg t0 (sub_nonneg.2 t1)) (sq_nonneg (y1 - y0))
  --> k3 : 0 ≤ t * (1 - t) * (y1 - y0) ^ 2
  linear_combination H + k2 + 2 * cw y0 y1 + mul_le_mul_of_nonneg_left k1 h0 + mul_nonneg h0 k3
    + ((y1 - y0) / (r1 - r0) + q + M) * er

lemma grid_nonneg {n : ℕ} {x : ℕ → ℝ} (x0 : x 0 = 0) (inc : ∀ i < n, x i < x (i + 1)) : ∀ i ≤ n, 0 ≤ x i := by
  intro i
  --> i : ℕ  ⊢ i ≤ n → 0 ≤ x i
  induction i with
  --> ⊢ 0 ≤ n → 0 ≤ x 0
  | zero => simp [x0]
  --> ih : i ≤ n → 0 ≤ x i  ⊢ i + 1 ≤ n → 0 ≤ x (i + 1)
  | succ i ih => exact fun h => (ih (by omega)).trans (inc i h).le

lemma chain {n : ℕ} {x : ℕ → ℝ} (x0 : x 0 = 0) (inc : ∀ i < n, x i < x (i + 1)) (y z : ℕ → ℝ)
    {V V' : ℝ → ℝ} (dV : ∀ r, HasDerivAt V (V' r) r) (J : ℝ → ℝ) (cJ : Continuous J)
    (Good : ℝ → ℝ → ℝ → Prop)
    (good : ∀ r y y', Good r y y' → (r ^ 2 * y' + 2 * r * y) * V r + r ^ 2 * y * V' r ≤ J r)
    (jump : ∀ i < n, z i = y (i + 1) ∨ V (x (i + 1)) = 0)
    (cell : ∀ i < n, ∀ r ∈ Icc (x i) (x (i + 1)), 0 ≤ r →
      Good r (lin (x i) (x (i + 1)) (y i) (z i) r) ((z i - y i) / (x (i + 1) - x i)))
    (tail : ∀ r ≥ x n, 0 ≤ r → Good r (y n) 0) {R : ℝ} (hR : x n ≤ R) :
    R ^ 2 * y n * V R ≤ ∫ r in (0)..R, J r := by
  have pos := grid_nonneg x0 inc
  --> pos : ∀ i ≤ n, 0 ≤ x i
  have step : ∀ a b u s, a ≤ b → (∀ r ∈ Icc a b, Good r (u + s * (r - a)) s) →
      a ^ 2 * u * V a ≤ ∫ r in (0)..a, J r → b ^ 2 * (u + s * (b - a)) * V b ≤ ∫ r in (0)..b, J r := by
    intro a b u s hab h ih
    --> a b u s : ℝ;  hab : a ≤ b;  h : ∀ r ∈ Icc a b, Good r (u + s * (r - a)) s
    --> ih : a ^ 2 * u * V a ≤ ∫ (r : ℝ) in 0..a, J r
    have := ftc_le hab (fun r => (((hasDerivAt_id' r).fun_pow 2).fun_mul
      ((((hasDerivAt_id' r).sub_const a).const_mul s).const_add u)).fun_mul (dV r)) cJ fun r hr => by
        --> r : ℝ;  hr : r ∈ Ioo a b
        --> ⊢ (↑2 * r ^ (2 - 1) * 1 * (u + s * (r - a)) + r ^ 2 * (s * 1)) * V r + r ^ 2 * (u + s * (r - a)) * V' r ≤ J r
        have := good _ _ _ (h r (Ioo_subset_Icc_self hr))
        --> this : (r ^ 2 * s + 2 * r * (u + s * (r - a))) * V r + r ^ 2 * (u + s * (r - a)) * V' r ≤ J r
        norm_num; /-> ⊢ (2 * r * (u + s * (r - a)) + r ^ 2 * s) * V r + r ^ 2 * (u + s * (r - a)) * V' r ≤ J r -/ linarith
    --> this : b ^ 2 * (u + s * (b - a)) * V b - a ^ 2 * (u + s * (a - a)) * V a ≤ ∫ (r : ℝ) in a..b, J r
    rw [← intervalIntegral.integral_add_adjacent_intervals (b := a) (cJ.intervalIntegrable _ _)
      (cJ.intervalIntegrable _ _)]
    --> ⊢ b ^ 2 * (u + s * (b - a)) * V b ≤ (∫ (x : ℝ) in 0..a, J x) + ∫ (x : ℝ) in a..b, J x
    linarith
  have all : ∀ i ≤ n, x i ^ 2 * y i * V (x i) ≤ ∫ r in (0)..x i, J r := by
    intro i
    --> i : ℕ  ⊢ i ≤ n → x i ^ 2 * y i * V (x i) ≤ ∫ (r : ℝ) in 0..x i, J r
    induction i with
    --> ⊢ 0 ≤ n → x 0 ^ 2 * y 0 * V (x 0) ≤ ∫ (r : ℝ) in 0..x 0, J r
    | zero => simp [x0]
    | succ i ih =>
      --> ih : i ≤ n → x i ^ 2 * y i * V (x i) ≤ ∫ (r : ℝ) in 0..x i, J r
      --> ⊢ i + 1 ≤ n → x (i + 1) ^ 2 * y (i + 1) * V (x (i + 1)) ≤ ∫ (r : ℝ) in 0..x (i + 1), J r
      intro h
      --> h : i + 1 ≤ n
      have := step _ _ _ _ (inc i h).le (fun r hr => cell i h r hr ((pos i (by omega)).trans hr.1)) (ih (by omega))
      --> this : x (i + 1) ^ 2 * (y i + (z i - y i) / (x (i + 1) - x i) * (x (i + 1) - x i)) * V (x (i + 1)) ≤ ∫ (r : ℝ) in 0..x (i + 1), J r
      rw [div_mul_cancel₀ _ (sub_pos.2 (inc i h)).ne', add_sub_cancel] at this
      --> this : x (i + 1) ^ 2 * z i * V (x (i + 1)) ≤ ∫ (r : ℝ) in 0..x (i + 1), J r
      rcases jump i h with e | e <;> simpa [e] using this
  simpa using step _ _ (y n) 0 hR (fun r hr => by simpa using tail r hr.1 ((pos n le_rfl).trans hr.1)) (all n le_rfl)

lemma interp {x : ℕ → ℝ} (y : ℕ → ℝ) (n : ℕ) (inc : ∀ i < n, x i < x (i + 1)) : ∃ a : ℝ → ℝ, Continuous a ∧
    (∀ i < n, ∀ r ∈ Icc (x i) (x (i + 1)), r ≤ x n ∧ a r = lin (x i) (x (i + 1)) (y i) (y (i + 1)) r) ∧
    ∀ r ≥ x n, a r = y n := by
  induction n with
  --> inc : ∀ i < 0, x i < x (i + 1)
  --> ⊢ ∃ a, Continuous a ∧ (∀ i < 0, ∀ r ∈ Icc (x i) (x (i + 1)), r ≤ x 0 ∧ …) ∧ ∀ r ≥ x 0, a r = y 0
  | zero => exact ⟨fun _ => y 0, continuous_const, by simp, by simp⟩
  | succ n ih =>
    --> ih : (∀ i < n, x i < x (i + 1)) → ∃ a, Continuous a ∧ (∀ i < n, ∀ r ∈ Icc (x i) (x (i + 1)), r ≤ x n ∧ a r = lin (x i) (x (i + 1)) (y i) (y (i + 1)) r) ∧ ∀ r ≥ x n, a r = y n
    --> inc : ∀ i < n + 1, x i < x (i + 1)
    --> ⊢ ∃ a, Continuous a ∧ (∀ i < n + 1, ∀ r ∈ Icc (x i) (x (i + 1)), r ≤ x (n + 1) ∧ …) ∧ ∀ r ≥ x (n + 1), a r = y (n + 1)
    obtain ⟨a, ca, h1, h2⟩ := ih fun i h => inc i (by omega)
    --> a : ℝ → ℝ;  ca : Continuous a
    --> h1 : ∀ i < n, ∀ r ∈ Icc (x i) (x (i + 1)), r ≤ x n ∧ a r = lin (x i) (x (i + 1)) (y i) (y (i + 1)) r
    --> h2 : ∀ r ≥ x n, a r = y n
    have p := inc n (by omega)
    --> p : x n < x (n + 1)
    refine ⟨fun r => a r + (y (n + 1) - y n) / (x (n + 1) - x n) * (min r (x (n + 1)) - min r (x n)),
      by fun_prop, fun i hi r hr => ?_, fun r hr => ?_⟩
    --> i : ℕ;  hi : i < n + 1;  r : ℝ;  hr : r ∈ Icc (x i) (x (i + 1))
    --> ⊢ r ≤ x (n + 1) ∧ (fun r => a r + (y (n + 1) - y n) / (x (n + 1) - x n) * (min r (x (n + 1)) - min r (x n))) r = …
    · rcases Nat.lt_succ_iff_lt_or_eq.1 hi with hi | rfl
      --> hi : i < n
      · obtain ⟨u, v⟩ := h1 i hi r hr
        --> u : r ≤ x n;  v : a r = lin (x i) (x (i + 1)) (y i) (y (i + 1)) r
        simp [v, u, u.trans p.le]
      --> ih : (∀ i_1 < i, x i_1 < x (i_1 + 1)) → ∃ a, Continuous a ∧ (∀ i_1 < i, ∀ r ∈ Icc (x i_1) (x (i_1 + 1)), r ≤ x i ∧ a r = lin (x i_1) (x (i_1 + 1)) (y i_1) (y (i_1 + 1)) r) ∧ ∀ r ≥ x i, a r = y i
      --> inc : ∀ i_1 < i + 1, x i_1 < x (i_1 + 1)
      --> h1 : ∀ i_1 < i, ∀ r ∈ Icc (x i_1) (x (i_1 + 1)), r ≤ x i ∧ a r = lin (x i_1) (x (i_1 + 1)) (y i_1) (y (i_1 + 1)) r
      --> h2 : ∀ r ≥ x i, a r = y i;  p : x i < x (i + 1);  hi : i < i + 1
      --> ⊢ r ≤ x (i + 1) ∧ (fun r => a r + (y (i + 1) - y i) / (x (i + 1) - x i) * (min r (x (i + 1)) - min r (x i))) r = …
      · simp [h2 r hr.1, hr.1, hr.2, lin]
    --> r : ℝ;  hr : r ≥ x (n + 1)
    --> ⊢ (fun r => a r + (y (n + 1) - y n) / (x (n + 1) - x n) * (min r (x (n + 1)) - min r (x n))) r = y (n + 1)
    · have := (sub_pos.2 p).ne'
      --> this : x (n + 1) - x n ≠ 0
      simp [h2 r (p.le.trans hr), min_eq_right hr, p.le.trans hr, this]

lemma cover {x : ℕ → ℝ} {r : ℝ} (h : x 0 ≤ r) (n : ℕ) : x n ≤ r ∨ ∃ i < n, r ∈ Icc (x i) (x (i + 1)) := by
  induction n with
  --> ⊢ x 0 ≤ r ∨ ∃ i < 0, r ∈ Icc (x i) (x (i + 1))
  | zero => exact .inl h
  | succ n ih =>
    --> ih : x n ≤ r ∨ ∃ i < n, r ∈ Icc (x i) (x (i + 1))
    --> ⊢ x (n + 1) ≤ r ∨ ∃ i < n + 1, r ∈ Icc (x i) (x (i + 1))
    rcases ih with h | ⟨i, hi, h⟩
    --> h : x n ≤ r
    · exact (le_total (x (n + 1)) r).imp_right fun g => ⟨n, by omega, h, g⟩
    --> i : ℕ;  hi : i < n;  h : r ∈ Icc (x i) (x (i + 1))
    · exact .inr ⟨i, by omega, h⟩

/-- An increasing subadditive function, at most `L`. -/
structure Ramp (Y : ℝ → ℝ) (L : ℝ) : Prop where
  cont : Continuous Y
  mono : Monotone Y
  le : ∀ r, Y r ≤ L
  pos : ∀ r ≥ 0, 0 ≤ Y r
  sub : ∀ a ≥ 0, ∀ b ≥ 0, Y (a + b) ≤ Y a + Y b

lemma ramp_of {L θ : ℝ} (hL : 0 < L) (t0 : 0 ≤ θ) (t1 : θ ≤ 1) :
    Ramp (fun r => min r L + θ * (L - L * L / max r L)) (L + θ * L) := by
  have low : ∀ r ≤ L, min r L + θ * (L - L * L / max r L) = r := fun r h => by simp [h]
  have tangent : ∀ r, ∀ c ≥ L, min r L + θ * (L - L * L / max r L) ≤ L + θ * (L - L * L / c) + θ * (L / c) ^ 2 * (r - c) := fun r c hc => by
    --> r c : ℝ;  hc : c ≥ L
    --> ⊢ min r L + θ * (L - L * L / max r L) ≤ L + θ * (L - L * L / c) + θ * (L / c) ^ 2 * (r - c)
    have c0 := hL.trans_le hc
    --> c0 : 0 < c
    have e : L * L / c = L * (L / c) ∧ L / c * c = L := ⟨by ring, by field_simp⟩
    have q : θ * (L / c) ^ 2 ≤ 1 := mul_le_one₀ t1 (sq_nonneg _) (pow_le_one₀ (by positivity) ((div_le_one c0).2 hc))
    rw [e.1]; replace e := e.2; generalize L / c = u at e q
    --> u : ℝ;  e : u * c = L;  q : θ * u ^ 2 ≤ 1
    --> ⊢ min r L + θ * (L - L * L / max r L) ≤ L + θ * (L - L * u) + θ * u ^ 2 * (r - c)
    rcases le_total r L with h | h
    --> h : r ≤ L
    · rw [low r h]
      --> ⊢ r ≤ L + θ * (L - L * u) + θ * u ^ 2 * (r - c)
      linear_combination mul_le_mul_of_nonneg_right q (sub_nonneg.2 h) + θ * L * sq_nonneg (1 - u) + θ * u * e
    --> h : L ≤ r
    · have r0 := hL.trans_le h
      --> r0 : 0 < r
      have : 2 * L * u - u ^ 2 * r ≤ L * L / r := by rw [le_div_iff₀ r0]; /-> ⊢ (2 * L * u - u ^ 2 * r) * r ≤ L * L -/ linear_combination sq_nonneg (L - u * r)
      rw [min_eq_right h, max_eq_left h]
      --> ⊢ L + θ * (L - L * L / r) ≤ L + θ * (L - L * u) + θ * u ^ 2 * (r - c)
      linear_combination θ * this + θ * u * e
  refine ⟨by fun_prop (disch := intros; positivity), fun a b h => by gcongr,
    fun r => by gcongr; /-> r : ℝ  ⊢ min r L ≤ L -/ exacts [min_le_right _ _, sub_le_self _ (by positivity)],
    fun r h => (low 0 hL.le).symm.trans_le (by gcongr), fun a ha b hb => ?_⟩
  --> a : ℝ;  ha : a ≥ 0;  b : ℝ;  hb : b ≥ 0
  --> ⊢ min (a + b) L + θ * (L - L * L / max (a + b) L) ≤ min a L + θ * (L - L * L / max a L) + (min b L + θ * (L - L * L / max b L))
  have ray : ∀ c ≥ 0, ∀ s ≥ c, c * (min s L + θ * (L - L * L / max s L)) ≤ s * (min c L + θ * (L - L * L / max c L)) := fun c c0 s hs => by
    --> c : ℝ;  c0 : c ≥ 0;  s : ℝ;  hs : s ≥ c
    --> ⊢ c * (min s L + θ * (L - L * L / max s L)) ≤ s * (min c L + θ * (L - L * L / max c L))
    rcases le_total c L with h | h
    --> h : c ≤ L
    · rw [low c h, mul_comm s]
      --> ⊢ c * (min s L + θ * (L - L * L / max s L)) ≤ c * s
      refine mul_le_mul_of_nonneg_left ((le_total s L).elim (fun h => (low s h).le) fun h => (tangent s L le_rfl).trans ?_) c0
      --> h : L ≤ s  ⊢ L + θ * (L - L * L / L) + θ * (L / L) ^ 2 * (s - L) ≤ s
      simp [hL.ne']; /-> ⊢ L + θ * (s - L) ≤ s -/ nlinarith
    --> h : L ≤ c
    have c1 := hL.trans_le h
    --> c1 : 0 < c
    have e : L * L / c = L * (L / c) ∧ L / c * c = L := ⟨by ring, by field_simp⟩
    have q := (div_le_one c1).2 h
    --> q : L / c ≤ 1
    refine (mul_le_mul_of_nonneg_left (tangent s c h) c0).trans ?_
    --> ⊢ c * (L + θ * (L - L * L / c) + θ * (L / c) ^ 2 * (s - c)) ≤ s * (min c L + θ * (L - L * L / max c L))
    rw [min_eq_right h, max_eq_left h, e.1]; replace e := e.2; generalize L / c = u at e q
    --> u : ℝ;  e : u * c = L;  q : u ≤ 1
    --> ⊢ c * (L + θ * (L - L * u) + θ * u ^ 2 * (s - c)) ≤ s * (L + θ * (L - L * u))
    linear_combination θ * u * (s - c) * e + mul_le_mul_of_nonneg_left (show θ * (2 * u - 1) ≤ 1 by nlinarith) (mul_nonneg hL.le (sub_nonneg.2 hs))
  rcases ha.eq_or_lt with rfl | p
  --> ha : 0 ≥ 0
  --> ⊢ min (0 + b) L + θ * (L - L * L / max (0 + b) L) ≤ min 0 L + θ * (L - L * L / max 0 L) + …
  · rw [low 0 hL.le, zero_add, zero_add]
  --> p : 0 < a
  exact le_of_mul_le_mul_left (by linear_combination ray a ha (a + b) (by linarith) + ray b hb (a + b) (by linarith)) (show 0 < a + b by linarith)

/-- Piecewise linear supersolutions of three Riccati equations: for the lowest level (`a`), for a radial
state with a node (`b`, `z`), and for nonzero angular momentum (`c`). The potential is lowered by `σ Y(r)`. -/
structure RadCert (Z μ k ε δ σ L : ℝ) (Y : ℝ → ℝ) (n j : ℕ) (x a b z c : ℕ → ℝ) : Prop where
  ramp : Ramp Y L
  sign : 0 ≤ Z ∧ 0 ≤ μ ∧ 0 ≤ k ∧ 0 ≤ δ ∧ 0 ≤ σ ∧ x 0 = 0 ∧ 0 ≤ b n
  cell : ∀ i < n, x i < x (i + 1) ∧ (i + 1 = j ∨ z i = b (i + 1)) ∧
    ric (x i) (x (i + 1)) (a i) (a (i + 1)) 0 0 (2 * (ε + σ * Y (x (i + 1)))) (2 * Z * whi μ k (x i) (x (i + 1))) ≤ 0 ∧
    ric (x i) (x (i + 1)) (b i) (z i) (a i) (a (i + 1)) (2 * δ) 0 ≤ 0 ∧
    ric (x i) (x (i + 1)) (c i) (c (i + 1)) (a i) (a (i + 1)) (2 * δ) (-2 / x (i + 1)) ≤ 0
  tail : ricEnd (x n) (a n) 0 (2 * (ε + σ * L)) (2 * Z * exp (-μ * x n)) ≤ 0 ∧ ricEnd (x n) (b n) (a n) (2 * δ) 0 ≤ 0 ∧
    ricEnd (x n) (c n) (a n) (2 * δ) 0 ≤ 0

lemma ricEnd_le {s y a q c r : ℝ} (h : ricEnd s y a q c ≤ 0) (hr : s ≤ r) :
    r * (q + y * (2 * a + y)) + 2 * y + c ≤ 0 := by
  obtain ⟨h1, h2⟩ := max_le_iff.1 h
  --> h1 : q + y * (2 * a + y) ≤ 0;  h2 : s * (q + y * (2 * a + y)) + 2 * y + c ≤ 0
  nlinarith

variable {Z μ k ε δ σ L : ℝ} {Y : ℝ → ℝ} {n j : ℕ} {x a b z c : ℕ → ℝ}

/-- The repulsion, times `g`, is at least `v - s Y(r)`. -/
lemma RadCert.floor (C : RadCert Z μ k ε δ σ L Y n j x a b z c) {g v s : ℝ} (hg : 0 ≤ g) (hs : 0 ≤ s)
    (cell : ∀ i < n, max ((v - s * Y (x i)) * x i) ((v - s * Y (x i)) * x (i + 1)) ≤ g * wlo μ k (x i) (x (i + 1)))
    (tail : v - s * Y (x n) ≤ 0 ∧ (v - s * Y (x n)) * x n ≤ g * -exp (-μ * x n)) (r : ℝ) (p : 0 < r) :
    v - s * Y r ≤ g * (scr μ k r / r) := by
  obtain ⟨-, hμ, hk, -, -, x0, -⟩ := C.sign
  --> hμ : 0 ≤ μ;  hk : 0 ≤ k;  x0 : x 0 = 0
  rw [← mul_div_assoc, le_div_iff₀ p]
  --> ⊢ (v - s * Y r) * r ≤ g * scr μ k r
  have m : ∀ t ≤ r, (v - s * Y r) * r ≤ (v - s * Y t) * r := fun t h => by gcongr; /-> t : ℝ;  h : t ≤ r  ⊢ Y t ≤ Y r -/ exact C.ramp.mono h
  rcases cover (x := x) (x0 ▸ p.le) n with h | ⟨i, hi, h⟩
  --> h : x n ≤ r
  · exact (m _ h).trans ((mul_le_mul_of_nonpos_left h tail.1).trans (tail.2.trans
      (mul_le_mul_of_nonneg_left (abs_le.1 (scr_abs (k := k) hμ h)).1 hg)))
  --> i : ℕ;  hi : i < n;  h : r ∈ Icc (x i) (x (i + 1))
  · refine (m _ h.1).trans (le_trans ?_ ((cell i hi).trans (mul_le_mul_of_nonneg_left (scr_cell hμ hk h).1 hg)))
    --> ⊢ (v - s * Y (x i)) * r ≤ max ((v - s * Y (x i)) * x i) ((v - s * Y (x i)) * x (i + 1))
    exact le_max_iff.2 ((le_total _ 0).imp (mul_le_mul_of_nonpos_left h.1) (mul_le_mul_of_nonneg_left h.2))

lemma RadCert.radial (C : RadCert Z μ k ε δ σ L Y n j x a b z c) (R1 : ℝ) :
    ∃ R, R1 ≤ R ∧ 0 ≤ R ∧ ∃ g : ℝ → ℝ, Continuous g ∧ (∀ r ≥ R, g r = 0) ∧
    ∀ {m m' A B K e : ℝ → ℝ}, Mom m m' A B K → Continuous e → (∀ r, 2 * (A r - m r ^ 2) ≤ e r) →
    (∀ r ≥ R1, A r = 0) → ∃ t, 0 ≤ ∫ r in (0)..R, (r ^ 2 * K r + e r
      + (-2 * Z * r * scr μ k r - 2 * (ε + δ + σ * Y r) * r ^ 2) * A r + 4 * δ * r ^ 2 * t * g r * m r
      + -2 * δ * r ^ 2 * (t * g r) ^ 2) := by
  obtain ⟨hZ, hμ, hk, hδ, hσ, x0, hb⟩ := C.sign
  --> hZ : 0 ≤ Z;  hμ : 0 ≤ μ;  hk : 0 ≤ k;  hδ : 0 ≤ δ;  hσ : 0 ≤ σ;  x0 : x 0 = 0;  hb : 0 ≤ b n
  have cY := C.ramp.cont
  --> cY : Continuous Y
  have inc := fun i hi => (C.cell i hi).1
  --> inc : ∀ i < n, x i < x (i + 1)
  have pos := grid_nonneg x0 inc
  --> pos : ∀ i ≤ n, 0 ≤ x i
  obtain ⟨α, cα, α1, α2⟩ := interp a n inc
  --> α : ℝ → ℝ;  cα : Continuous α
  --> α1 : ∀ i < n, ∀ r ∈ Icc (x i) (x (i + 1)), r ≤ x n ∧ α r = lin (x i) (x (i + 1)) (a i) (a (i + 1)) r
  --> α2 : ∀ r ≥ x n, α r = a n
  obtain ⟨φ, φ0, dφ⟩ : ∃ φ : ℝ → ℝ, (∀ r, φ r ≠ 0) ∧ ∀ r, HasDerivAt φ (φ r * α r) r :=
    ⟨fun r => exp (∫ t in (0)..r, α t), fun _ => exp_ne_zero _,
      fun r => (cα.integral_hasStrictDerivAt 0 r).hasDerivAt.exp⟩
  have cφ : Continuous φ := continuous_iff_continuousAt.2 fun x => (dφ x).continuousAt
  obtain ⟨R, hR1, hR⟩ : ∃ R, R1 + 1 ≤ R ∧ x n ≤ R := ⟨_, le_max_left _ _, le_max_right _ _⟩
  have R0 := (pos n le_rfl).trans hR
  --> R0 : 0 ≤ R
  refine ⟨R, by linarith, R0, fun r => φ r * min 1 (max 0 (R - r)), by fun_prop,
    fun r hr => by simp [max_eq_left (sub_nonpos.2 hr)], ?_⟩
  --> ⊢ ∀ {m m' A B K e : ℝ → ℝ}, Mom m m' A B K → Continuous e → … → (∀ r ≥ R1, A r = 0) → ∃ t, 0 ≤ ∫ (r : ℝ) in 0..R, … + 4 * δ * r ^ 2 * t * (fun r => φ r * min 1 (max 0 (R - r))) r * m r + -2 * δ * r ^ 2 * (t * (fun r => φ r * min 1 (max 0 (R - r))) r) ^ 2
  rintro m m' A B K e ⟨dm, dA, cm, cm', cA, cB, cK, cs⟩ ce he A0
  --> m m' A B K e : ℝ → ℝ;  dm : ∀ (r : ℝ), HasDerivAt m (m' r) r
  --> dA : ∀ (r : ℝ), HasDerivAt A (2 * B r) r;  cm : Continuous m;  cm' : Continuous m';  cA : Continuous A
  --> cB : Continuous B;  cK : Continuous K
  --> cs : ∀ (r a b : ℝ), (a * m' r + b * m r) ^ 2 ≤ a ^ 2 * K r + 2 * a * b * B r + b ^ 2 * A r
  --> ce : Continuous e;  he : ∀ (r : ℝ), 2 * (A r - m r ^ 2) ≤ e r;  A0 : ∀ r ≥ R1, A r = 0
  have var : ∀ r, 0 ≤ A r - m r ^ 2 := fun r => by simpa using cs r 0 1
  have m0 : ∀ r ≥ R1, m r = 0 := fun r hr => by nlinarith [var r, A0 r hr]
  obtain ⟨t, ht⟩ : ∃ t, m (x j) - t * φ (x j) = 0 := ⟨m (x j) / φ (x j), by simp [φ0]⟩
  have h1 := chain x0 inc a (fun i => a (i + 1)) dA
    (fun r => r ^ 2 * (2 * α r * B r - α r ^ 2 * A r - 2 * (ε + σ * Y r) * A r) - 2 * Z * r * scr μ k r * A r) (by fun_prop)
    (fun r y y' => 0 ≤ r ∧ α r = y ∧ r * (y' + 2 * (ε + σ * Y r) + y ^ 2) + 2 * y + 2 * Z * scr μ k r ≤ 0)
    (by
      --> ⊢ ∀ (r y y' : ℝ), 0 ≤ r ∧ α r = y ∧ r * (y' + 2 * (ε + σ * Y r) + y ^ 2) + 2 * y + 2 * Z * scr μ k r ≤ 0 → (r ^ 2 * y' + 2 * r * y) * A r + r ^ 2 * y * (2 * B r) ≤ r ^ 2 * (2 * α r * B r - α r ^ 2 * A r - 2 * (ε + σ * Y r) * A r) - 2 * Z * r * scr μ k r * A r
      rintro r y y' ⟨hr, rfl, h⟩
      --> r y' : ℝ;  hr : 0 ≤ r;  h : r * (y' + 2 * (ε + σ * Y r) + α r ^ 2) + 2 * α r + 2 * Z * scr μ k r ≤ 0
      --> ⊢ (r ^ 2 * y' + 2 * r * α r) * A r + r ^ 2 * α r * (2 * B r) ≤ …
      linarith [mul_le_mul_of_nonneg_left h (mul_nonneg hr (show 0 ≤ A r by nlinarith [var r]))])
    (fun _ _ => .inl rfl)
    (fun i hi r hr r0 => ⟨r0, (α1 i hi r hr).2, by
      --> i : ℕ;  hi : i < n;  r : ℝ;  hr : r ∈ Icc (x i) (x (i + 1));  r0 : 0 ≤ r
      --> ⊢ r * ((a (i + 1) - a i) / (x (i + 1) - x i) + 2 * (ε + σ * Y r) + lin (x i) (x (i + 1)) (a i) (a (i + 1)) r ^ 2) + 2 * lin (x i) (x (i + 1)) (a i) (a (i + 1)) r + 2 * Z * scr μ k r ≤ 0
      have := ric_le r0 (inc i hi) hr (C.cell i hi).2.2.1
      --> this : r * ((a (i + 1) - a i) / (x (i + 1) - x i) + 2 * (ε + σ * Y (x (i + 1))) + lin (x i) (x (i + 1)) (a i) (a (i + 1)) r * (2 * lin (x i) (x (i + 1)) 0 0 r + lin (x i) (x (i + 1)) (a i) (a (i + 1)) r)) + 2 * lin (x i) (x (i + 1)) (a i) (a (i + 1)) r + 2 * Z * whi μ k (x i) (x (i + 1)) ≤ 0
      rw [show lin (x i) (x (i + 1)) 0 0 r = 0 by simp [lin]] at this
      --> this : r * (… + … * (2 * 0 + …)) + … + 2 * Z * whi μ k (x i) (x (i + 1)) ≤ 0
      linarith [mul_le_mul_of_nonneg_left (scr_cell hμ hk hr).2 hZ, mul_le_mul_of_nonneg_left (C.ramp.mono hr.2) (mul_nonneg r0 hσ)]⟩)
    (fun r hr r0 => ⟨r0, α2 r hr, by
      --> r : ℝ;  hr : r ≥ x n;  r0 : 0 ≤ r
      --> ⊢ r * (0 + 2 * (ε + σ * Y r) + a n ^ 2) + 2 * a n + 2 * Z * scr μ k r ≤ 0
      linarith [ricEnd_le C.tail.1 hr, mul_le_mul_of_nonneg_left (abs_le.1 (scr_abs (k := k) hμ hr)).2 hZ,
        mul_le_mul_of_nonneg_left (C.ramp.le r) (mul_nonneg r0 hσ)]⟩) hR
  --> h1 : R ^ 2 * a n * A R ≤ ∫ (r : ℝ) in 0..R, r ^ 2 * (2 * α r * B r - α r ^ 2 * A r - 2 * (ε + σ * Y r) * A r) - 2 * Z * r * scr μ k r * A r
  have h2 := chain x0 inc b z (fun r => ((dm r).fun_sub ((dφ r).const_mul t)).fun_pow 2)
    (fun r => r ^ 2 * ((m' r - α r * m r) ^ 2 - 2 * δ * (m r - t * φ r) ^ 2)) (by fun_prop)
    (fun r y y' => 0 ≤ r ∧ r * (y' + 2 * δ + y * (2 * α r + y)) + 2 * y ≤ 0)
    (by
      --> ⊢ ∀ (r y y' : ℝ), 0 ≤ r ∧ r * (y' + 2 * δ + y * (2 * α r + y)) + 2 * y ≤ 0 → (r ^ 2 * y' + 2 * r * y) * (m r - t * φ r) ^ 2 + r ^ 2 * y * (↑2 * (m r - t * φ r) ^ (2 - 1) * (m' r - t * (φ r * α r))) ≤ r ^ 2 * ((m' r - α r * m r) ^ 2 - 2 * δ * (m r - t * φ r) ^ 2)
      rintro r y y' ⟨hr, h⟩
      --> r y y' : ℝ;  hr : 0 ≤ r;  h : r * (y' + 2 * δ + y * (2 * α r + y)) + 2 * y ≤ 0
      norm_num
      --> ⊢ … + r ^ 2 * y * (2 * (m r - t * φ r) * (m' r - t * (φ r * α r))) ≤ …
      linear_combination mul_le_mul_of_nonneg_left h (mul_nonneg hr (sq_nonneg (m r - t * φ r)))
        + sq_nonneg (r * (m' r - α r * m r - y * (m r - t * φ r))))
    (fun i hi => (C.cell i hi).2.1.symm.imp_right fun e => by simp [e, ht])
    (fun i hi r hr r0 => ⟨r0, by
      --> i : ℕ;  hi : i < n;  r : ℝ;  hr : r ∈ Icc (x i) (x (i + 1));  r0 : 0 ≤ r
      --> ⊢ r * ((z i - b i) / (x (i + 1) - x i) + 2 * δ + lin (x i) (x (i + 1)) (b i) (z i) r * (2 * α r + lin (x i) (x (i + 1)) (b i) (z i) r)) + 2 * lin (x i) (x (i + 1)) (b i) (z i) r ≤ 0
      rw [(α1 i hi r hr).2]; /-> ⊢ r * (… + lin (x i) (x (i + 1)) (b i) (z i) r * (2 * lin (x i) (x (i + 1)) (a i) (a (i + 1)) r + lin (x i) (x (i + 1)) (b i) (z i) r)) + … ≤ 0 -/ linarith [ric_le r0 (inc i hi) hr (C.cell i hi).2.2.2.1]⟩)
    (fun r hr r0 => ⟨r0, by rw [α2 r hr]; linarith [ricEnd_le C.tail.2.1 hr]⟩) hR
  --> h2 : R ^ 2 * b n * (m R - t * φ R) ^ 2 ≤ ∫ (r : ℝ) in 0..R, r ^ 2 * ((m' r - α r * m r) ^ 2 - 2 * δ * (m r - t * φ r) ^ 2)
  have h3 := chain x0 inc c (fun i => c (i + 1)) (fun r => (dA r).fun_sub ((dm r).fun_pow 2))
    (fun r => r ^ 2 * (K r - 2 * α r * B r + α r ^ 2 * A r - (m' r - α r * m r) ^ 2 - 2 * δ * (A r - m r ^ 2)) + e r)
    (by fun_prop) (fun r y y' => r * (r * (y' + 2 * δ + y * (2 * α r + y)) + 2 * y) ≤ 2)
    (by
      --> ⊢ ∀ (r y y' : ℝ), r * (r * (y' + 2 * δ + y * (2 * α r + y)) + 2 * y) ≤ 2 → (r ^ 2 * y' + 2 * r * y) * (A r - m r ^ 2) + r ^ 2 * y * (2 * B r - ↑2 * m r ^ (2 - 1) * m' r) ≤ r ^ 2 * (K r - 2 * α r * B r + α r ^ 2 * A r - (m' r - α r * m r) ^ 2 - 2 * δ * (A r - m r ^ 2)) + e r
      rintro r y y' h
      --> r y y' : ℝ;  h : r * (r * (y' + 2 * δ + y * (2 * α r + y)) + 2 * y) ≤ 2
      norm_num
      --> ⊢ … + r ^ 2 * y * (2 * B r - 2 * m r * m' r) ≤ …
      linear_combination mul_le_mul_of_nonneg_left h (var r) + he r + cs r r (-r * (α r + y)))
    (fun _ _ => .inl rfl)
    (fun i hi r hr r0 => by
      --> i : ℕ;  hi : i < n;  r : ℝ;  hr : r ∈ Icc (x i) (x (i + 1));  r0 : 0 ≤ r
      --> ⊢ r * (r * ((c (i + 1) - c i) / (x (i + 1) - x i) + 2 * δ + lin (x i) (x (i + 1)) (c i) (c (i + 1)) r * (2 * α r + lin (x i) (x (i + 1)) (c i) (c (i + 1)) r)) + 2 * lin (x i) (x (i + 1)) (c i) (c (i + 1)) r) ≤ 2
      rw [(α1 i hi r hr).2]
      --> ⊢ r * (r * (… + … * (2 * lin (x i) (x (i + 1)) (a i) (a (i + 1)) r + …)) + …) ≤ 2
      linear_combination mul_le_mul_of_nonneg_left (ric_le r0 (inc i hi) hr (C.cell i hi).2.2.2.2) r0
        + 2 * div_le_one_of_le₀ hr.2 (r0.trans hr.2))
    (fun r hr r0 => by
      --> r : ℝ;  hr : r ≥ x n;  r0 : 0 ≤ r  ⊢ r * (r * (0 + 2 * δ + c n * (2 * α r + c n)) + 2 * c n) ≤ 2
      rw [α2 r hr]; linarith [mul_le_mul_of_nonneg_left (ricEnd_le C.tail.2.2 hr) r0]) hR
  --> h3 : R ^ 2 * c n * (A R - m R ^ 2) ≤ ∫ (r : ℝ) in 0..R, r ^ 2 * (K r - 2 * α r * B r + α r ^ 2 * A r - (m' r - α r * m r) ^ 2 - 2 * δ * (A r - m r ^ 2)) + e r
  have h := add_le_add (add_le_add h1 h2) h3
  --> h : R ^ 2 * a n * A R + R ^ 2 * b n * (m R - t * φ R) ^ 2 + R ^ 2 * c n * (A R - m R ^ 2) ≤ ((∫ (r : ℝ) in 0..R, r ^ 2 * (2 * α r * B r - α r ^ 2 * A r - 2 * (ε + σ * Y r) * A r) - 2 * Z * r * scr μ k r * A r) + ∫ (r : ℝ) in 0..R, r ^ 2 * ((m' r - α r * m r) ^ 2 - 2 * δ * (m r - t * φ r) ^ 2)) + ∫ (r : ℝ) in 0..R, r ^ 2 * (K r - 2 * α r * B r + α r ^ 2 * A r - (m' r - α r * m r) ^ 2 - 2 * δ * (A r - m r ^ 2)) + e r
  rw [← iadd, ← iadd, A0 R (by linarith), m0 R (by linarith)] at h
  --> h : R ^ 2 * a n * 0 + R ^ 2 * b n * (0 - t * φ R) ^ 2 + R ^ 2 * c n * (0 - 0 ^ 2) ≤ ∫ (r : ℝ) in 0..R, … + … + (… + e r)
  refine ⟨t, le_trans (by norm_num; positivity) (h.trans (intervalIntegral.integral_mono R0
    (Continuous.intervalIntegrable (by fun_prop) _ _) (Continuous.intervalIntegrable (by fun_prop) _ _)
    fun r => ?_))⟩
  --> r : ℝ
  --> ⊢ r ^ 2 * (2 * α r * B r - α r ^ 2 * A r - 2 * (ε + σ * Y r) * A r) - 2 * Z * r * scr μ k r * A r + r ^ 2 * ((m' r - α r * m r) ^ 2 - 2 * δ * (m r - t * φ r) ^ 2) + (r ^ 2 * (K r - 2 * α r * B r + α r ^ 2 * A r - (m' r - α r * m r) ^ 2 - 2 * δ * (A r - m r ^ 2)) + e r) ≤ …
  dsimp only
  --> ⊢ … ≤ … + 4 * δ * r ^ 2 * t * (φ r * min 1 (max 0 (R - r))) * m r + -2 * δ * r ^ 2 * (t * (φ r * min 1 (max 0 (R - r)))) ^ 2
  rcases le_total R1 r with hr | hr
  --> hr : R1 ≤ r
  · have : min 1 (max 0 (R - r)) ^ 2 ≤ 1 := pow_le_one₀ (by positivity) (min_le_left _ _)
    rw [A0 r hr, m0 r hr]
    --> ⊢ r ^ 2 * (2 * α r * B r - α r ^ 2 * 0 - 2 * (ε + σ * Y r) * 0) - 2 * Z * r * scr μ k r * 0 + r ^ 2 * ((m' r - α r * 0) ^ 2 - 2 * δ * (0 - t * φ r) ^ 2) + (r ^ 2 * (K r - 2 * α r * B r + α r ^ 2 * 0 - (m' r - α r * 0) ^ 2 - 2 * δ * (0 - 0 ^ 2)) + e r) ≤ r ^ 2 * K r + e r + … * 0 + … * 0 + …
    linear_combination mul_le_mul_of_nonneg_left this (show 0 ≤ 2 * δ * (r * t * φ r) ^ 2 by positivity)
  --> hr : r ≤ R1
  · rw [min_eq_left (le_max_of_le_right (by linarith))]
    --> ⊢ … ≤ … + 4 * δ * r ^ 2 * t * (φ r * 1) * m r + -2 * δ * r ^ 2 * (t * (φ r * 1)) ^ 2
    exact le_of_eq (by ring)

def grad2 (f : Space → ℝ) (x : Space) : ℝ := ∑ k, fderiv ℝ f x (ev k) ^ 2

/-- The derivative of `f` along the radius, and the square of its gradient along the sphere. -/
lemma split {f : Space → ℝ} (hf : ContDiff ℝ 1 f) : ∃ F' E : ℝ → ℝ × ℝ → ℝ,
    Continuous ↿F' ∧ Continuous ↿E ∧
    (∀ r w, HasDerivAt (fun r => f (r • dir w)) (F' r w) r) ∧
    (∀ r w, r ^ 2 * grad2 f (r • dir w) = r ^ 2 * F' r w ^ 2 + E r w) ∧
    ∀ r : ℝ, 2 * (sph.av (fun w => f (r • dir w) ^ 2) - sph.av (fun w => f (r • dir w)) ^ 2) ≤ sph.av (E r) := by
  have c0 := hf.continuous
  --> c0 : Continuous f
  have c1 := hf.continuous_fderiv one_ne_zero
  --> c1 : Continuous (fderiv ℝ f)
  have d := fun x => (hf.differentiable one_ne_zero x).hasFDerivAt
  --> d : ∀ (x : Space), HasFDerivAt f (fderiv ℝ f x) x
  have dv : ∀ {a b c : ℝ → ℝ} {a' b' c' t : ℝ} (r : ℝ), HasDerivAt a a' t → HasDerivAt b b' t → HasDerivAt c c' t →
      HasDerivAt (fun t => f (r • vec (a t) (b t) (c t)))
        (r * fderiv ℝ f (r • vec (a t) (b t) (c t)) (vec a' b' c')) t := fun r ha hb hc =>
    ((d _).comp_hasDerivAt _ ((((ha.smul_const (ev 0)).fun_add (hb.smul_const (ev 1))).fun_add
      (hc.smul_const (ev 2))).fun_const_smul r)).congr_deriv (map_smul _ _ _)
  unfold grad2
  --> ⊢ ∃ F' E, Continuous ↿F' ∧ Continuous ↿E ∧ … ∧ (∀ (r : ℝ) (w : ℝ × ℝ), r ^ 2 * ∑ k, (fderiv ℝ f (r • dir w)) (ev k) ^ 2 = r ^ 2 * F' r w ^ 2 + E r w) ∧ …
  generalize fderiv ℝ f = D at c1 d dv
  --> D : Space → Space →L[ℝ] ℝ;  c1 : Continuous D;  d : ∀ (x : Space), HasFDerivAt f (D x) x
  --> dv : ∀ {a b c : ℝ → ℝ} {a' b' c' t : ℝ} (r : ℝ), HasDerivAt a a' t → HasDerivAt b b' t → HasDerivAt c c' t → HasDerivAt … (r * (D (r • vec (a t) (b t) (c t))) (vec a' b' c')) t
  --> ⊢ ∃ F' E, Continuous ↿F' ∧ Continuous ↿E ∧ … ∧ (∀ (r : ℝ) (w : ℝ × ℝ), r ^ 2 * ∑ k, (D (r • dir w)) (ev k) ^ 2 = r ^ 2 * F' r w ^ 2 + E r w) ∧ …
  refine ⟨fun r w => D (r • dir w) (dir w), fun r w =>
    (r * D (r • dir w) (vec (-sin w.1) (cos w.1 * cos w.2) (cos w.1 * sin w.2))) ^ 2 +
    (r * D (r • dir w) (vec 0 (-sin w.2) (cos w.2))) ^ 2, by fun_prop, by unfold vec; /-> ⊢ Continuous ↿fun r w => (r * (D (r • dir w)) (-sin w.1 • ev 0 + (cos w.1 * cos w.2) • ev 1 + (cos w.1 * sin w.2) • ev 2)) ^ 2 + (r * (D (r • dir w)) (0 • ev 0 + -sin w.2 • ev 1 + cos w.2 • ev 2)) ^ 2 -/ fun_prop,
    fun r w => ((d _).comp_hasDerivAt r ((hasDerivAt_id' r).smul_const (dir w))).congr_deriv (by simp),
    fun r w => ?_, fun r => ?_⟩
  --> r : ℝ;  w : ℝ × ℝ
  --> ⊢ … = r ^ 2 * (fun r w => (D (r • dir w)) (dir w)) r w ^ 2 + (fun r w => (r * (D (r • dir w)) (vec (-sin w.1) (cos w.1 * cos w.2) (cos w.1 * sin w.2))) ^ 2 + (r * (D (r • dir w)) (vec 0 (-sin w.2) (cos w.2))) ^ 2) r w
  · dsimp only
    --> ⊢ … = r ^ 2 * (D (r • dir w)) (dir w) ^ 2 + (… + …)
    generalize D (r • dir w) = L
    --> L : Space →L[ℝ] ℝ
    --> ⊢ r ^ 2 * ∑ k, L (ev k) ^ 2 = r ^ 2 * L (dir w) ^ 2 + ((r * L …) ^ 2 + (r * L (vec 0 (-sin w.2) (cos w.2))) ^ 2)
    simp only [Fin.sum_univ_three, dir, vec, map_add, map_smul, smul_eq_mul]
    --> ⊢ r ^ 2 * (L (ev 0) ^ 2 + L (ev 1) ^ 2 + L (ev 2) ^ 2) = r ^ 2 * (cos w.1 * L (ev 0) + sin w.1 * cos w.2 * L (ev 1) + sin w.1 * sin w.2 * L (ev 2)) ^ 2 + ((r * (-sin w.1 * L (ev 0) + cos w.1 * cos w.2 * L (ev 1) + cos w.1 * sin w.2 * L (ev 2))) ^ 2 + (r * (0 * L (ev 0) + -sin w.2 * L (ev 1) + cos w.2 * L (ev 2))) ^ 2)
    linear_combination -r ^ 2 * (L (ev 0) ^ 2 + (cos w.2 * L (ev 1) + sin w.2 * L (ev 2)) ^ 2) * sin_sq_add_cos_sq w.1
      - r ^ 2 * (L (ev 1) ^ 2 + L (ev 2) ^ 2) * sin_sq_add_cos_sq w.2
  --> r : ℝ
  --> ⊢ … ≤ sph.av ((fun r w => (r * (D (r • dir w)) (vec (-sin w.1) (cos w.1 * cos w.2) (cos w.1 * sin w.2))) ^ 2 + (r * (D (r • dir w)) (vec 0 (-sin w.2) (cos w.2))) ^ 2) r)
  · refine sphere_gap (by fun_prop) (by unfold vec; fun_prop) (by unfold vec; /-> ⊢ Continuous fun w => r * (D (r • dir w)) (0 • ev 0 + -sin w.2 • ev 1 + cos w.2 • ev 2) -/ fun_prop)
      (fun t p => dv r (hasDerivAt_cos t) ((hasDerivAt_sin t).mul_const (cos p)) ((hasDerivAt_sin t).mul_const (sin p)))
      (fun t p => (dv r (hasDerivAt_const p (cos t)) ((hasDerivAt_cos p).const_mul (sin t))
        ((hasDerivAt_sin p).const_mul (sin t))).congr_deriv ?_) (by simp [dir])
    --> t p : ℝ
    --> ⊢ r * (D (r • vec (cos t) (sin t * cos p) (sin t * sin p))) (vec 0 (sin t * -sin p) (sin t * cos p)) = sin t * (r * (D (r • dir (t, p))) (vec 0 (-sin (t, p).2) (cos (t, p).2)))
    simp only [dir, vec, map_add, map_smul, smul_eq_mul]; ring

lemma vanish {f : Space → ℝ} {R : ℝ} (h : ∀ x, R < ‖x‖ → f x = 0) {x : Space} (hx : R < ‖x‖) : grad2 f x = 0 := by
  have : f =ᶠ[nhds x] fun _ => 0 := ((isOpen_lt continuous_const continuous_norm).eventually_mem hx).mono h
  --> this : f =ᶠ[nhds x] fun x => 0
  simp [grad2, this.fderiv_eq]

lemma hardy {f : Space → ℝ} (hf : ContDiff ℝ 1 f) {R : ℝ} (hR : 0 ≤ R) (h : ∀ x, R < ‖x‖ → f x = 0) (γ β : ℝ) :
    Integrable (fun x => (γ * (1 - γ) / ‖x‖ ^ 2 + 2 * β * (1 - γ) / ‖x‖ - β ^ 2) * f x ^ 2) ∧
    ∫ x, (γ * (1 - γ) / ‖x‖ ^ 2 + 2 * β * (1 - γ) / ‖x‖ - β ^ 2) * f x ^ 2 ≤ ∫ x, grad2 f x := by
  obtain ⟨F', E, cF, cE, dF, sp, gap⟩ := split hf
  --> F' E : ℝ → ℝ × ℝ → ℝ;  cF : Continuous ↿F';  cE : Continuous ↿E
  --> dF : ∀ (r : ℝ) (w : ℝ × ℝ), HasDerivAt (fun r => f (r • dir w)) (F' r w) r
  --> sp : ∀ (r : ℝ) (w : ℝ × ℝ), r ^ 2 * grad2 f (r • dir w) = r ^ 2 * F' r w ^ 2 + E r w
  --> gap : ∀ (r : ℝ), 2 * ((sph.av fun w => f (r • dir w) ^ 2) - (sph.av fun w => f (r • dir w)) ^ 2) ≤ sph.av (E r)
  have c0 := hf.continuous
  --> c0 : Continuous f
  have c1 : Continuous (grad2 f) := continuous_finsetSum _ fun k _ =>
    ((hf.continuous_fderiv one_ne_zero).clm_apply continuous_const).pow 2
  have i1 : Integrable (grad2 f) := c1.integrable_of_hasCompactSupport
    (.intro (isCompact_closedBall 0 R) fun x hx => vanish h (by simpa using hx))
  obtain ⟨i2, e⟩ := sph_int (R := R + 1)
    (h := fun x => grad2 f x - (γ * (1 - γ) / ‖x‖ ^ 2 + 2 * β * (1 - γ) / ‖x‖ - β ^ 2) * f x ^ 2)
    (H := fun r w => r ^ 2 * F' r w ^ 2 + E r w + ((γ + β * r) ^ 2 - γ - 2 * β * r) * f (r • dir w) ^ 2)
    (by fun_prop) (by fun_prop) (fun r hr w => by
      --> r : ℝ;  hr : r > 0;  w : ℝ × ℝ
      --> ⊢ r ^ 2 * (grad2 f (r • dir w) - (γ * (1 - γ) / ‖r • dir w‖ ^ 2 + 2 * β * (1 - γ) / ‖r • dir w‖ - β ^ 2) * f (r • dir w) ^ 2) = r ^ 2 * F' r w ^ 2 + E r w + ((γ + β * r) ^ 2 - γ - 2 * β * r) * f (r • dir w) ^ 2
      rw [mul_sub, sp, norm_smul, norm_dir, norm_of_nonneg hr.le]; field_simp; ring) (by linarith)
    (fun x hx => by simp [h x (by linarith), vanish h (x := x) (by linarith)])
  --> i2 : Integrable (fun x => grad2 f x - (γ * (1 - γ) / ‖x‖ ^ 2 + 2 * β * (1 - γ) / ‖x‖ - β ^ 2) * f x ^ 2) volume
  --> e : ∫ (x : Space), grad2 f x - (γ * (1 - γ) / ‖x‖ ^ 2 + 2 * β * (1 - γ) / ‖x‖ - β ^ 2) * f x ^ 2 = 4 * π * ∫ (r : ℝ) in 0..R + 1, sph.av fun w => r ^ 2 * F' r w ^ 2 + E r w + ((γ + β * r) ^ 2 - γ - 2 * β * r) * f (r • dir w) ^ 2
  have i3 := i1.sub i2
  --> i3 : Integrable (grad2 f - fun x => grad2 f x - (γ * (1 - γ) / ‖x‖ ^ 2 + 2 * β * (1 - γ) / ‖x‖ - β ^ 2) * f x ^ 2) volume
  simp only [Pi.sub_def, sub_sub_cancel] at i3
  --> i3 : Integrable (fun i => (γ * (1 - γ) / ‖i‖ ^ 2 + 2 * β * (1 - γ) / ‖i‖ - β ^ 2) * f i ^ 2) volume
  refine ⟨i3, ?_⟩
  --> ⊢ ∫ (x : Space), (γ * (1 - γ) / ‖x‖ ^ 2 + 2 * β * (1 - γ) / ‖x‖ - β ^ 2) * f x ^ 2 ≤ ∫ (x : Space), grad2 f x
  rw [← sub_nonneg, ← integral_sub i1 i3, e]
  --> ⊢ 0 ≤ 4 * π * ∫ (r : ℝ) in 0..R + 1, sph.av fun w => r ^ 2 * F' r w ^ 2 + E r w + ((γ + β * r) ^ 2 - γ - 2 * β * r) * f (r • dir w) ^ 2
  have M := sph.mom (F := fun r w => f (r • dir w)) (by fun_prop) cF dF
  --> M : Mom (fun r => sph.av fun w => f (r • dir w)) (fun r => sph.av (F' r)) (fun r => sph.av fun x => f (r • dir x) ^ 2) (fun r => sph.av fun x => f (r • dir x) * F' r x) fun r => sph.av fun x => F' r x ^ 2
  refine mul_nonneg (by positivity) (le_trans (le_of_eq ?_) (ftc_le (by linarith)
    (fun r => ((hasDerivAt_id' r).fun_neg.fun_mul (((hasDerivAt_id' r).const_mul β).const_add γ)).fun_mul (M.dA r))
    (sph.cont (by fun_prop)) fun r _ => ?_))
  --> ⊢ 0 = (-(R + 1) * (γ + β * (R + 1)) * sph.av fun x => f ((R + 1) • dir x) ^ 2) - -0 * (γ + β * 0) * sph.av fun x => f (0 • dir x) ^ 2
  · have : ∀ w, f ((R + 1) • dir w) = 0 := fun w => h _ (by
      --> w : ℝ × ℝ  ⊢ R < ‖(R + 1) • dir w‖
      rw [norm_smul, norm_dir, norm_of_nonneg] <;> linarith)
    simp [this]
  --> r : ℝ;  x✝ : r ∈ Ioo 0 (R + 1)
  --> ⊢ ((-1 * (γ + β * r) + -r * (β * 1)) * sph.av fun x => f (r • dir x) ^ 2) + -r * (γ + β * r) * (2 * sph.av fun x => f (r • dir x) * F' r x) ≤ …
  · rw [sph.add, sph.add, sph.mul, sph.mul]
    --> ⊢ … ≤ (r ^ 2 * sph.av fun w => F' r w ^ 2) + sph.av (E r) + ((γ + β * r) ^ 2 - γ - 2 * β * r) * sph.av fun w => f (r • dir w) ^ 2
    linear_combination gap r + 2 * M.cs r 0 1 + (sq_nonneg _).trans (M.cs r r (γ + β * r))

/-- `h ≥ ε`, and `h ≥ ε + δ` on the complement of one function. -/
def OneGap (Z μ k ε δ σ : ℝ) (Y : ℝ → ℝ) : Prop := ∀ R : ℝ, ∃ g : Space → ℝ, Continuous g ∧ HasCompactSupport g ∧
  ∀ f : Space → ℝ, ContDiff ℝ 1 f → (∀ x, R < ‖x‖ → f x = 0) →
  ∃ t, 0 ≤ ∫ x, (grad2 f x / 2 - Z * (scr μ k ‖x‖ / ‖x‖ * f x ^ 2) - (ε + σ * Y ‖x‖) * f x ^ 2 - δ * (f x - t * g x) ^ 2)

lemma RadCert.gap (C : RadCert Z μ k ε δ σ L Y n j x a b z c) : OneGap Z μ k ε δ σ Y := by
  intro R1
  --> R1 : ℝ
  --> ⊢ ∃ g, Continuous g ∧ HasCompactSupport g ∧ ∀ (f : Space → ℝ), ContDiff ℝ 1 f → (∀ (x : Space), R1 < ‖x‖ → f x = 0) → ∃ t, 0 ≤ ∫ (x : Space), grad2 f x / 2 - Z * (scr μ k ‖x‖ / ‖x‖ * f x ^ 2) - (ε + σ * Y ‖x‖) * f x ^ 2 - δ * (f x - t * g x) ^ 2
  have cY := C.ramp.cont
  --> cY : Continuous Y
  obtain ⟨R, hR, R0, g, cg, g0, H⟩ := C.radial (R1 + 1)
  --> R : ℝ;  hR : R1 + 1 ≤ R;  R0 : 0 ≤ R;  g : ℝ → ℝ;  cg : Continuous g;  g0 : ∀ r ≥ R, g r = 0
  --> H : ∀ {m m' A B K e : ℝ → ℝ}, Mom m m' A B K → Continuous e → (∀ (r : ℝ), 2 * (A r - m r ^ 2) ≤ e r) → (∀ r ≥ R1 + 1, A r = 0) → ∃ t, 0 ≤ ∫ (r : ℝ) in 0..R, r ^ 2 * K r + e r + (-2 * Z * r * scr μ k r - 2 * (ε + δ + σ * Y r) * r ^ 2) * A r + 4 * δ * r ^ 2 * t * g r * m r + -2 * δ * r ^ 2 * (t * g r) ^ 2
  refine ⟨fun x => g ‖x‖, by fun_prop, .intro (isCompact_closedBall 0 R) fun x hx =>
    g0 _ (le_of_lt (by simpa using hx)), fun f hf h => ?_⟩
  --> f : Space → ℝ;  hf : ContDiff ℝ 1 f;  h : ∀ (x : Space), R1 < ‖x‖ → f x = 0
  --> ⊢ ∃ t, 0 ≤ ∫ (x : Space), … - δ * (f x - t * (fun x => g ‖x‖) x) ^ 2
  obtain ⟨F', E, cF, cE, dF, sp, gap⟩ := split hf
  --> F' E : ℝ → ℝ × ℝ → ℝ;  cF : Continuous ↿F';  cE : Continuous ↿E
  --> dF : ∀ (r : ℝ) (w : ℝ × ℝ), HasDerivAt (fun r => f (r • dir w)) (F' r w) r
  --> sp : ∀ (r : ℝ) (w : ℝ × ℝ), r ^ 2 * grad2 f (r • dir w) = r ^ 2 * F' r w ^ 2 + E r w
  --> gap : ∀ (r : ℝ), 2 * ((sph.av fun w => f (r • dir w) ^ 2) - (sph.av fun w => f (r • dir w)) ^ 2) ≤ sph.av (E r)
  have c0 := hf.continuous
  --> c0 : Continuous f
  have c1 : Continuous (grad2 f) := continuous_finsetSum _ fun k _ =>
    ((hf.continuous_fderiv one_ne_zero).clm_apply continuous_const).pow 2
  obtain ⟨t, ht⟩ := H (sph.mom (F := fun r w => f (r • dir w)) (by fun_prop) cF dF) (sph.cont cE) gap
    fun r hr => by
      --> r : ℝ;  hr : r ≥ R1 + 1  ⊢ (sph.av fun x => f (r • dir x) ^ 2) = 0
      have : ∀ w, f (r • dir w) = 0 := fun w => h _ (by
        --> w : ℝ × ℝ  ⊢ R1 < ‖r • dir w‖
        rw [norm_smul, norm_dir]; /-> ⊢ R1 < ‖r‖ * 1 -/ linarith [le_norm_self r])
      simp [this]
  --> t : ℝ
  --> ht : 0 ≤ ∫ (r : ℝ) in 0..R, (((r ^ 2 * sph.av fun x => F' r x ^ 2) + sph.av (E r) + (-2 * Z * r * scr μ k r - 2 * (ε + δ + σ * Y r) * r ^ 2) * sph.av fun x => f (r • dir x) ^ 2) + 4 * δ * r ^ 2 * t * g r * sph.av fun w => f (r • dir w)) + -2 * δ * r ^ 2 * (t * g r) ^ 2
  use t
  --> ⊢ 0 ≤ ∫ (x : Space), grad2 f x / 2 - Z * (scr μ k ‖x‖ / ‖x‖ * f x ^ 2) - (ε + σ * Y ‖x‖) * f x ^ 2 - δ * (f x - t * (fun x => g ‖x‖) x) ^ 2
  rw [(sph_int (R := R) (H := fun r w => 2⁻¹ * (r ^ 2 * F' r w ^ 2 + E r w
      + (-2 * Z * r * scr μ k r - 2 * (ε + δ + σ * Y r) * r ^ 2) * f (r • dir w) ^ 2
      + 4 * δ * r ^ 2 * t * g r * f (r • dir w) + -2 * δ * r ^ 2 * (t * g r) ^ 2))
    (by fun_prop) (by fun_prop) (fun r hr w => by
      --> r : ℝ;  hr : r > 0;  w : ℝ × ℝ
      --> ⊢ r ^ 2 * (grad2 f (r • dir w) / 2 - Z * (scr μ k ‖r • dir w‖ / ‖r • dir w‖ * f (r • dir w) ^ 2) - (ε + σ * Y ‖r • dir w‖) * f (r • dir w) ^ 2 - δ * (f (r • dir w) - t * (fun x => g ‖x‖) (r • dir w)) ^ 2) = 2⁻¹ * (r ^ 2 * F' r w ^ 2 + E r w + (-2 * Z * r * scr μ k r - 2 * (ε + δ + σ * Y r) * r ^ 2) * f (r • dir w) ^ 2 + 4 * δ * r ^ 2 * t * g r * f (r • dir w) + -2 * δ * r ^ 2 * (t * g r) ^ 2)
      simp only [← sp, norm_smul, norm_dir, norm_of_nonneg hr.le, mul_one]; field_simp; ring) R0
    (fun x hx => by simp [h x (by linarith), vanish h (x := x) (by linarith), g0 _ hx])).2]
  --> ⊢ 0 ≤ 4 * π * ∫ (r : ℝ) in 0..R, sph.av fun w => 2⁻¹ * (r ^ 2 * F' r w ^ 2 + E r w + (-2 * Z * r * scr μ k r - 2 * (ε + δ + σ * Y r) * r ^ 2) * f (r • dir w) ^ 2 + 4 * δ * r ^ 2 * t * g r * f (r • dir w) + -2 * δ * r ^ 2 * (t * g r) ^ 2)
  simp only [sph.mul, intervalIntegral.integral_const_mul]
  --> ⊢ 0 ≤ 4 * π * (2⁻¹ * ∫ (x : ℝ) in 0..R, sph.av fun x_1 => x ^ 2 * F' x x_1 ^ 2 + E x x_1 + (-2 * Z * x * scr μ k x - 2 * (ε + δ + σ * Y x) * x ^ 2) * f (x • dir x_1) ^ 2 + 4 * δ * x ^ 2 * t * g x * f (x • dir x_1) + -2 * δ * x ^ 2 * (t * g x) ^ 2)
  refine mul_nonneg (by positivity) (mul_nonneg (by positivity) (ht.trans_eq ?_))
  --> ⊢ ∫ (r : ℝ) in 0..R, (((r ^ 2 * sph.av fun x => F' r x ^ 2) + sph.av (E r) + (-2 * Z * r * scr μ k r - 2 * (ε + δ + σ * Y r) * r ^ 2) * sph.av fun x => f (r • dir x) ^ 2) + 4 * δ * r ^ 2 * t * g r * sph.av fun w => f (r • dir w)) + -2 * δ * r ^ 2 * (t * g r) ^ 2 = …
  congr 1; ext r
  --> r : ℝ
  --> ⊢ … = sph.av fun x => r ^ 2 * F' r x ^ 2 + E r x + (-2 * Z * r * scr μ k r - 2 * (ε + δ + σ * Y r) * r ^ 2) * f (r • dir x) ^ 2 + 4 * δ * r ^ 2 * t * g r * f (r • dir x) + -2 * δ * r ^ 2 * (t * g r) ^ 2
  rw [sph.add, sph.add, sph.add, sph.add, sph.const]
  --> ⊢ … = (((sph.av fun x => r ^ 2 * F' r x ^ 2) + sph.av (E r) + sph.av fun x => …) + sph.av fun x => …) + -2 * δ * r ^ 2 * (t * g r) ^ 2
  simp only [sph.mul]

end He
end

/-! ## Two electrons: a gap on the complement of one function, and Hardy's inequality -/
noncomputable section
namespace He
open MeasureTheory Set Real

abbrev Cfg := Fin 2 → Space
def pd (p : Fin 2 × Fin 3) (f : Cfg → ℝ) (x : Cfg) : ℝ := fderiv ℝ f x (Pi.single p.1 (ev p.2))
def Gam (f g : Cfg → ℝ) (x : Cfg) : ℝ := ∑ p, pd p f x * pd p g x
def kin (i : Fin 2) (f : Cfg → ℝ) (x : Cfg) : ℝ := ∑ k, pd (i, k) f x ^ 2

structure Test (f : Cfg → ℝ) : Prop where
  sm : ContDiff ℝ (⊤ : ℕ∞) f
  cs : HasCompactSupport f

lemma Test.cont {f} (h : Test f) : Continuous f := h.sm.continuous
lemma Test.diff {f} (h : Test f) : Differentiable ℝ f := h.sm.differentiable (by simp)
lemma Test.pd {f} (h : Test f) (p) : Test (pd p f) :=
  ⟨(h.sm.fderiv_right (by simp)).clm_apply contDiff_const, h.cs.fderiv_apply ℝ _⟩
lemma Test.int {f g} (h : Test f) (hg : Continuous g) : Integrable fun x => f x * g x :=
  (h.cont.mul hg).integrable_of_hasCompactSupport h.cs.mul_right
lemma Test.sq {f} (h : Test f) : Integrable fun x => f x ^ 2 := by simpa only [pow_two] using h.int h.cont
lemma Test.kin {f} (h : Test f) (i) : Integrable (kin i f) := integrable_finsetSum _ fun _ _ => (h.pd _).sq
lemma Test.gam {f g} (h : Test f) (hg : Test g) : Integrable (Gam f g) :=
  integrable_finsetSum _ fun p _ => (h.pd p).int (hg.pd p).cont
lemma Test.sub {f g} (h : Test f) (hg : Test g) (c : ℝ) : Test fun x => f x - c * g x :=
  ⟨h.sm.sub (contDiff_const.mul hg.sm), h.cs.sub (hg.cs.mul_left (f := fun _ => c))⟩
lemma Test.ball {f} (h : Test f) : ∃ R, 0 ≤ R ∧ ∀ x, R < ‖x‖ → f x = 0 := by
  obtain ⟨R, a, b⟩ := h.cs.exists_pos_le_norm
  --> R : ℝ;  a : 0 < R;  b : ∀ (x : Cfg), R ≤ ‖x‖ → f x = 0
  exact ⟨R, a.le, fun x hx => b x hx.le⟩

def ins (i : Fin 2) (x y : Space) : Cfg := Function.update (fun _ => y) i x
@[simp] lemma ins_same (i x y) : ins i x y i = x := by simp [ins]
@[simp] lemma ins_other (i : Fin 2) (x y) : ins i x y i.rev = y := by fin_cases i <;> rfl
lemma ins_cont (i) : Continuous fun p : Space × Space => ins i p.2 p.1 := by unfold ins; /-> ⊢ Continuous fun p => Function.update (fun x => p.1) i p.2 -/ fun_prop
lemma ins_norm (i x y) : ‖x‖ ≤ ‖ins i x y‖ ∧ ‖y‖ ≤ ‖ins i x y‖ :=
  ⟨by simpa using norm_le_pi_norm (ins i x y) i, by simpa using norm_le_pi_norm (ins i x y) i.rev⟩

lemma ins_mp (i) : MeasurePreserving (fun p : Space × Space => ins i p.2 p.1) (volume.prod volume) := by
  have := (volume_preserving_finTwoArrow Space).symm
  --> this : MeasurePreserving (⇑MeasurableEquiv.finTwoArrow.symm) volume volume
  fin_cases i
  --> ⊢ MeasurePreserving (fun p => ins ((fun i => i) ⟨0, ⋯⟩) p.2 p.1) (volume.prod volume) volume
  · convert! this.comp Measure.measurePreserving_swap using 1
    --> ⊢ (fun p => ins ((fun i => i) ⟨0, ⋯⟩) p.2 p.1) = ⇑MeasurableEquiv.finTwoArrow.symm ∘ Prod.swap
    funext p j; /-> p : Space × Space;  j : Fin 2  ⊢ ins ((fun i => i) ⟨0, ⋯⟩) p.2 p.1 j = (⇑MeasurableEquiv.finTwoArrow.symm ∘ Prod.swap) p j -/ fin_cases j <;> rfl
  --> ⊢ MeasurePreserving (fun p => ins ((fun i => i) ⟨1, ⋯⟩) p.2 p.1) (volume.prod volume) volume
  · convert! this using 1
    --> ⊢ (fun p => ins ((fun i => i) ⟨1, ⋯⟩) p.2 p.1) = ⇑MeasurableEquiv.finTwoArrow.symm
    funext p j; /-> p : Space × Space;  j : Fin 2  ⊢ ins ((fun i => i) ⟨1, ⋯⟩) p.2 p.1 j = MeasurableEquiv.finTwoArrow.symm p j -/ fin_cases j <;> rfl

lemma slices (i) {F : Cfg → ℝ} (h : Integrable F) : ∫ x, F x = ∫ y, ∫ x, F (ins i x y) := by
  have := integral_map (f := F) (ins_mp i).aemeasurable ((ins_mp i).map_eq.symm ▸ h.1)
  --> this : ∫ (y : Cfg), F y ∂Measure.map (fun p => ins i p.2 p.1) (volume.prod volume) = ∫ (x : Space × Space), F (ins i x.2 x.1) ∂volume.prod volume
  rw [(ins_mp i).map_eq] at this
  --> this : ∫ (y : Cfg), F y ∂volume = ∫ (x : Space × Space), F (ins i x.2 x.1) ∂volume.prod volume
  exact this.trans (integral_prod _ ((ins_mp i).integrable_comp_of_integrable h))

lemma Test.slice {f} (h : Test f) (i y) : ContDiff ℝ 1 (fun x => f (ins i x y)) ∧
    ∀ x, grad2 (fun x => f (ins i x y)) x = He.kin i f (ins i x y) := by
  refine ⟨(h.sm.of_le (by simp)).comp (contDiff_update 1 (fun _ : Fin 2 => y) i), fun x => Finset.sum_congr rfl fun k _ => ?_⟩
  --> x : Space;  k : Fin 3;  x✝ : k ∈ Finset.univ
  --> ⊢ (fderiv ℝ (fun x => f (ins i x y)) x) (ev k) ^ 2 = He.pd (i, k) f (ins i x y) ^ 2
  have : HasFDerivAt (fun x => f (ins i x y)) _ x :=
    (h.diff (ins i x y)).hasFDerivAt.comp x (hasFDerivAt_update (𝕜 := ℝ) (i := i) (fun _ : Fin 2 => y) x)
  --> this : HasFDerivAt (fun x => f (ins i x y)) (fderiv ℝ f (ins i x y) ∘SL ContinuousLinearMap.pi (Pi.single i (ContinuousLinearMap.id ℝ Space))) x
  rw [this.fderiv, He.pd, ContinuousLinearMap.comp_apply]
  --> ⊢ (fderiv ℝ f (ins i x y)) ((ContinuousLinearMap.pi (Pi.single i (ContinuousLinearMap.id ℝ Space))) (ev k)) ^ 2 = (fderiv ℝ f (ins i x y)) (Pi.single (i, k).1 (ev (i, k).2)) ^ 2
  congr 2; funext j
  --> j : Fin 2  ⊢ … (ev k) j = Pi.single (i, k).1 (ev (i, k).2) j
  by_cases e : j = i
  --> e : j = i
  · subst e; /-> this : HasFDerivAt (fun x => f (ins j x y)) (fderiv ℝ f (ins j x y) ∘SL ContinuousLinearMap.pi (Pi.single j (ContinuousLinearMap.id ℝ Space))) x  ⊢ (ContinuousLinearMap.pi (Pi.single j (ContinuousLinearMap.id ℝ Space))) (ev k) j = Pi.single (j, k).1 (ev (j, k).2) j -/ simp
  --> e : ¬j = i
  · simp [e]

def hw (γ β r : ℝ) : ℝ := γ * (1 - γ) / r ^ 2 + 2 * β * (1 - γ) / r - β ^ 2

lemma Test.hardy_slice {f} (h : Test f) (i y) (c : Space) (γ β) :
    Integrable (fun x => hw γ β ‖x - c‖ * f (ins i x y) ^ 2) ∧
    ∫ x, hw γ β ‖x - c‖ * f (ins i x y) ^ 2 ≤ ∫ x, He.kin i f (ins i x y) := by
  obtain ⟨R, R0, hR⟩ := h.ball
  --> R : ℝ;  R0 : 0 ≤ R;  hR : ∀ (x : Cfg), R < ‖x‖ → f x = 0
  obtain ⟨s1, s2⟩ := h.slice i y
  --> s1 : ContDiff ℝ 1 fun x => f (ins i x y)
  --> s2 : ∀ (x : Space), grad2 (fun x => f (ins i x y)) x = He.kin i f (ins i x y)
  obtain ⟨a, b⟩ := hardy (f := fun x => f (ins i (x + c) y)) (s1.comp (by fun_prop)) (R := R + ‖c‖) (by positivity)
    (fun x hx => hR _ (by linarith [(ins_norm i (x + c) y).1, norm_le_add_norm_add x c])) γ β
  --> a : Integrable (fun x => (γ * (1 - γ) / ‖x‖ ^ 2 + 2 * β * (1 - γ) / ‖x‖ - β ^ 2) * f (ins i (x + c) y) ^ 2) volume
  --> b : ∫ (x : Space), (γ * (1 - γ) / ‖x‖ ^ 2 + 2 * β * (1 - γ) / ‖x‖ - β ^ 2) * f (ins i (x + c) y) ^ 2 ≤ ∫ (x : Space), grad2 (fun x => f (ins i (x + c) y)) x
  refine ⟨by simpa only [sub_add_cancel, hw] using a.comp_sub_right c, ?_⟩
  --> ⊢ ∫ (x : Space), hw γ β ‖x - c‖ * f (ins i x y) ^ 2 ≤ ∫ (x : Space), He.kin i f (ins i x y)
  rw [← integral_add_right_eq_self _ c, ← integral_add_right_eq_self (fun x => He.kin i f (ins i x y)) c]
  --> ⊢ ∫ (x : Space), hw γ β ‖x + c - c‖ * f (ins i (x + c) y) ^ 2 ∂volume ≤ ∫ (x : Space), He.kin i f (ins i (x + c) y) ∂volume
  simpa only [add_sub_cancel_right, ← s2, grad2, hw, fderiv_comp_add_right (f := fun x => f (ins i x y))] using b

/-- `V` is integrable against the squares of test functions. -/
def Loc (V : Cfg → ℝ) : Prop := ∀ f, Test f → Integrable fun x => V x * f x ^ 2

lemma Loc.const (c : ℝ) : Loc fun _ => c := fun _ h => h.sq.const_mul c
lemma Loc.add {V W} (a : Loc V) (b : Loc W) : Loc fun x => V x + W x := fun f h => by
  --> ⊢ Integrable (fun x => (fun x => V x + W x) x * f x ^ 2) volume
  simp only [add_mul]; /-> ⊢ Integrable (fun x => V x * f x ^ 2 + W x * f x ^ 2) volume -/ exact (a f h).add (b f h)
lemma Loc.sub {V W} (a : Loc V) (b : Loc W) : Loc fun x => V x - W x := fun f h => by
  --> ⊢ Integrable (fun x => (fun x => V x - W x) x * f x ^ 2) volume
  simp only [sub_mul]; /-> ⊢ Integrable (fun x => V x * f x ^ 2 - W x * f x ^ 2) volume -/ exact (a f h).sub (b f h)
lemma Loc.mul {V} (a : Loc V) (c : ℝ) : Loc fun x => c * V x := fun f h => by
  --> ⊢ Integrable (fun x => (fun x => c * V x) x * f x ^ 2) volume
  simp only [mul_assoc]; /-> ⊢ Integrable (fun x => c * (V x * f x ^ 2)) volume -/ exact (a f h).const_mul c
lemma Loc.mono {V W} (a : Loc V) (m : Measurable W) (b : ∀ x, |W x| ≤ V x) : Loc W := fun f h =>
  (a f h).mono' (m.mul (h.cont.pow 2).measurable).aestronglyMeasurable (.of_forall fun x => by
    --> ⊢ ‖W x * f x ^ 2‖ ≤ V x * f x ^ 2
    rw [norm_mul, norm_of_nonneg (sq_nonneg _)]; gcongr; /-> ⊢ ‖W x‖ ≤ V x -/ exact b x)
lemma Loc.prod {V f g} (a : Loc V) (hf : Test f) (hg : Test g) : Integrable fun x => V x * (f x * g x) :=
  ((((a f hf).add (a g hg)).sub (a _ (hf.sub hg 1))).div_const 2).congr (.of_forall fun x => by simp; /-> ⊢ (V x * f x ^ 2 + V x * g x ^ 2 - V x * (f x - g x) ^ 2) / 2 = V x * (f x * g x) -/ ring)

lemma loc_sq (i : Fin 2) (c : ℝ) : Loc fun x => hw (1 / 2) 0 ‖x i - c • x i.rev‖ := by
  intro f h
  --> f : Cfg → ℝ;  h : Test f
  --> ⊢ Integrable (fun x => (fun x => hw (1 / 2) 0 ‖x i - c • x i.rev‖) x * f x ^ 2) volume
  have c0 := h.cont
  --> c0 : Continuous f
  have m : Measurable fun x : Cfg => hw (1 / 2) 0 ‖x i - c • x i.rev‖ * f x ^ 2 := by unfold hw; /-> ⊢ Measurable fun x => (1 / 2 * (1 - 1 / 2) / ‖x i - c • x i.rev‖ ^ 2 + 2 * 0 * (1 - 1 / 2) / ‖x i - c • x i.rev‖ - 0 ^ 2) * f x ^ 2 -/ fun_prop
  have m2 := (m.comp (ins_mp i).measurable).aestronglyMeasurable (μ := volume.prod volume)
  --> m2 : AEStronglyMeasurable ((fun x => hw (1 / 2) 0 ‖x i - c • x i.rev‖ * f x ^ 2) ∘ fun p => ins i p.2 p.1) (volume.prod volume)
  rw [← (ins_mp i).integrable_comp m.aestronglyMeasurable, integrable_prod_iff m2]
  --> ⊢ (∀ᵐ (x : Space), Integrable (fun y => ((fun x => hw (1 / 2) 0 ‖x i - c • x i.rev‖ * f x ^ 2) ∘ fun p => ins i p.2 p.1) (x, y)) volume) ∧ Integrable (fun x => ∫ (y : Space), ‖((fun x => hw (1 / 2) 0 ‖x i - c • x i.rev‖ * f x ^ 2) ∘ fun p => ins i p.2 p.1) (x, y)‖) volume
  refine ⟨.of_forall fun y => by simpa using (h.hardy_slice i y (c • y) (1 / 2) 0).1,
    ((ins_mp i).integrable_comp_of_integrable (h.kin i)).integral_prod_left.mono' m2.norm.integral_prod_right'
    (.of_forall fun y => ?_)⟩
  --> y : Space
  --> ⊢ ‖∫ (y_1 : Space), ‖… (y, y_1)‖‖ ≤ ∫ (y_1 : Space), (kin i f ∘ fun p => ins i p.2 p.1) (y, y_1)
  rw [norm_of_nonneg (integral_nonneg fun _ => norm_nonneg _)]
  --> ⊢ ∫ (x : Space), ‖… (y, x)‖ ≤ …
  refine le_trans (le_of_eq ?_) (h.hardy_slice i y (c • y) (1 / 2) 0).2
  --> ⊢ … = ∫ (x : Space), hw (1 / 2) 0 ‖x - c • y‖ * f (ins i x y) ^ 2
  congr 1; ext x
  --> x : Space
  --> ⊢ ‖((fun x => hw (1 / 2) 0 ‖x i - c • x i.rev‖ * f x ^ 2) ∘ fun p => ins i p.2 p.1) (y, x)‖ = hw (1 / 2) 0 ‖x - c • y‖ * f (ins i x y) ^ 2
  simp only [Function.comp, ins_same, ins_other]
  --> ⊢ ‖hw (1 / 2) 0 ‖x - c • y‖ * f (ins i x y) ^ 2‖ = hw (1 / 2) 0 ‖x - c • y‖ * f (ins i x y) ^ 2
  exact norm_of_nonneg (by norm_num [hw]; /-> ⊢ 0 ≤ 1 / 4 / ‖x - c • y‖ ^ 2 * f (ins i x y) ^ 2 -/ positivity)

lemma loc_inv (i : Fin 2) (c : ℝ) {w : ℝ → ℝ} (cw : Continuous w) (b : ∀ r ≥ 0, |w r| ≤ 1) :
    Loc fun x => w ‖x i - c • x i.rev‖ / ‖x i - c • x i.rev‖ := by
  refine ((loc_sq i c).add (.const 1)).mono (by fun_prop) fun x => ?_
  --> x : Cfg  ⊢ |w ‖x i - c • x i.rev‖ / ‖x i - c • x i.rev‖| ≤ hw (1 / 2) 0 ‖x i - c • x i.rev‖ + 1
  have p := norm_nonneg (x i - c • x i.rev)
  --> p : 0 ≤ ‖x i - c • x i.rev‖
  generalize ‖x i - c • x i.rev‖ = r at p
  --> r : ℝ;  p : 0 ≤ r  ⊢ |w r / r| ≤ hw (1 / 2) 0 r + 1
  rw [abs_div, abs_of_nonneg p, hw]
  --> ⊢ |w r| / r ≤ 1 / 2 * (1 - 1 / 2) / r ^ 2 + 2 * 0 * (1 - 1 / 2) / r - 0 ^ 2 + 1
  linear_combination div_le_div_of_nonneg_right (b r p) p + sq_nonneg (r⁻¹ / 2 - 1)

lemma loc_hw (i : Fin 2) (c γ β : ℝ) : Loc fun x => hw γ β ‖x i - c • x i.rev‖ := by
  convert (((loc_sq i c).mul (4 * γ * (1 - γ))).add ((loc_inv i c (w := fun _ => 1) continuous_const (by simp)).mul
    (2 * β * (1 - γ)))).sub (.const (β ^ 2)) using 2
  --> x✝ : Cfg
  --> ⊢ hw γ β ‖x✝ i - c • x✝ i.rev‖ = 4 * γ * (1 - γ) * hw (1 / 2) 0 ‖x✝ i - c • x✝ i.rev‖ + 2 * β * (1 - γ) * (1 / ‖x✝ i - c • x✝ i.rev‖) - β ^ 2
  simp only [hw]; /-> ⊢ γ * (1 - γ) / ‖x✝ i - c • x✝ i.rev‖ ^ 2 + 2 * β * (1 - γ) / ‖x✝ i - c • x✝ i.rev‖ - β ^ 2 = 4 * γ * (1 - γ) * (1 / 2 * (1 - 1 / 2) / ‖x✝ i - c • x✝ i.rev‖ ^ 2 + 2 * 0 * (1 - 1 / 2) / ‖x✝ i - c • x✝ i.rev‖ - 0 ^ 2) + … - β ^ 2 -/ ring

/-- `F` is integrable, with integral at least `a`. -/
def Above (F : Cfg → ℝ) (a : ℝ) : Prop := Integrable F ∧ a ≤ ∫ x, F x

lemma Above.add {F G a b} (h : Above F a) (g : Above G b) : Above (fun x => F x + G x) (a + b) :=
  ⟨h.1.add g.1, by rw [integral_add h.1 g.1]; /-> ⊢ a + b ≤ (∫ (a : Cfg), F a) + ∫ (a : Cfg), G a -/ exact add_le_add h.2 g.2⟩
lemma Above.mul {F a} (h : Above F a) {c : ℝ} (hc : 0 ≤ c) : Above (fun x => c * F x) (c * a) :=
  ⟨h.1.const_mul c, by rw [integral_const_mul]; /-> ⊢ c * a ≤ c * ∫ (a : Cfg), F a -/ exact mul_le_mul_of_nonneg_left h.2 hc⟩
lemma Above.le {F G a} (h : Above F a) (g : Integrable G) (le : ∀ x, F x ≤ G x) : a ≤ ∫ x, G x :=
  h.2.trans (integral_mono h.1 g le)

lemma Above.ae {F G a} (h : Above F a) (g : Integrable G) (le : ∀ᵐ x, F x ≤ G x) : a ≤ ∫ x, G x :=
  h.2.trans (integral_mono_ae h.1 g le)

lemma Test.hardy {f} (h : Test f) (i : Fin 2) (c γ β : ℝ) :
    Above (fun x => He.kin i f x - hw γ β ‖x i - c • x i.rev‖ * f x ^ 2) 0 := by
  have a := h.kin i
  --> a : Integrable (He.kin i f) volume
  have b := loc_hw i c γ β f h
  --> b : Integrable (fun x => (fun x => hw γ β ‖x i - c • x i.rev‖) x * f x ^ 2) volume
  refine ⟨a.sub b, ?_⟩
  --> ⊢ 0 ≤ ∫ (x : Cfg), (fun x => He.kin i f x - hw γ β ‖x i - c • x i.rev‖ * f x ^ 2) x
  rw [integral_sub a b, sub_nonneg, slices i a, slices i b]
  --> ⊢ ∫ (y : Space) (x : Space), (fun x => hw γ β ‖x i - c • x i.rev‖) (ins i x y) * f (ins i x y) ^ 2 ≤ ∫ (y : Space) (x : Space), He.kin i f (ins i x y)
  refine integral_mono ((ins_mp i).integrable_comp_of_integrable b).integral_prod_left
    ((ins_mp i).integrable_comp_of_integrable a).integral_prod_left fun y => ?_
  --> y : Space  ⊢ ∫ (x : Space), … ≤ ∫ (x : Space), He.kin i f (ins i x y)
  simpa using (h.hardy_slice i y (c • y) γ β).2

/-- The potential less `E`, with the repulsion scaled by `g`. -/
def pot (Z μ k g E : ℝ) (x : Cfg) : ℝ := g * (scr μ k ‖x 0 - x 1‖ / ‖x 0 - x 1‖)
  - Z * (scr μ k ‖x 0‖ / ‖x 0‖) - Z * (scr μ k ‖x 1‖ / ‖x 1‖) - E

def Wt (x : Cfg) : ℝ := (‖x 0‖⁻¹ + ‖x 1‖⁻¹) * ‖x 0 - x 1‖⁻¹

def Form (V f g : Cfg → ℝ) : ℝ := ∫ x, (Gam f g x / 2 + V x * (f x * g x))

lemma Loc.form {V f g} (a : Loc V) (hf : Test f) (hg : Test g) :
    Integrable fun x => Gam f g x / 2 + V x * (f x * g x) := ((hf.gam hg).div_const 2).add (a.prod hf hg)

lemma rev0 : (0 : Fin 2).rev = 1 := rfl
lemma rev1 : (1 : Fin 2).rev = 0 := rfl

lemma loc_scr {μ : ℝ} (hμ : 0 ≤ μ) (k : ℝ) (i : Fin 2) : Loc fun x => scr μ k ‖x i‖ / ‖x i‖ := by
  simpa using loc_inv i 0 (scr_cont μ k) fun r hr => by simpa using scr_abs (k := k) hμ hr

lemma loc_pot {μ : ℝ} (hμ : 0 ≤ μ) (Z k g E : ℝ) : Loc (pot Z μ k g E) := by
  have := loc_inv 0 1 (scr_cont μ k) fun r hr => by simpa using scr_abs (k := k) hμ hr
  --> this : Loc fun x => scr μ k ‖x 0 - 1 • x (Fin.rev 0)‖ / ‖x 0 - 1 • x (Fin.rev 0)‖
  simp only [one_smul, rev0] at this
  --> this : Loc fun x => scr μ k ‖x 0 - x 1‖ / ‖x 0 - x 1‖
  exact (((this.mul g).sub ((loc_scr hμ k 0).mul Z)).sub ((loc_scr hμ k 1).mul Z)).sub (.const E)

lemma Wt_nonneg (x) : 0 ≤ Wt x := by unfold Wt; /-> ⊢ 0 ≤ (‖x 0‖⁻¹ + ‖x 1‖⁻¹) * ‖x 0 - x 1‖⁻¹ -/ positivity
@[fun_prop] lemma Wt_meas : Measurable Wt := by unfold Wt; /-> ⊢ Measurable fun x => (‖x 0‖⁻¹ + ‖x 1‖⁻¹) * ‖x 0 - x 1‖⁻¹ -/ fun_prop

lemma loc_Wt : Loc Wt := by
  refine ((((loc_sq 0 0).add (loc_sq 1 0)).mul 2).add ((loc_sq 0 1).mul 4)).mono Wt_meas fun x => ?_
  --> x : Cfg
  --> ⊢ |Wt x| ≤ 2 * (hw (1 / 2) 0 ‖x 0 - 0 • x (Fin.rev 0)‖ + hw (1 / 2) 0 ‖x 1 - 0 • x (Fin.rev 1)‖) + 4 * hw (1 / 2) 0 ‖x 0 - 1 • x (Fin.rev 0)‖
  rw [abs_of_nonneg (Wt_nonneg x)]
  --> ⊢ Wt x ≤ 2 * (hw (1 / 2) 0 ‖x 0 - 0 • x (Fin.rev 0)‖ + hw (1 / 2) 0 ‖x 1 - 0 • x (Fin.rev 1)‖) + 4 * hw (1 / 2) 0 ‖x 0 - 1 • x (Fin.rev 0)‖
  simp only [Wt, hw, zero_smul, one_smul, sub_zero, rev0]
  --> ⊢ (‖x 0‖⁻¹ + ‖x 1‖⁻¹) * ‖x 0 - x 1‖⁻¹ ≤ 2 * (1 / 2 * (1 - 1 / 2) / ‖x 0‖ ^ 2 + 2 * 0 * (1 - 1 / 2) / ‖x 0‖ - 0 ^ 2 + (1 / 2 * (1 - 1 / 2) / ‖x 1‖ ^ 2 + 2 * 0 * (1 - 1 / 2) / ‖x 1‖ - 0 ^ 2)) + 4 * (1 / 2 * (1 - 1 / 2) / ‖x 0 - x 1‖ ^ 2 + 2 * 0 * (1 - 1 / 2) / ‖x 0 - x 1‖ - 0 ^ 2)
  linear_combination (sq_nonneg (‖x 0‖⁻¹ - ‖x 0 - x 1‖⁻¹) + sq_nonneg (‖x 1‖⁻¹ - ‖x 0 - x 1‖⁻¹)) / 2

lemma gam_self (f x) : Gam f f x = kin 0 f x + kin 1 f x := by
  simp only [Gam, kin, Fintype.sum_prod_type, Fin.sum_univ_two, pow_two]

/-- The Hamiltonian controls `Wt` times this. -/
def ctl (Z : ℝ) (x : Cfg) : ℝ := 1 / 64 + Z / 3 * (‖x 0‖ + ‖x 1‖)

lemma sWt_le (x : Cfg) : (‖x 0‖ + ‖x 1‖) * Wt x ≤ 1 / ‖x 0‖ + 1 / ‖x 1‖ + 4 * (1 / ‖x 0 - x 1‖) := by
  obtain ⟨h1, h2⟩ := abs_le.1 (abs_norm_sub_norm_le (x 0) (x 1))
  --> h1 : -‖x 0 - x 1‖ ≤ ‖x 0‖ - ‖x 1‖;  h2 : ‖x 0‖ - ‖x 1‖ ≤ ‖x 0 - x 1‖
  have a0 := norm_nonneg (x 0); have b0 := norm_nonneg (x 1); have u0 := norm_nonneg (x 0 - x 1)
  --> a0 : 0 ≤ ‖x 0‖;  b0 : 0 ≤ ‖x 1‖;  u0 : 0 ≤ ‖x 0 - x 1‖
  unfold Wt
  --> ⊢ (‖x 0‖ + ‖x 1‖) * ((‖x 0‖⁻¹ + ‖x 1‖⁻¹) * ‖x 0 - x 1‖⁻¹) ≤ 1 / ‖x 0‖ + 1 / ‖x 1‖ + 4 * (1 / ‖x 0 - x 1‖)
  generalize ‖x 0‖ = a at *; generalize ‖x 1‖ = b at *; generalize ‖x 0 - x 1‖ = u at *
  --> a : ℝ;  a0 : 0 ≤ a;  b : ℝ;  b0 : 0 ≤ b;  u : ℝ;  u0 : 0 ≤ u;  h1 : -u ≤ a - b;  h2 : a - b ≤ u
  --> ⊢ (a + b) * ((a⁻¹ + b⁻¹) * u⁻¹) ≤ 1 / a + 1 / b + 4 * (1 / u)
  linear_combination mul_le_mul_of_nonneg_right h1 (show 0 ≤ a⁻¹ * u⁻¹ by positivity) + mul_le_mul_of_nonneg_right h2 (show 0 ≤ b⁻¹ * u⁻¹ by positivity)
    + 2 * u⁻¹ * (div_self_le_one a + div_self_le_one b) + (a⁻¹ + b⁻¹) * div_self_le_one u

lemma loc_ctl (Z : ℝ) : Loc fun x => ctl Z x * Wt x := by
  have l := fun i c => loc_inv i c (w := fun _ => 1) continuous_const (by simp)
  --> l : ∀ (i : Fin 2) (c : ℝ), Loc fun x => 1 / ‖x i - c • x i.rev‖
  have : Loc fun x => (‖x 0‖ + ‖x 1‖) * Wt x := (((l 0 0).add (l 1 0)).add ((l 0 1).mul 4)).mono (by fun_prop) fun x => by
    --> x : Cfg
    --> ⊢ |(‖x 0‖ + ‖x 1‖) * Wt x| ≤ 1 / ‖x 0 - 0 • x (Fin.rev 0)‖ + 1 / ‖x 1 - 0 • x (Fin.rev 1)‖ + 4 * (1 / ‖x 0 - 1 • x (Fin.rev 0)‖)
    rw [abs_of_nonneg (mul_nonneg (by positivity) (Wt_nonneg x))]
    --> ⊢ (‖x 0‖ + ‖x 1‖) * Wt x ≤ …
    simpa only [zero_smul, one_smul, sub_zero, rev0] using sWt_le x
  convert (loc_Wt.mul (1 / 64)).add (this.mul (Z / 3)) using 2
  --> x✝ : Cfg  ⊢ ctl Z x✝ * Wt x✝ = 1 / 64 * Wt x✝ + Z / 3 * ((‖x✝ 0‖ + ‖x✝ 1‖) * Wt x✝)
  unfold ctl; /-> ⊢ (1 / 64 + Z / 3 * (‖x✝ 0‖ + ‖x✝ 1‖)) * Wt x✝ = 1 / 64 * Wt x✝ + Z / 3 * ((‖x✝ 0‖ + ‖x✝ 1‖) * Wt x✝) -/ ring

lemma coercive {Z μ k g E v : ℝ} (hZ : 0 ≤ Z) (hμ : 0 ≤ μ) (hg : 0 ≤ g) (hv : ∀ r ≥ 0, v ≤ scr μ k r / r)
    {f} (h : Test f) :
    (∫ x, ctl Z x * Wt x * f x ^ 2) + (g * v - 32 / 7 * Z ^ 2 - E) * ∫ x, f x ^ 2 ≤ Form (pot Z μ k g E) f f := by
  have a := loc_ctl Z f h
  --> a : Integrable (fun x => (fun x => ctl Z x * Wt x) x * f x ^ 2) volume
  have b := h.sq.const_mul (g * v - 32 / 7 * Z ^ 2 - E)
  --> b : Integrable (fun x => (g * v - 32 / 7 * Z ^ 2 - E) * f x ^ 2) volume
  have c := (loc_pot hμ Z k g E).form h h
  --> c : Integrable (fun x => Gam f f x / 2 + pot Z μ k g E x * (f x * f x)) volume
  rw [← integral_const_mul, ← integral_add a b, ← sub_nonneg, Form, ← integral_sub c (a.fun_add b)]
  --> ⊢ 0 ≤ ∫ (a : Cfg), Gam f f a / 2 + pot Z μ k g E a * (f a * f a) - ((fun x => ctl Z x * Wt x) a * f a ^ 2 + (g * v - 32 / 7 * Z ^ 2 - E) * f a ^ 2)
  have H := fun i => ((((h.hardy i 0 (1 / 2) 0).add (h.hardy i 1 (1 / 2) 0)).mul (c := 1 / 32) (by norm_num)).add
    ((h.hardy i 0 0 (16 / 7 * Z)).mul (c := 7 / 24) (by norm_num))).add ((h.hardy i 1 0 (16 / 7 * Z)).mul (c := 7 / 48) (by norm_num))
  --> H : ∀ (i : Fin 2), Above (fun x => 1 / 32 * (kin i f x - hw (1 / 2) 0 ‖x i - 0 • x i.rev‖ * f x ^ 2 + (kin i f x - hw (1 / 2) 0 ‖x i - 1 • x i.rev‖ * f x ^ 2)) + 7 / 24 * (kin i f x - hw 0 (16 / 7 * Z) ‖x i - 0 • x i.rev‖ * f x ^ 2) + 7 / 48 * (kin i f x - hw 0 (16 / 7 * Z) ‖x i - 1 • x i.rev‖ * f x ^ 2)) (1 / 32 * (0 + 0) + 7 / 24 * 0 + 7 / 48 * 0)
  refine le_trans (by norm_num) (((H 0).add (H 1)).le (c.sub (a.add b)) fun x => ?_)
  --> x : Cfg  ⊢ (long)
  have w : ∀ i, Z * (scr μ k ‖x i‖ / ‖x i‖) ≤ Z * (1 / ‖x i‖) := fun i => by
    --> i : Fin 2  ⊢ Z * (scr μ k ‖x i‖ / ‖x i‖) ≤ Z * (1 / ‖x i‖)
    gcongr; /-> ⊢ scr μ k ‖x i‖ ≤ 1 -/ simpa using (le_abs_self _).trans (scr_abs (k := k) hμ (norm_nonneg (x i)))
  have s := mul_le_mul_of_nonneg_left (sWt_le x) hZ
  --> s : Z * ((‖x 0‖ + ‖x 1‖) * Wt x) ≤ Z * (1 / ‖x 0‖ + 1 / ‖x 1‖ + 4 * (1 / ‖x 0 - x 1‖))  ⊢ (long)
  simp only [Pi.sub_apply, Pi.add_apply, Wt, hw, zero_smul, one_smul, sub_zero, rev0, rev1, gam_self, pot, ctl,
    norm_sub_rev (x 1)] at s ⊢
  --> s : Z * ((‖x 0‖ + ‖x 1‖) * ((‖x 0‖⁻¹ + ‖x 1‖⁻¹) * ‖x 0 - x 1‖⁻¹)) ≤ …  ⊢ (long)
  linear_combination f x ^ 2 * (w 0 + w 1 + mul_le_mul_of_nonneg_left (hv _ (norm_nonneg (x 0 - x 1))) hg + s / 3
    + (sq_nonneg (‖x 0‖⁻¹ - ‖x 0 - x 1‖⁻¹) + sq_nonneg (‖x 1‖⁻¹ - ‖x 0 - x 1‖⁻¹)) / 128)

lemma unit_vector {g : Space → ℝ} (cg : Continuous g) (sg : HasCompactSupport g) :
    ∃ (e : Space → ℝ) (c : ℝ), Continuous e ∧ HasCompactSupport e ∧ ∫ x, e x * e x = 1 ∧ ∀ x, g x = c * e x := by
  have key : ∀ g : Space → ℝ, Continuous g → HasCompactSupport g → ∀ y, g y ≠ 0 → ∃ (e : Space → ℝ) (c : ℝ),
      Continuous e ∧ HasCompactSupport e ∧ ∫ x, e x * e x = 1 ∧ ∀ x, g x = c * e x := by
    intro g cg sg y hy
    --> cg✝ : Continuous g✝;  sg✝ : HasCompactSupport g✝;  y : Space;  hy : g y ≠ 0
    have p : 0 < ∫ x, g x * g x := (cg.mul cg).integral_pos_of_hasCompactSupport_nonneg_nonzero (x := y)
      sg.mul_right (fun x => mul_self_nonneg _) (mul_ne_zero hy hy)
    have q := sqrt_pos.2 p
    --> q : 0 < √(∫ (x : Space), g x * g x)
    refine ⟨fun x => g x * (√(∫ x, g x * g x))⁻¹, √(∫ x, g x * g x), by fun_prop, sg.mul_right, ?_,
      fun x => by rw [mul_comm, inv_mul_cancel_right₀ q.ne']⟩
    --> ⊢ ∫ (x : Space), (fun x => g x * (√(∫ (x : Space), g x * g x))⁻¹) x * (fun x => g x * (√(∫ (x : Space), g x * g x))⁻¹) x = 1
    simp only [mul_mul_mul_comm (g _) _⁻¹, integral_mul_const]
    --> ⊢ (∫ (a : Space), g a * g a) * ((√(∫ (x : Space), g x * g x))⁻¹ * (√(∫ (x : Space), g x * g x))⁻¹) = 1
    rw [← mul_inv, mul_self_sqrt p.le, mul_inv_cancel₀ p.ne']
  by_cases! h : ∃ y, g y ≠ 0
  --> h : ∃ y, g y ≠ 0
  · exact h.elim (key g cg sg)
  --> h : ∀ (y : Space), g y = 0
  · obtain ⟨u, su, -, hu⟩ := exists_continuous_nonneg_pos (0 : Space)
    --> u : C(Space, ℝ);  su : HasCompactSupport ⇑u;  hu : u 0 ≠ 0
    obtain ⟨e, -, a, b, c, -⟩ := key u u.continuous su 0 hu
    --> e : Space → ℝ;  a : Continuous e;  b : HasCompactSupport e;  c : ∫ (x : Space), e x * e x = 1
    exact ⟨e, 0, a, b, c, by simp [h]⟩

lemma tensor {a b : Space → ℝ} (ha : Integrable a) (hb : Integrable b) :
    Above (fun x => -(a (x 0) * b (x 1))) (-((∫ x, a x) * ∫ x, b x)) := by
  have mp := volume_preserving_finTwoArrow Space
  --> mp : MeasurePreserving (⇑MeasurableEquiv.finTwoArrow) volume volume
  refine ⟨(mp.integrable_comp_of_integrable (ha.mul_prod hb)).neg, ?_⟩
  --> ⊢ -((∫ (x : Space), a x) * ∫ (x : Space), b x) ≤ ∫ (x : Cfg), (fun x => -(a (x 0) * b (x 1))) x
  rw [integral_neg, ← integral_prod_mul]
  --> ⊢ -∫ (z : Space × Space), a z.1 * b z.2 ∂volume.prod volume ≤ -∫ (a_1 : Cfg), a (a_1 0) * b (a_1 1)
  exact neg_le_neg (mp.integral_comp' fun p => a p.1 * b p.2).le

lemma apart : ∀ᵐ x : Cfg, 0 < ‖x 0 - x 1‖ := by
  have := Measure.addHaar_submodule (volume : Measure Cfg) (LinearMap.ker (⟨⟨fun x => x 0 - x 1, fun _ _ => add_sub_add_comm ..⟩,
    fun c x => (smul_sub c (x 0) (x 1)).symm⟩ : Cfg →ₗ[ℝ] Space)) fun h => by
      --> h : { toFun := fun x => x 0 - x 1, map_add' := ⋯, map_smul' := ⋯ }.ker = ⊤  ⊢ False
      have : ev 0 - 0 = 0 := Submodule.eq_top_iff'.1 h ![ev 0, 0]
      simp [ev] at this
  --> this : volume ↑{ toFun := fun x => x 0 - x 1, map_add' := ⋯, map_smul' := ⋯ }.ker = 0
  filter_upwards [compl_mem_ae_iff.2 this] with x hx
  --> x : Cfg;  hx : x ∈ (↑{ toFun := fun x => x 0 - x 1, map_add' := ⋯, map_smul' := ⋯ }.ker)ᶜ
  exact norm_pos_iff.2 hx

lemma two_gap {Z μ k g E v ε δ σ L : ℝ} {Y : ℝ → ℝ} (hμ : 0 ≤ μ) (hδ : 0 ≤ δ) (hσ : 0 ≤ σ) (hL : Ramp Y L)
    (hv : ∀ r > 0, v - σ * Y r ≤ g * (scr μ k r / r))
    (H : OneGap Z μ k ε δ σ Y) (R : ℝ) : ∃ G : Cfg → ℝ, Continuous G ∧ ∀ f, Test f → (∀ x, R < ‖x‖ → f x = 0) →
    (2 * ε + δ + v - E) * (∫ x, f x ^ 2) - 2 * δ * (∫ x, f x * G x) ^ 2 ≤ Form (pot Z μ k g E) f f := by
  obtain ⟨e0, c0, s0, H⟩ := H R
  --> e0 : Space → ℝ;  c0 : Continuous e0;  s0 : HasCompactSupport e0
  --> H : ∀ (f : Space → ℝ), ContDiff ℝ 1 f → (∀ (x : Space), R < ‖x‖ → f x = 0) → ∃ t, 0 ≤ ∫ (x : Space), grad2 f x / 2 - Z * (scr μ k ‖x‖ / ‖x‖ * f x ^ 2) - (ε + σ * Y ‖x‖) * f x ^ 2 - δ * (f x - t * e0 x) ^ 2
  obtain ⟨e, c, ce, se, e1, ee⟩ := unit_vector c0 s0
  --> e : Space → ℝ;  c : ℝ;  ce : Continuous e;  se : HasCompactSupport e
  --> e1 : ∫ (x : Space), e x * e x = 1;  ee : ∀ (x : Space), e0 x = c * e x
  have ie : ∀ {w : Space → ℝ}, Continuous w → Integrable fun x => w x * e x := fun cw =>
    (cw.mul ce).integrable_of_hasCompactSupport se.mul_left
  refine ⟨fun x => e (x 0) * e (x 1), by fun_prop, fun f h hR => ?_⟩
  --> f : Cfg → ℝ;  h : Test f;  hR : ∀ (x : Cfg), R < ‖x‖ → f x = 0
  --> ⊢ … - 2 * δ * (∫ (x : Cfg), f x * (fun x => e (x 0) * e (x 1)) x) ^ 2 ≤ Form (pot Z μ k g E) f f
  have one : ∀ i : Fin 2, ∃ u : Space → ℝ, Continuous u ∧ Integrable (fun x => u x * u x) ∧
      (∀ w : Space → ℝ, Continuous w → ∫ x, f x * (e (x i) * w (x i.rev)) = ∫ y, u y * w y) ∧
      Above (fun x => kin i f x / 2 - (Z * (scr μ k ‖x i‖ / ‖x i‖) + (ε + δ) + σ * Y ‖x i‖) * f x ^ 2
        + δ * (f x * (e (x i) * u (x i.rev)))) 0 := by
    intro i
    --> i : Fin 2
    set u : Space → ℝ := fun y => ∫ x, f (ins i x y) * e x with hu
    have cu : Continuous u := continuousOn_univ.1 (continuousOn_integral_of_compact_support se
      ((h.cont.comp (ins_cont i)).mul (ce.comp continuous_snd)).continuousOn
      fun y x _ hx => by simp [image_eq_zero_of_notMem_tsupport hx])
    have su : HasCompactSupport u := .intro (isCompact_closedBall 0 R) fun y hy => by
      --> y : Space;  hy : y ∉ Metric.closedBall 0 R  ⊢ u y = 0
      simp [hu, fun x => hR _ (lt_of_lt_of_le (by simpa using hy) (ins_norm i x y).2)]
    have lm : Loc fun x => Y ‖x i‖ := (Loc.const L).mono (hL.cont.measurable.comp (by fun_prop)) fun x =>
      (abs_of_nonneg (hL.pos _ (norm_nonneg _))).trans_le (hL.le _)
    have I := (((h.kin i).div_const 2).sub (((((loc_scr hμ k i).mul Z).add (.const (ε + δ))).add (lm.mul σ)) f h)).add
      ((h.int (g := fun x => e (x i) * u (x i.rev)) (by fun_prop)).const_mul δ)
    --> I : Integrable (((fun x => kin i f x / 2) - fun x => (fun x => Z * (scr μ k ‖x i‖ / ‖x i‖) + (ε + δ) + σ * Y ‖x i‖) x * f x ^ 2) + fun x => δ * (f x * (e (x i) * u (x i.rev)))) volume
    refine ⟨u, cu, (cu.mul cu).integrable_of_hasCompactSupport su.mul_left, fun w cw => ?_, I, ?_⟩
    --> w : Space → ℝ;  cw : Continuous w
    --> ⊢ ∫ (x : Cfg), f x * (e (x i) * w (x i.rev)) = ∫ (y : Space), u y * w y
    · rw [slices i (h.int (by fun_prop))]
      --> ⊢ ∫ (y : Space) (x : Space), f (ins i x y) * (e (ins i x y i) * w (ins i x y i.rev)) = ∫ (y : Space), u y * w y
      simp only [ins_same, ins_other, ← mul_assoc, integral_mul_const, hu]
    --> ⊢ 0 ≤ ∫ (x : Cfg), … x
    refine le_of_le_of_eq (integral_nonneg_of_ae ?_) (slices i I).symm
    --> ⊢ 0 ≤ᵐ[volume] fun x => ∫ (x_1 : Space), (((fun x => kin i f x / 2) - fun x => (fun x => … + σ * Y ‖x i‖) x * f x ^ 2) + fun x => δ * (f x * (e (x i) * u (x i.rev)))) (ins i x_1 x)
    filter_upwards [((ins_mp i).integrable_comp_of_integrable I).prod_right_ae] with y hy
    --> y : Space
    --> hy : Integrable (fun y_1 => ((((fun x => kin i f x / 2) - fun x => (Z * (scr μ k ‖x i‖ / ‖x i‖) + (ε + δ) + σ * Y ‖x i‖) * f x ^ 2) + fun x => δ * (f x * (e (x i) * u (x i.rev)))) ∘ fun p => ins i p.2 p.1) (y, y_1)) volume
    --> ⊢ 0 y ≤ ∫ (x : Space), (((fun x => kin i f x / 2) - fun x => (… + σ * Y ‖x i‖) * f x ^ 2) + …) (ins i x y)
    obtain ⟨s1, s2⟩ := h.slice i y
    --> s1 : ContDiff ℝ 1 fun x => f (ins i x y)
    --> s2 : ∀ (x : Space), grad2 (fun x => f (ins i x y)) x = kin i f (ins i x y)
    obtain ⟨t, ht⟩ := H _ s1 fun x hx => hR _ (hx.trans_le (ins_norm i x y).1)
    --> t : ℝ
    --> ht : 0 ≤ ∫ (x : Space), grad2 (fun x => f (ins i x y)) x / 2 - Z * (scr μ k ‖x‖ / ‖x‖ * f (ins i x y) ^ 2) - (ε + σ * Y ‖x‖) * f (ins i x y) ^ 2 - δ * (f (ins i x y) - t * e0 x) ^ 2
    simp only [Function.comp, Pi.add_apply, Pi.sub_apply, ins_same, ins_other, Pi.zero_apply] at hy ⊢
    --> hy : Integrable (fun y_1 => kin i f (ins i y_1 y) / 2 - (Z * (scr μ k ‖y_1‖ / ‖y_1‖) + (ε + δ) + σ * Y ‖y_1‖) * f (ins i y_1 y) ^ 2 + δ * (f (ins i y_1 y) * (e y_1 * u y))) volume
    --> ⊢ 0 ≤ ∫ (x : Space), kin i f (ins i x y) / 2 - (Z * (scr μ k ‖x‖ / ‖x‖) + (ε + δ) + σ * Y ‖x‖) * f (ins i x y) ^ 2 + δ * (f (ins i x y) * (e x * u y))
    have a := (ie s1.continuous).const_mul (δ * (2 * t * c - u y))
    --> a : Integrable (fun x => δ * (2 * t * c - u y) * (f (ins i x y) * e x)) volume
    have b := (ie ce).const_mul (-δ * (t * c) ^ 2)
    --> b : Integrable (fun x => -δ * (t * c) ^ 2 * (e x * e x)) volume
    have k1 := integral_add hy (a.fun_add b)
    rw [integral_add a b, integral_const_mul, integral_const_mul, e1] at k1
    have k2 := ht.trans_eq (Eq.trans (integral_congr_ae (.of_forall fun x => by simp only [s2, ee]; ring)) k1)
    --> k2 : 0 ≤ (∫ (a : Space), kin i f (ins i a y) / 2 - (Z * (scr μ k ‖a‖ / ‖a‖) + (ε + δ) + σ * Y ‖a‖) * f (ins i a y) ^ 2 + δ * (f (ins i a y) * (e a * u y))) + (δ * (2 * t * c - u y) * ∫ (a : Space), f (ins i a y) * e a ∂volume + -δ * (t * c) ^ 2 * 1)
    rw [show ∫ x, f (ins i x y) * e x = u y from rfl] at k2
    --> k2 : 0 ≤ … + (δ * (2 * t * c - u y) * u y + -δ * (t * c) ^ 2 * 1)
    linarith [mul_nonneg hδ (sq_nonneg (u y - t * c))]
  obtain ⟨u, cu, iu, pu, au⟩ := one 0
  --> u : Space → ℝ;  cu : Continuous u;  iu : Integrable (fun x => u x * u x) volume
  --> pu : ∀ (w : Space → ℝ), Continuous w → ∫ (x : Cfg), f x * (e (x 0) * w (x (Fin.rev 0))) = ∫ (y : Space), u y * w y
  --> au : Above (fun x => kin 0 f x / 2 - (Z * (scr μ k ‖x 0‖ / ‖x 0‖) + (ε + δ) + σ * Y ‖x 0‖) * f x ^ 2 + δ * (f x * (e (x 0) * u (x (Fin.rev 0))))) 0
  obtain ⟨w, cw, iw, pw, aw⟩ := one 1
  --> w : Space → ℝ;  cw : Continuous w;  iw : Integrable (fun x => w x * w x) volume
  --> pw : ∀ (w_1 : Space → ℝ), Continuous w_1 → ∫ (x : Cfg), f x * (e (x 1) * w_1 (x (Fin.rev 1))) = ∫ (y : Space), w y * w_1 y
  --> aw : Above (fun x => kin 1 f x / 2 - (Z * (scr μ k ‖x 1‖ / ‖x 1‖) + (ε + δ) + σ * Y ‖x 1‖) * f x ^ 2 + δ * (f x * (e (x 1) * w (x (Fin.rev 1))))) 0
  simp only [rev0, rev1] at pu au pw aw
  --> pu : ∀ (w : Space → ℝ), Continuous w → ∫ (x : Cfg), f x * (e (x 0) * w (x 1)) = ∫ (y : Space), u y * w y
  --> au : Above (fun x => … + δ * (f x * (e (x 0) * u (x 1)))) 0
  --> pw : ∀ (w_1 : Space → ℝ), Continuous w_1 → ∫ (x : Cfg), f x * (e (x 1) * w_1 (x 0)) = ∫ (y : Space), w y * w_1 y
  --> aw : Above (fun x => … + δ * (f x * (e (x 1) * w (x 0)))) 0
  have bu : Above (fun x => f x * (e (x 0) * u (x 1))) _ := ⟨h.int (by fun_prop), (pu u cu).ge⟩
  --> bu : Above (fun x => f x * (e (x 0) * u (x 1))) (∫ (y : Space), u y * u y)
  have bw : Above (fun x => f x * (e (x 1) * w (x 0))) _ := ⟨h.int (by fun_prop), (pw w cw).ge⟩
  --> bw : Above (fun x => f x * (e (x 1) * w (x 0))) (∫ (y : Space), w y * w y)
  have I := (loc_pot hμ Z k g E).form h h
  --> I : Integrable (fun x => Gam f f x / 2 + pot Z μ k g E x * (f x * f x)) volume
  have J := h.sq.const_mul (2 * ε + δ + v - E)
  --> J : Integrable (fun x => (2 * ε + δ + v - E) * f x ^ 2) volume
  have key := ((au.add aw).add (((bu.add bw).add (((tensor (ie ce) iu).add (tensor iw (ie ce))).add
    ((tensor (ie cw) (ie cu)).mul zero_le_two))).mul hδ)).ae (I.sub J) <| apart.mono fun x hx => by
      --> x : Cfg;  hx : 0 < ‖x 0 - x 1‖  ⊢ (long)
      have m : Y ‖x 0 - x 1‖ ≤ Y ‖x 0‖ + Y ‖x 1‖ :=
        (hL.mono (norm_sub_le _ _)).trans (hL.sub _ (norm_nonneg _) _ (norm_nonneg _))
      simp only [Pi.sub_apply, gam_self, pot]
      linear_combination f x ^ 2 * (hv _ hx + mul_le_mul_of_nonneg_left m hσ)
        + mul_nonneg hδ (sq_nonneg (f x - e (x 0) * u (x 1) - e (x 1) * w (x 0)))
  --> key : 0 + 0 + δ * (((∫ (y : Space), u y * u y) + ∫ (y : Space), w y * w y) + (-((∫ (x : Space), e x * e x) * ∫ (x : Space), u x * u x) + -((∫ (x : Space), w x * w x) * ∫ (x : Space), e x * e x) + 2 * -((∫ (x : Space), w x * e x) * ∫ (x : Space), u x * e x))) ≤ ∫ (x : Cfg), ((fun x => Gam f f x / 2 + pot Z μ k g E x * (f x * f x)) - fun x => (2 * ε + δ + v - E) * f x ^ 2) x
  rw [integral_sub' I J, integral_const_mul, e1, ← pu e ce, ← pw e ce] at key
  --> key : 0 + 0 + δ * (… + (-(1 * ∫ (x : Space), u x * u x) + -((∫ (x : Space), w x * w x) * 1) + 2 * -((∫ (x : Cfg), f x * (e (x 1) * e (x 0))) * ∫ (x : Cfg), f x * (e (x 0) * e (x 1))))) ≤ (∫ (a : Cfg), Gam f f a / 2 + pot Z μ k g E a * (f a * f a)) - (2 * ε + δ + v - E) * ∫ (a : Cfg), f a ^ 2
  simp only [fun x : Cfg => mul_comm (e (x 1)) (e (x 0))] at key
  --> key : 0 + 0 + δ * (… + (-(1 * ∫ (y : Space), u y * u y) + -((∫ (y : Space), w y * w y) * 1) + 2 * -((∫ (x : Cfg), f x * (e (x 0) * e (x 1))) * …))) ≤ …
  unfold Form
  --> ⊢ … ≤ ∫ (x : Cfg), Gam f f x / 2 + pot Z μ k g E x * (f x * f x)
  linarith

end He
end

/-! ## Temple's inequality, for a trial function with cusps and with the residual in a Hardy norm -/
noncomputable section
namespace He
open MeasureTheory Set Real Filter Topology Asymptotics

def lap (f : Cfg → ℝ) (x : Cfg) : ℝ := ∑ p, pd p (pd p f) x
abbrev Sm (f : Cfg → ℝ) (x : Cfg) : Prop := ContDiffAt ℝ (⊤ : ℕ∞) f x

lemma sm_diff {f x} (h : Sm f x) : DifferentiableAt ℝ f x := h.differentiableAt (by simp)
lemma sm_pd {f x} (h : Sm f x) (p) : Sm (pd p f) x := (h.fderiv_right (by simp)).clm_apply contDiffAt_const
lemma pd_mul {f g x} (hf : Sm f x) (hg : Sm g x) (p) :
    pd p (fun x => f x * g x) x = f x * pd p g x + g x * pd p f x := by
  simp [pd, fderiv_fun_mul (sm_diff hf) (sm_diff hg)]
lemma pd_add {f g x} (hf : Sm f x) (hg : Sm g x) (p) : pd p (fun x => f x + g x) x = pd p f x + pd p g x := by
  simp [pd, fderiv_fun_add (sm_diff hf) (sm_diff hg)]
lemma pd_comp {f x} {u : ℝ → ℝ} {u' : ℝ} (hf : Sm f x) (hu : HasDerivAt u u' (f x)) (p) :
    pd p (fun x => u (f x)) x = u' * pd p f x := by
  have : HasFDerivAt (fun x => u (f x)) _ x := hu.comp_hasFDerivAt x (sm_diff hf).hasFDerivAt
  --> this : HasFDerivAt (fun x => u (f x)) (u' • fderiv ℝ f x) x
  simp [pd, this.fderiv]
lemma pd_congr {f g x} (h : f =ᶠ[𝓝 x] g) (p) : pd p f x = pd p g x := by simp [pd, h.fderiv_eq]
@[simp] lemma pd_const (p) (c : ℝ) : pd p (fun _ => c) = fun _ => 0 := by ext; /-> x✝ : Cfg  ⊢ pd p (fun x => c) x✝ = 0 -/ simp [pd]

lemma Test.int_pd {f} (h : Test f) (p) : ∫ x, He.pd p f x = 0 := by
  simpa [He.pd] using integral_mul_fderiv_eq_neg_fderiv_mul_of_integrable (μ := volume) (f := fun _ : Cfg => (1 : ℝ)) (g := f)
    (v := Pi.single p.1 (ev p.2)) (by simp) (by simpa [He.pd] using (h.pd p).int (continuous_const (y := 1)))
    (by simpa using h.int (continuous_const (y := 1))) (by simp) fun x _ => h.diff x

lemma form_sub {V f g} (a : Loc V) (hf : Test f) (hg : Test g) (c : ℝ) :
    Form V (fun x => f x - c * g x) (fun x => f x - c * g x) = Form V f f + -2 * c * Form V f g + c ^ 2 * Form V g g := by
  have e : ∀ p x, pd p (fun x => f x - c * g x) x = pd p f x - c * pd p g x := fun p x => by
    --> p : Fin 2 × Fin 3;  x : Cfg  ⊢ pd p (fun x => f x - c * g x) x = pd p f x - c * pd p g x
    simp [pd, ((hf.diff x).hasFDerivAt.fun_sub ((hg.diff x).hasFDerivAt.const_mul c)).fderiv]
  unfold Form
  --> ⊢ ∫ (x : Cfg), Gam (fun x => f x - c * g x) (fun x => f x - c * g x) x / 2 + V x * ((fun x => f x - c * g x) x * (fun x => f x - c * g x) x) = ((∫ (x : Cfg), Gam f f x / 2 + V x * (f x * f x)) + -2 * c * ∫ (x : Cfg), Gam f g x / 2 + V x * (f x * g x)) + c ^ 2 * ∫ (x : Cfg), Gam g g x / 2 + V x * (g x * g x)
  rw [← integral_const_mul, ← integral_const_mul, ← integral_add (a.form hf hf) ((a.form hf hg).const_mul _),
    ← integral_add ((a.form hf hf).fun_add ((a.form hf hg).const_mul _)) ((a.form hg hg).const_mul _)]
  --> ⊢ … = ∫ (a : Cfg), Gam f f a / 2 + V a * (f a * f a) + -2 * c * (Gam f g a / 2 + V a * (f a * g a)) + c ^ 2 * (Gam g g a / 2 + V a * (g a * g a))
  congr 1; ext x
  --> x : Cfg
  --> ⊢ … = Gam f f x / 2 + V x * (f x * f x) + -2 * c * (Gam f g x / 2 + V x * (f x * g x)) + c ^ 2 * (Gam g g x / 2 + V x * (g x * g x))
  simp only [Gam, e, Fintype.sum_prod_type, Fin.sum_univ_two, Fin.sum_univ_three]; ring

def eta (t : ℝ) : ℝ := smoothTransition (t - 1)
def zeta (t : ℝ) : ℝ := t * deriv eta t
lemma eta_sm : ContDiff ℝ (⊤ : ℕ∞) eta := smoothTransition.contDiff.comp (by fun_prop)
lemma eta_zero {t : ℝ} (h : t < 1) : eta t = 0 := smoothTransition.zero_of_nonpos (by linarith)

structure Step (u : ℝ → ℝ) (c : ℝ) : Prop where
  cont : Continuous u
  bdd : ∃ C, ∀ t, ‖u t‖ ≤ C
  lim : ∀ t > 2, u t = c

lemma Step.sq {u c} (h : Step u c) : Step (fun t => u t ^ 2) (c ^ 2) :=
  ⟨h.cont.pow 2, h.bdd.elim fun C hC => ⟨C ^ 2, fun t => by rw [norm_pow]; gcongr; /-> ⊢ ‖u t‖ ≤ C -/ exact hC t⟩,
    fun t ht => by rw [h.lim t ht]⟩

lemma step_eta : Step eta 1 := ⟨eta_sm.continuous, ⟨1, fun t => by
  --> ⊢ ‖eta t‖ ≤ 1
  rw [eta, norm_of_nonneg (smoothTransition.nonneg _)]; /-> ⊢ (t - 1).smoothTransition ≤ 1 -/ exact smoothTransition.le_one _⟩,
  fun t ht => smoothTransition.one_of_one_le (by linarith)⟩

lemma step_zeta : Step zeta 0 := by
  have c : Continuous zeta := continuous_id.mul (eta_sm.continuous_deriv (by simp))
  have a : ∀ t > 2, zeta t = 0 := fun t ht => by
    --> t : ℝ;  ht : t > 2  ⊢ zeta t = 0
    have : eta =ᶠ[𝓝 t] fun _ => 1 := (eventually_gt_nhds ht).mono step_eta.lim
    --> this : eta =ᶠ[𝓝 t] fun x => 1
    simp [zeta, this.deriv_eq]
  refine ⟨c, c.bounded_above_of_compact_support (.intro (isCompact_Icc (a := 1) (b := 2)) fun t ht => ?_), a⟩
  --> t : ℝ;  ht : t ∉ Icc 1 2  ⊢ zeta t = 0
  by_cases h : t < 1
  --> h : t < 1
  · have : eta =ᶠ[𝓝 t] fun _ => 0 := (eventually_lt_nhds h).mono fun _ => eta_zero
    --> this : eta =ᶠ[𝓝 t] fun x => 0
    simp [zeta, this.deriv_eq]
  --> h : ¬t < 1
  · exact a t (not_le.1 fun g => ht ⟨not_lt.1 h, g⟩)

/-- `Φ` is a trial function on the bounded set `O` where `d` is positive, and `Wt * N / 4` is its residual. -/
structure Trial (V d Φ N : Cfg → ℝ) (O : Set Cfg) : Prop where
  mem : ∀ x, x ∈ O ↔ 0 < d x
  cd : Continuous d
  bdd : ∃ R, ∀ x ∈ O, ‖x‖ ≤ R
  sd : ∀ x ∈ O, Sm d x
  sΦ : ∀ x ∈ O, Sm Φ x
  eq : ∀ x ∈ O, -lap Φ x / 2 + V x * Φ x = Wt x * N x / 4
  i0 : IntegrableOn Φ O
  i1 : IntegrableOn (fun x => Φ x ^ 2) O
  i2 : ∀ p, IntegrableOn (fun x => Φ x * (pd p d x / d x)) O
  i3 : ∀ p, IntegrableOn (fun x => (Φ x * (pd p d x / d x)) ^ 2) O
  i4 : ∀ p, IntegrableOn (fun x => pd p Φ x * (pd p d x / d x)) O
  i5 : IntegrableOn (fun x => Wt x * N x) O
  i6 : IntegrableOn (fun x => Φ x * (Wt x * N x)) O

def cut (d f : Cfg → ℝ) (n : ℕ) (x : Cfg) : ℝ := eta (n * d x) * f x

namespace Trial
variable {V d Φ N : Cfg → ℝ} {O : Set Cfg} (T : Trial V d Φ N O)
include T

lemma meas : MeasurableSet O := by
  rw [show O = {x | 0 < d x} from Set.ext T.mem]
  --> ⊢ MeasurableSet {x | 0 < d x}
  exact (isOpen_lt continuous_const T.cd).measurableSet

lemma outside {x} (hx : x ∉ O) (f n) : cut d f n =ᶠ[𝓝 x] fun _ => 0 := by
  have : (n : ℝ) * d x < 1 := (mul_nonpos_of_nonneg_of_nonpos n.cast_nonneg (by simpa [T.mem] using hx)).trans_lt one_pos
  filter_upwards [(isOpen_lt (continuous_const.mul T.cd) continuous_const).eventually_mem this] with y hy
  --> y : Cfg;  hy : ((fun x => ↑n) * d) y < 1  ⊢ cut d f n y = 0
  exact mul_eq_zero_of_left (eta_zero hy) _

lemma test {f} (hf : ∀ x ∈ O, Sm f x) (n) : Test (cut d f n) := by
  obtain ⟨R, hR⟩ := T.bdd
  --> R : ℝ;  hR : ∀ x ∈ O, ‖x‖ ≤ R
  refine ⟨contDiff_iff_contDiffAt.2 fun x => ?_, .intro (isCompact_closedBall 0 R) fun x hx =>
    (T.outside (fun h => hx (by simpa using hR x h)) f n).eq_of_nhds⟩
  --> x : Cfg  ⊢ ContDiffAt ℝ (↑⊤) (cut d f n) x
  by_cases hx : x ∈ O
  --> hx : x ∈ O
  · exact (eta_sm.contDiffAt.comp x (contDiffAt_const.mul (T.sd x hx))).mul (hf x hx)
  --> hx : x ∉ O
  · exact contDiffAt_const.congr_of_eventuallyEq (T.outside hx f n)

lemma pd_cut {f x} (hx : x ∈ O) (hf : Sm f x) (n p) :
    pd p (cut d f n) x = eta (n * d x) * pd p f x + zeta (n * d x) * (f x * (pd p d x / d x)) := by
  have a : Sm (fun x => eta (n * d x)) x := eta_sm.contDiffAt.comp x (contDiffAt_const.mul (T.sd x hx))
  have b := ((T.mem x).1 hx).ne'
  --> b : d x ≠ 0
  unfold cut
  --> ⊢ pd p (fun x => eta (↑n * d x) * f x) x = …
  rw [pd_mul a hf, pd_comp (u := fun t => eta (n * t)) (T.sd x hx)
    ((eta_sm.differentiable (by simp) _).hasDerivAt.comp _ ((hasDerivAt_id' _).const_mul (n : ℝ))), zeta]
  --> ⊢ eta (↑n * d x) * pd p f x + f x * (deriv eta (↑n * d x) * (↑n * 1) * pd p d x) = eta (↑n * d x) * pd p f x + ↑n * d x * deriv eta (↑n * d x) * (f x * (pd p d x / d x))
  field_simp

lemma mul_cont {A G : Cfg → ℝ} (a : IntegrableOn A O) (c : Continuous G) : IntegrableOn (fun x => A x * G x) O := by
  obtain ⟨R, hR⟩ := T.bdd
  --> R : ℝ;  hR : ∀ x ∈ O, ‖x‖ ≤ R
  exact a.mul_continuousOn_of_subset c.continuousOn T.meas (isCompact_closedBall 0 R) fun x hx => by simpa using hR x hx

lemma lim1 {u c A} (h : Step u c) (a : IntegrableOn A O) : (∀ n : ℕ, IntegrableOn (fun x => u (n * d x) * A x) O) ∧
    Tendsto (fun n : ℕ => ∫ x in O, u (n * d x) * A x) atTop (𝓝 (c * ∫ x in O, A x)) := by
  obtain ⟨C, hC⟩ := h.bdd
  --> C : ℝ;  hC : ∀ (t : ℝ), ‖u t‖ ≤ C
  have I : ∀ n : ℕ, IntegrableOn (fun x => u (n * d x) * A x) O := fun n =>
    a.bdd_mul (h.cont.comp (continuous_const.mul T.cd)).aestronglyMeasurable (.of_forall fun x => hC _)
  rw [← integral_const_mul]
  --> ⊢ … ∧ Tendsto … atTop (𝓝 (∫ (a : Cfg) in O, c * A a))
  refine ⟨I, tendsto_integral_of_dominated_convergence _ (fun n => (I n).1) (a.norm.const_mul C)
    (fun n => .of_forall fun x => by rw [norm_mul]; gcongr; exact hC _) ?_⟩
  --> ⊢ ∀ᵐ (a : Cfg) ∂volume.restrict O, Tendsto (fun n => u (↑n * d a) * A a) atTop (𝓝 (c * A a))
  filter_upwards [ae_restrict_mem T.meas] with x hx
  --> x : Cfg;  hx : x ∈ O  ⊢ Tendsto (fun n => u (↑n * d x) * A x) atTop (𝓝 (c * A x))
  refine tendsto_const_nhds.congr' ?_
  --> ⊢ (fun x_1 => c * A x) =ᶠ[atTop] fun n => u (↑n * d x) * A x
  filter_upwards [(tendsto_natCast_atTop_atTop.atTop_mul_const ((T.mem x).1 hx)).eventually_gt_atTop 2] with n hn
  --> n : ℕ;  hn : 2 < ↑n * d x  ⊢ c * A x = u (↑n * d x) * A x
  rw [h.lim _ hn]

lemma lim2 {u v A B} (hu : Step u 1) (hv : Step v 0) (a : IntegrableOn A O) (b : IntegrableOn B O) :
    Tendsto (fun n : ℕ => ∫ x in O, (u (n * d x) * A x + v (n * d x) * B x)) atTop (𝓝 (∫ x in O, A x)) := by
  simpa [integral_add ((T.lim1 hu a).1 _) ((T.lim1 hv b).1 _)] using (T.lim1 hu a).2.add (T.lim1 hv b).2

lemma parts (L : Loc V) {ψ} (h : Test ψ) (n) : Form V ψ (cut d Φ n) = ∫ x in O, (eta (n * d x) * (Wt x * N x * ψ x / 4)
    + zeta (n * d x) * ((∑ p, (Φ x * (pd p d x / d x) * pd p ψ x - pd p Φ x * (pd p d x / d x) * ψ x)) / 2)) := by
  have s : ∀ p, ∀ x ∈ O, Sm (fun x => ψ x * pd p Φ x) x := fun p x hx => h.sm.contDiffAt.mul (sm_pd (T.sΦ x hx) p)
  have t := fun p => T.test (s p) n
  --> t : ∀ (p : Fin 2 × Fin 3), Test (cut d (fun x => ψ x * pd p Φ x) n)
  have i := fun p => ((t p).pd p).cont.integrable_of_hasCompactSupport (μ := volume) ((t p).pd p).cs
  --> i : ∀ (p : Fin 2 × Fin 3), Integrable (pd p (cut d (fun x => ψ x * pd p Φ x) n)) volume
  have e := integral_sub (L.form h (T.test T.sΦ n)) ((integrable_finsetSum Finset.univ fun p _ => i p).div_const 2)
  --> e : ∫ (a : Cfg), Gam ψ (cut d Φ n) a / 2 + V a * (ψ a * cut d Φ n a) - (∑ i, pd i (cut d (fun x => ψ x * pd i Φ x) n) a) / 2 = (∫ (a : Cfg), Gam ψ (cut d Φ n) a / 2 + V a * (ψ a * cut d Φ n a)) - ∫ (a : Cfg), (∑ i, pd i (cut d (fun x => ψ x * pd i Φ x) n) a) / 2
  rw [integral_div, integral_finsetSum _ fun p _ => i p] at e
  --> e : … = … - (∑ i, ∫ (a : Cfg), …) / 2
  simp only [fun p => (t p).int_pd p, Finset.sum_const_zero, zero_div, sub_zero] at e
  --> e : … = ∫ (a : Cfg), …
  rw [Form, ← e, ← integral_indicator T.meas]
  --> ⊢ ∫ (a : Cfg), Gam ψ (cut d Φ n) a / 2 + V a * (ψ a * cut d Φ n a) - (∑ i, pd i (cut d (fun x => ψ x * pd i Φ x) n) a) / 2 = ∫ (x : Cfg), O.indicator (fun x => …) x ∂volume
  congr 1; ext x
  --> x : Cfg
  --> ⊢ Gam ψ (cut d Φ n) x / 2 + V x * (ψ x * cut d Φ n x) - (∑ i, pd i (cut d (fun x => ψ x * pd i Φ x) n) x) / 2 = …
  by_cases hx : x ∈ O
  --> hx : x ∈ O
  · simp only [indicator_of_mem hx, Gam, T.pd_cut hx (s _ x hx), T.pd_cut hx (T.sΦ x hx),
      pd_mul h.sm.contDiffAt (sm_pd (T.sΦ x hx) _), cut, Fintype.sum_prod_type, Fin.sum_univ_two, Fin.sum_univ_three]
    have := T.eq x hx
    --> this : -lap Φ x / 2 + V x * Φ x = Wt x * N x / 4  ⊢ (long)
    simp only [lap, Fintype.sum_prod_type, Fin.sum_univ_two, Fin.sum_univ_three] at this
    --> this : -(pd (0, 0) (pd (0, 0) Φ) x + pd (0, 1) (pd (0, 1) Φ) x + pd (0, 2) (pd (0, 2) Φ) x + (pd (1, 0) (pd (1, 0) Φ) x + pd (1, 1) (pd (1, 1) Φ) x + pd (1, 2) (pd (1, 2) Φ) x)) / 2 + V x * Φ x = Wt x * N x / 4
    --> ⊢ (long)
    linear_combination eta (n * d x) * ψ x * this
  --> hx : x ∉ O
  · simp [hx, Gam, pd_congr (T.outside hx _ n), (T.outside hx Φ n).eq_of_nhds]

lemma lim_cross (L : Loc V) {ψ} (h : Test ψ) :
    Tendsto (fun n => Form V ψ (cut d Φ n)) atTop (𝓝 ((∫ x in O, Wt x * N x * ψ x) / 4)) := by
  simp only [T.parts L h, ← integral_div]
  --> ⊢ Tendsto (fun n => ∫ (x : Cfg) in O, eta (↑n * d x) * (Wt x * N x * ψ x / 4) + zeta (↑n * d x) * ((∑ p, (Φ x * (pd p d x / d x) * pd p ψ x - pd p Φ x * (pd p d x / d x) * ψ x)) / 2)) atTop (𝓝 (∫ (a : Cfg) in O, Wt a * N a * ψ a / 4))
  exact T.lim2 step_eta step_zeta ((T.mul_cont T.i5 h.cont).div_const 4) ((integrable_finsetSum _ fun p _ =>
    (T.mul_cont (T.i2 p) (h.pd p).cont).sub (T.mul_cont (T.i4 p) h.cont)).div_const 2)

lemma lim_self (L : Loc V) :
    Tendsto (fun n => Form V (cut d Φ n) (cut d Φ n)) atTop (𝓝 ((∫ x in O, Φ x * (Wt x * N x)) / 4)) := by
  rw [← integral_div]
  --> ⊢ Tendsto (fun n => Form V (cut d Φ n) (cut d Φ n)) atTop (𝓝 (∫ (a : Cfg) in O, Φ a * (Wt a * N a) / 4))
  refine (T.lim2 (u := fun t => eta t ^ 2) (v := fun t => zeta t ^ 2) (by simpa using step_eta.sq) (by simpa using step_zeta.sq)
    (T.i6.div_const 4) ((integrable_finsetSum Finset.univ fun p _ => T.i3 p).div_const 2)).congr fun n => ?_
  --> n : ℕ
  --> ⊢ ∫ (x : Cfg) in O, eta (↑n * d x) ^ 2 * (Φ x * (Wt x * N x) / 4) + zeta (↑n * d x) ^ 2 * ((∑ i, (Φ x * (pd i d x / d x)) ^ 2) / 2) = Form V (cut d Φ n) (cut d Φ n)
  rw [T.parts L (T.test T.sΦ n)]
  --> ⊢ … = ∫ (x : Cfg) in O, eta (↑n * d x) * (Wt x * N x * cut d Φ n x / 4) + zeta (↑n * d x) * ((∑ p, (Φ x * (pd p d x / d x) * pd p (cut d Φ n) x - pd p Φ x * (pd p d x / d x) * cut d Φ n x)) / 2)
  refine setIntegral_congr_fun T.meas fun x hx => ?_
  --> x : Cfg;  hx : x ∈ O
  --> ⊢ eta (↑n * d x) ^ 2 * (Φ x * (Wt x * N x) / 4) + zeta (↑n * d x) ^ 2 * ((∑ i, (Φ x * (pd i d x / d x)) ^ 2) / 2) = eta (↑n * d x) * (Wt x * N x * cut d Φ n x / 4) + zeta (↑n * d x) * ((∑ p, (Φ x * (pd p d x / d x) * pd p (cut d Φ n) x - pd p Φ x * (pd p d x / d x) * cut d Φ n x)) / 2)
  simp only [T.pd_cut hx (T.sΦ x hx), cut, Fintype.sum_prod_type, Fin.sum_univ_two, Fin.sum_univ_three]
  ring

lemma lim_norm : Tendsto (fun n => ∫ x, cut d Φ n x ^ 2) atTop (𝓝 (∫ x in O, Φ x ^ 2)) := by
  have := (T.lim1 step_eta.sq T.i1).2
  --> this : Tendsto (fun n => ∫ (x : Cfg) in O, eta (↑n * d x) ^ 2 * Φ x ^ 2) atTop (𝓝 (1 ^ 2 * ∫ (x : Cfg) in O, Φ x ^ 2))
  simp only [one_pow, one_mul, ← mul_pow] at this
  --> this : Tendsto (fun n => ∫ (x : Cfg) in O, (eta (↑n * d x) * Φ x) ^ 2) atTop (𝓝 (∫ (x : Cfg) in O, Φ x ^ 2))
  exact this.congr fun n => setIntegral_eq_integral_of_forall_compl_eq_zero (f := fun x => cut d Φ n x ^ 2)
    fun x hx => by simp [(T.outside hx Φ n).eq_of_nhds]

lemma lim_lin {G} (c : Continuous G) : Tendsto (fun n => ∫ x, cut d Φ n x * G x) atTop (𝓝 (∫ x in O, Φ x * G x)) := by
  have := (T.lim1 step_eta (T.mul_cont T.i0 c)).2
  --> this : Tendsto (fun n => ∫ (x : Cfg) in O, eta (↑n * d x) * (Φ x * G x)) atTop (𝓝 (1 * ∫ (x : Cfg) in O, Φ x * G x))
  simp only [one_mul, ← mul_assoc] at this
  --> this : Tendsto (fun n => ∫ (x : Cfg) in O, eta (↑n * d x) * Φ x * G x) atTop (𝓝 (∫ (x : Cfg) in O, Φ x * G x))
  exact this.congr fun n => setIntegral_eq_integral_of_forall_compl_eq_zero (f := fun x => cut d Φ n x * G x)
    fun x hx => by simp [(T.outside hx Φ n).eq_of_nhds]

lemma upper (L : Loc V) {Δ : ℝ} (h : (∫ x in O, Φ x * (Wt x * N x)) / 4 < Δ * ∫ x in O, Φ x ^ 2) :
    ∃ f, Test f ∧ Form V f f < Δ * ∫ x, f x ^ 2 := by
  obtain ⟨n, hn⟩ := ((T.lim_self L).eventually_lt (T.lim_norm.const_mul Δ) h).exists
  --> n : ℕ;  hn : Form V (cut d Φ n) (cut d Φ n) < Δ * ∫ (x : Cfg), cut d Φ n x ^ 2
  exact ⟨_, T.test T.sΦ n, hn⟩

lemma lower (L : Loc V) {D B C : ℝ} (hD : 0 < D) (hB : B ≤ 0)
    (gap : ∀ R : ℝ, ∃ G : Cfg → ℝ, Continuous G ∧ ∀ f, Test f → (∀ x, R < ‖x‖ → f x = 0) →
      D * (∫ x, f x ^ 2) - C * (∫ x, f x * G x) ^ 2 ≤ Form V f f)
    {w Λ : Cfg → ℝ} (w0 : ∀ x, 0 < w x) (lw : Loc fun x => w x * Wt x) (hΛ : ∀ x ∈ O, D - B ≤ 4 * D * Λ x * w x)
    (iΛ : IntegrableOn (fun x => Λ x * (Wt x * N x ^ 2)) O)
    (co : ∀ f, Test f → (∫ x, w x * Wt x * f x ^ 2) + B * ∫ x, f x ^ 2 ≤ Form V f f)
    (h1 : (∫ x in O, Φ x * (Wt x * N x)) / 4 < D * ∫ x in O, Φ x ^ 2)
    (h2 : ∫ x in O, Λ x * (Wt x * N x ^ 2) ≤ ∫ x in O, Φ x * (Wt x * N x))
    {ψ} (h : Test ψ) : 0 ≤ Form V ψ ψ := by
  obtain ⟨R1, -, hR1⟩ := h.ball
  --> R1 : ℝ;  hR1 : ∀ (x : Cfg), R1 < ‖x‖ → ψ x = 0
  obtain ⟨R2, hR2⟩ := T.bdd
  --> R2 : ℝ;  hR2 : ∀ x ∈ O, ‖x‖ ≤ R2
  obtain ⟨G, cG, gap⟩ := gap (max R1 R2)
  --> G : Cfg → ℝ;  cG : Continuous G
  --> gap : ∀ (f : Cfg → ℝ), Test f → (∀ (x : Cfg), max R1 R2 < ‖x‖ → f x = 0) → …
  have t := T.test T.sΦ
  --> t : ∀ (n : ℕ), Test (cut d Φ n)
  have z : ∀ n x, max R1 R2 < ‖x‖ → cut d Φ n x = 0 := fun n x hx =>
    (T.outside (fun h => (hR2 x h).not_gt (max_lt_iff.1 hx).2) Φ n).eq_of_nhds
  have nz : ∫ x in O, Φ x * G x ≠ 0 := fun e => by
    --> e : ∫ (x : Cfg) in O, Φ x * G x = 0  ⊢ False
    have := le_of_tendsto_of_tendsto' ((T.lim_norm.const_mul D).sub (((T.lim_lin cG).pow 2).const_mul C))
      (T.lim_self L) fun n => gap _ (t n) (z n)
    --> this : (D * ∫ (x : Cfg) in O, Φ x ^ 2) - C * (∫ (x : Cfg) in O, Φ x * G x) ^ 2 ≤ (∫ (x : Cfg) in O, Φ x * (Wt x * N x)) / 4
    rw [e] at this; /-> this : (D * ∫ (x : Cfg) in O, Φ x ^ 2) - C * 0 ^ 2 ≤ (∫ (x : Cfg) in O, Φ x * (Wt x * N x)) / 4 -/ linarith
  obtain ⟨c, hc⟩ : ∃ c, (∫ x, ψ x * G x) - c * ∫ x in O, Φ x * G x = 0 :=
    ⟨(∫ x, ψ x * G x) / ∫ x in O, Φ x * G x, by rw [div_mul_cancel₀ _ nz, sub_self]⟩
  have l := T.lim1 step_eta T.i6
  --> l : (∀ (n : ℕ), IntegrableOn (fun x => eta (↑n * d x) * (Φ x * (Wt x * N x))) O volume) ∧ Tendsto (fun n => ∫ (x : Cfg) in O, eta (↑n * d x) * (Φ x * (Wt x * N x))) atTop (𝓝 (1 * ∫ (x : Cfg) in O, Φ x * (Wt x * N x)))
  have key := le_of_tendsto_of_tendsto'
    ((((l.2.const_mul c).const_sub (∫ x in O, Wt x * N x * ψ x)).const_mul (-D * (D - B) * c / 2)).sub_const
      (c ^ 2 * (D - B) * D / 4 * ∫ x in O, Λ x * (Wt x * N x ^ 2)))
    ((((((T.lim_cross L h).const_mul (-2 * c)).const_add (Form V ψ ψ)).add ((T.lim_self L).const_mul (c ^ 2))).const_mul
      (D * (D - B))).sub (((((T.lim_lin cG).const_mul c).const_sub (∫ x, ψ x * G x)).pow 2).const_mul (D * B * C)))
    fun n => by
      --> n : ℕ
      --> ⊢ -D * (D - B) * c / 2 * ((∫ (x : Cfg) in O, Wt x * N x * ψ x) - c * ∫ (x : Cfg) in O, eta (↑n * d x) * (Φ x * (Wt x * N x))) - c ^ 2 * (D - B) * D / 4 * ∫ (x : Cfg) in O, Λ x * (Wt x * N x ^ 2) ≤ D * (D - B) * (Form V ψ ψ + -2 * c * Form V ψ (cut d Φ n) + c ^ 2 * Form V (cut d Φ n) (cut d Φ n)) - D * B * C * ((∫ (x : Cfg), ψ x * G x) - c * ∫ (x : Cfg), cut d Φ n x * G x) ^ 2
      have f := h.sub (t n) c
      --> f : Test fun x => ψ x - c * cut d Φ n x
      have a := gap _ f fun x hx => by simp [z n x hx, hR1 x (max_lt_iff.1 hx).1]
      --> a : (D * ∫ (x : Cfg), (ψ x - c * cut d Φ n x) ^ 2) - C * (∫ (x : Cfg), (ψ x - c * cut d Φ n x) * G x) ^ 2 ≤ Form V (fun x => ψ x - c * cut d Φ n x) fun x => ψ x - c * cut d Φ n x
      have b := co _ f
      --> b : (∫ (x : Cfg), w x * Wt x * (ψ x - c * cut d Φ n x) ^ 2) + B * ∫ (x : Cfg), (ψ x - c * cut d Φ n x) ^ 2 ≤ Form V (fun x => ψ x - c * cut d Φ n x) fun x => ψ x - c * cut d Φ n x
      have i1 := T.mul_cont T.i5 h.cont
      --> i1 : IntegrableOn (fun x => Wt x * N x * ψ x) O volume
      have i2 := (l.1 n).const_mul c
      --> i2 : Integrable (fun x => c * (eta (↑n * d x) * (Φ x * (Wt x * N x)))) (volume.restrict O)
      have i3 := (Integrable.sub i1 i2).const_mul (-D * (D - B) * c / 2)
      --> i3 : Integrable (fun x => -D * (D - B) * c / 2 * ((fun x => Wt x * N x * ψ x) - fun x => c * (eta (↑n * d x) * (Φ x * (Wt x * N x)))) x) (volume.restrict O)
      have i4 := iΛ.const_mul (c ^ 2 * (D - B) * D / 4)
      --> i4 : Integrable (fun x => c ^ 2 * (D - B) * D / 4 * (Λ x * (Wt x * N x ^ 2))) (volume.restrict O)
      have e := setIntegral_mono_on (i3.sub i4) (((lw _ f).restrict (s := O)).const_mul (D ^ 2)) T.meas fun x hx => by
        --> x : Cfg;  hx : x ∈ O
        --> ⊢ ((fun x => -D * (D - B) * c / 2 * ((fun x => Wt x * N x * ψ x) - fun x => c * (eta (↑n * d x) * (Φ x * (Wt x * N x)))) x) - fun x => c ^ 2 * (D - B) * D / 4 * (Λ x * (Wt x * N x ^ 2))) x ≤ D ^ 2 * ((fun x => w x * Wt x) x * (ψ x - c * cut d Φ n x) ^ 2)
        simp only [Pi.sub_apply, cut]
        --> ⊢ -D * (D - B) * c / 2 * (Wt x * N x * ψ x - …) - … ≤ D ^ 2 * (w x * Wt x * (ψ x - c * (eta (↑n * d x) * Φ x)) ^ 2)
        refine le_of_mul_le_mul_left ?_ (w0 x)
        --> ⊢ w x * (… - …) ≤ w x * (D ^ 2 * …)
        linear_combination mul_nonneg (Wt_nonneg x) (sq_nonneg (D * w x * (ψ x - c * (eta (n * d x) * Φ x)) + c * (D - B) * N x / 4))
          + mul_le_mul_of_nonneg_left (hΛ x hx) (mul_nonneg (mul_nonneg (Wt_nonneg x) (sq_nonneg (c * N x))) (show 0 ≤ D - B by linarith)) / 16
      --> e : ∫ (x : Cfg) in O, ((fun x => -D * (D - B) * c / 2 * ((fun x => Wt x * N x * ψ x) - fun x => c * (eta (↑n * d x) * (Φ x * (Wt x * N x)))) x) - fun x => c ^ 2 * (D - B) * D / 4 * (Λ x * (Wt x * N x ^ 2))) x ≤ ∫ (x : Cfg) in O, D ^ 2 * ((fun x => w x * Wt x) x * (ψ x - c * cut d Φ n x) ^ 2)
      rw [integral_sub' i3 i4, integral_const_mul, integral_sub' i1 i2] at e
      --> e : -D * (D - B) * c / 2 * ((∫ (a : Cfg) in O, Wt a * N a * ψ a) - ∫ (a : Cfg) in O, c * (eta (↑n * d a) * (Φ a * (Wt a * N a)))) - ∫ (a : Cfg) in O, c ^ 2 * (D - B) * D / 4 * (Λ a * (Wt a * N a ^ 2)) ≤ …
      simp only [integral_const_mul] at e
      --> e : -D * (D - B) * c / 2 * (… - c * ∫ (a : Cfg) in O, eta (↑n * d a) * (Φ a * (Wt a * N a))) - c ^ 2 * (D - B) * D / 4 * ∫ (a : Cfg) in O, Λ a * (Wt a * N a ^ 2) ≤ D ^ 2 * ∫ (a : Cfg) in O, w a * Wt a * (ψ a - c * cut d Φ n a) ^ 2
      have g := setIntegral_le_integral (s := O) (lw _ f) (.of_forall fun x => mul_nonneg (mul_nonneg (w0 x).le (Wt_nonneg x)) (sq_nonneg _))
      --> g : ∫ (x : Cfg) in O, (fun x => w x * Wt x) x * (ψ x - c * cut d Φ n x) ^ 2 ∂volume ≤ ∫ (x : Cfg), (fun x => w x * Wt x) x * (ψ x - c * cut d Φ n x) ^ 2 ∂volume
      have e2 : ∫ x, (ψ x - c * cut d Φ n x) * G x = (∫ x, ψ x * G x) - c * ∫ x, cut d Φ n x * G x := by
        rw [← integral_const_mul, ← integral_sub (h.int cG) (((t n).int cG).const_mul c)]
        --> ⊢ ∫ (x : Cfg), (ψ x - c * cut d Φ n x) * G x = ∫ (a : Cfg), ψ a * G a - c * (cut d Φ n a * G a)
        congr 1; ext; /-> x✝ : Cfg  ⊢ (ψ x✝ - c * cut d Φ n x✝) * G x✝ = ψ x✝ * G x✝ - c * (cut d Φ n x✝ * G x✝) -/ ring
      rw [← form_sub L h (t n), ← e2]
      --> ⊢ … ≤ (D * (D - B) * Form V (fun x => ψ x - c * cut d Φ n x) fun x => ψ x - c * cut d Φ n x) - D * B * C * (∫ (x : Cfg), (ψ x - c * cut d Φ n x) * G x) ^ 2
      linear_combination e + mul_le_mul_of_nonneg_left g (sq_nonneg D) + mul_le_mul_of_nonneg_left b (sq_nonneg D)
        + mul_le_mul_of_nonneg_left a (mul_nonneg hD.le (neg_nonneg.2 hB))
  --> key : -D * (D - B) * c / 2 * ((∫ (x : Cfg) in O, Wt x * N x * ψ x) - c * (1 * ∫ (x : Cfg) in O, Φ x * (Wt x * N x))) - c ^ 2 * (D - B) * D / 4 * ∫ (x : Cfg) in O, Λ x * (Wt x * N x ^ 2) ≤ D * (D - B) * (Form V ψ ψ + -2 * c * ((∫ (x : Cfg) in O, Wt x * N x * ψ x) / 4) + c ^ 2 * ((∫ (x : Cfg) in O, Φ x * (Wt x * N x)) / 4)) - D * B * C * ((∫ (x : Cfg), ψ x * G x) - c * ∫ (x : Cfg) in O, Φ x * G x) ^ 2
  rw [hc] at key
  --> key : … ≤ … - D * B * C * 0 ^ 2
  refine le_of_mul_le_mul_left ?_ (mul_pos hD (show 0 < D - B by linarith))
  --> ⊢ D * (D - B) * 0 ≤ D * (D - B) * Form V ψ ψ
  linear_combination key + mul_le_mul_of_nonneg_left h2 (mul_nonneg (mul_nonneg (sq_nonneg c) hD.le) (show 0 ≤ D - B by linarith)) / 4
end Trial

lemma form_shift {Z μ k g E v F : ℝ} (hμ : 0 ≤ μ) (hg : g ≤ 1) (hv : ∀ r ≥ 0, v ≤ scr μ k r / r)
    (hF : F ≤ E + (1 - g) * v) {f} (h : Test f) : Form (pot Z μ k g E) f f ≤ Form (pot Z μ k 1 F) f f :=
  integral_mono ((loc_pot hμ _ _ _ _).form h h) ((loc_pot hμ _ _ _ _).form h h) fun x => by
    --> ⊢ Gam f f x / 2 + pot Z μ k g E x * (f x * f x) ≤ Gam f f x / 2 + pot Z μ k 1 F x * (f x * f x)
    simp only [pot]
    --> ⊢ Gam f f x / 2 + (g * (scr μ k ‖x 0 - x 1‖ / ‖x 0 - x 1‖) - Z * (scr μ k ‖x 0‖ / ‖x 0‖) - Z * (scr μ k ‖x 1‖ / ‖x 1‖) - E) * (f x * f x) ≤ Gam f f x / 2 + (1 * (scr μ k ‖x 0 - x 1‖ / ‖x 0 - x 1‖) - Z * (scr μ k ‖x 0‖ / ‖x 0‖) - Z * (scr μ k ‖x 1‖ / ‖x 1‖) - F) * (f x * f x)
    linear_combination f x ^ 2 * (hF + mul_le_mul_of_nonneg_left (hv _ (norm_nonneg (x 0 - x 1))) (sub_nonneg.2 hg))

lemma form_eq (hμ : 0 ≤ screening) (E : ℝ) {f} (h : Test f) : Form (pot charge screening wavenumber 1 E) f f
    = (∫ x, (kinetic f x + potential x * f x ^ 2)) - E * ∫ x, f x ^ 2 := by
  rw [eq_sub_iff_add_eq, Form, ← integral_const_mul, ← integral_add ((loc_pot hμ _ _ _ _).form h h) (h.sq.const_mul E)]
  --> ⊢ ∫ (a : Cfg), Gam f f a / 2 + pot charge screening wavenumber 1 E a * (f a * f a) + E * f a ^ 2 = ∫ (x : Fin 2 → Space), kinetic f x + potential x * f x ^ 2
  congr 1; ext x
  --> x : Cfg
  --> ⊢ Gam f f x / 2 + pot charge screening wavenumber 1 E x * (f x * f x) + E * f x ^ 2 = kinetic f x + potential x * f x ^ 2
  have a : Finset.Iio (0 : Fin 2) = ∅ := by decide
  have b : Finset.Iio (1 : Fin 2) = {0} := by decide
  simp only [gam_self, kin, pd, ev, pot, scr, kinetic, potential, screened, Fin.sum_univ_two, Fin.sum_univ_three, a, b,
    Finset.sum_empty, Finset.sum_singleton, norm_sub_rev (x 1)]
  ring

lemma claim_iff (hμ : 0 ≤ screening) (E : ℝ) :
    Claim E ↔ ∀ f, Test f → 0 ≤ Form (pot charge screening wavenumber 1 E) f f := by
  refine ⟨fun H f h => ?_, fun H f a b _ => ?_⟩
  --> H : Claim E;  f : Cfg → ℝ;  h : Test f
  · rw [form_eq hμ E h, sub_nonneg]
    --> ⊢ E * ∫ (x : Cfg), f x ^ 2 ≤ ∫ (x : Fin 2 → Space), kinetic f x + potential x * f x ^ 2
    exact H f h.sm h.cs fun i j => by fin_cases i <;> fin_cases j <;> simp
  --> H : ∀ (f : Cfg → ℝ), Test f → 0 ≤ Form (pot charge screening wavenumber 1 E) f f
  --> f : (Fin 2 → Space) → ℝ;  a : ContDiff ℝ (↑⊤) f;  b : HasCompactSupport f
  --> x✝ : ∀ (i j : Fin 2), i ≠ j → (↑i < 1 ↔ ↑j < 1) → ∀ (x : Fin 2 → Space), f (x ∘ ⇑(Equiv.swap i j)) = -f x
  --> ⊢ E * ∫ (x : Fin 2 → Space), f x ^ 2 ≤ ∫ (x : Fin 2 → Space), kinetic f x + potential x * f x ^ 2
  · simpa only [form_eq hμ E ⟨a, b⟩, sub_nonneg] using H f ⟨a, b⟩

end He
end

/-! ## The volume element in the coordinates `s = r₁ + r₂`, `x = r₁₂ / s`, `y = (r₁ - r₂) / r₁₂` -/
noncomputable section
namespace He
open MeasureTheory Set Real Filter Topology
open ENNReal (ofReal ofReal_ne_top ofReal_mul)

def cs (x : Cfg) : ℝ := ‖x 0‖ + ‖x 1‖
def cx (x : Cfg) : ℝ := ‖x 0 - x 1‖ * (cs x)⁻¹
def cy (x : Cfg) : ℝ := (‖x 0‖ + -1 * ‖x 1‖) * ‖x 0 - x 1‖⁻¹

lemma subst {f f' : ℝ → ℝ} {a b : ℝ} (hab : a ≤ b) (c : Continuous f)
    (h : ∀ t ∈ Ioo a b, HasDerivAt f (f' t) t ∧ 0 < f' t) (g : ℝ → ENNReal) :
    ∫⁻ u in Ioo (f a) (f b), g u = ∫⁻ t in Ioo a b, ofReal (f' t) * g (f t) := …  -- left out, as it's proved elsewhere

lemma pull {α : Type} [MeasurableSpace α] {μ : Measure α} (c : ℝ) (f : α → ENNReal) :
    ∫⁻ a, ofReal c * f a ∂μ = ofReal c * ∫⁻ a, f a ∂μ := lintegral_const_mul' _ _ ofReal_ne_top

lemma radial_lint {h : ℝ → ENNReal} (hh : Measurable h) :
    ∫⁻ x : Space, h ‖x‖ = ofReal (4 * π) * ∫⁻ r in Ioi 0, ofReal (r ^ 2) * h r := …  -- left out, as it's proved elsewhere

lemma bipolar {h : ℝ → ℝ → ENNReal} (hh : Measurable ↿h) {x : Space} (hx : x ≠ 0) :
    ∫⁻ y : Space, ofReal ‖x - y‖⁻¹ * h ‖y‖ ‖x - y‖
      = ∫⁻ r in Ioi 0, ofReal (2 * π * r / ‖x‖) * ∫⁻ u in Ioo |‖x‖ - r| (‖x‖ + r), h r u := by
  have ha := norm_pos_iff.2 hx
  --> ha : 0 < ‖x‖
  obtain ⟨L, hL⟩ : ∃ L : Space ≃ₗᵢ[ℝ] Space, L (‖x‖ • ev 0) = x :=
    ⟨_, Submodule.reflection_sub (by simp [norm_smul, ev])⟩
  generalize ‖x‖ = a at ha hL
  --> a : ℝ;  ha : 0 < a;  hL : L (a • ev 0) = x
  --> ⊢ … = ∫⁻ (r : ℝ) in Ioi 0, ofReal (2 * π * r / a) * ∫⁻ (u : ℝ) in Ioo |a - r| (a + r), h r u
  rw [← L.measurePreserving.lintegral_comp (by fun_prop)]
  --> ⊢ ∫⁻ (a : Space), ofReal ‖x - L a‖⁻¹ * h ‖L a‖ ‖x - L a‖ ∂volume = …
  simp only [← hL, ← map_sub, L.norm_map]
  --> ⊢ ∫⁻ (a_1 : Space), ofReal ‖a • ev 0 - a_1‖⁻¹ * h ‖a_1‖ ‖a • ev 0 - a_1‖ ∂volume = …
  rw [sph_lint _ (by fun_prop)]
  --> ⊢ ∫⁻ (r : ℝ) in Ioi 0, ∫⁻ (t : ℝ) in Icc 0 π, ∫⁻ (p : ℝ) in Icc (-π) π, ofReal (r ^ 2 * sin t) * (ofReal ‖a • ev 0 - r • dir (t, p)‖⁻¹ * h ‖r • dir (t, p)‖ ‖a • ev 0 - r • dir (t, p)‖) = …
  refine setLIntegral_congr_fun measurableSet_Ioi fun r (hr : 0 < r) => ?_
  --> r : ℝ;  hr : 0 < r
  --> ⊢ ∫⁻ (t : ℝ) in Icc 0 π, ∫⁻ (p : ℝ) in Icc (-π) π, ofReal (r ^ 2 * sin t) * (ofReal ‖a • ev 0 - r • dir (t, p)‖⁻¹ * h ‖r • dir (t, p)‖ ‖a • ev 0 - r • dir (t, p)‖) = ofReal (2 * π * r / a) * ∫⁻ (u : ℝ) in Ioo |a - r| (a + r), h r u
  have e : ∀ t p, ‖a • ev 0 - r • dir (t, p)‖ = √(a ^ 2 + r ^ 2 - 2 * a * r * cos t) := fun t p => by
    --> t p : ℝ  ⊢ ‖a • ev 0 - r • dir (t, p)‖ = √(a ^ 2 + r ^ 2 - 2 * a * r * cos t)
    rw [EuclideanSpace.norm_eq]; congr 1
    --> ⊢ ∑ i, ‖(a • ev 0 - r • dir (t, p)).ofLp i‖ ^ 2 = a ^ 2 + r ^ 2 - 2 * a * r * cos t
    simp only [Real.norm_eq_abs, sq_abs]
    --> ⊢ ∑ x, (a • ev 0 - r • dir (t, p)).ofLp x ^ 2 = a ^ 2 + r ^ 2 - 2 * a * r * cos t
    simp [Fin.sum_univ_three, dir, vec, ev]
    --> ⊢ (a - r * cos t) ^ 2 + (r * (sin t * cos p)) ^ 2 + (r * (sin t * sin p)) ^ 2 = a ^ 2 + r ^ 2 - 2 * a * r * cos t
    linear_combination r ^ 2 * (sin_sq_add_cos_sq t + sin t ^ 2 * sin_sq_add_cos_sq p)
  have pos : ∀ t ∈ Ioo 0 π, 0 < a ^ 2 + r ^ 2 - 2 * a * r * cos t := fun t ht => by
    --> t : ℝ;  ht : t ∈ Ioo 0 π  ⊢ 0 < a ^ 2 + r ^ 2 - 2 * a * r * cos t
    have := sin_pos_of_mem_Ioo ht
    --> this : 0 < sin t
    have : 0 < (a - r * cos t) ^ 2 + (r * sin t) ^ 2 := by positivity
    linear_combination this + r ^ 2 * sin_sq_add_cos_sq t
  have := subst (f := fun t => √(a ^ 2 + r ^ 2 - 2 * a * r * cos t))
    (f' := fun t => a * r * sin t / √(a ^ 2 + r ^ 2 - 2 * a * r * cos t)) pi_pos.le (by fun_prop)
    (fun t ht => ⟨((((hasDerivAt_cos t).const_mul _).const_sub _).sqrt (pos t ht).ne').congr_deriv (by field_simp),
      div_pos (mul_pos (mul_pos ha hr) (sin_pos_of_mem_Ioo ht)) (sqrt_pos.2 (pos t ht))⟩) (h r)
  --> this : ∫⁻ (u : ℝ) in Ioo √(a ^ 2 + r ^ 2 - 2 * a * r * cos 0) √(a ^ 2 + r ^ 2 - 2 * a * r * cos π), h r u = ∫⁻ (t : ℝ) in Ioo 0 π, ofReal (a * r * sin t / √(a ^ 2 + r ^ 2 - 2 * a * r * cos t)) * h r √(a ^ 2 + r ^ 2 - 2 * a * r * cos t)
  rw [show a ^ 2 + r ^ 2 - 2 * a * r * cos 0 = (a - r) ^ 2 by rw [cos_zero]; /-> ⊢ a ^ 2 + r ^ 2 - 2 * a * r * 1 = (a - r) ^ 2 -/ ring,
    show a ^ 2 + r ^ 2 - 2 * a * r * cos π = (a + r) ^ 2 by rw [cos_pi]; ring, sqrt_sq_eq_abs,
    sqrt_sq (by positivity)] at this
  --> this : ∫⁻ (u : ℝ) in Ioo |a - r| (a + r), h r u = …
  rw [this, ← pull, ← setLIntegral_congr Ioo_ae_eq_Icc]
  --> ⊢ ∫⁻ (x : ℝ) in Ioo 0 π, ∫⁻ (p : ℝ) in Icc (-π) π, ofReal (r ^ 2 * sin x) * (ofReal ‖a • ev 0 - r • dir (x, p)‖⁻¹ * h ‖r • dir (x, p)‖ ‖a • ev 0 - r • dir (x, p)‖) = ∫⁻ (a_1 : ℝ) in Ioo 0 π, ofReal (2 * π * r / a) * (ofReal (a * r * sin a_1 / √(a ^ 2 + r ^ 2 - 2 * a * r * cos a_1)) * h r √(a ^ 2 + r ^ 2 - 2 * a * r * cos a_1))
  refine setLIntegral_congr_fun measurableSet_Ioo fun t ht => ?_
  --> t : ℝ;  ht : t ∈ Ioo 0 π
  --> ⊢ ∫⁻ (p : ℝ) in Icc (-π) π, ofReal (r ^ 2 * sin t) * (ofReal ‖a • ev 0 - r • dir (t, p)‖⁻¹ * h ‖r • dir (t, p)‖ ‖a • ev 0 - r • dir (t, p)‖) = ofReal (2 * π * r / a) * (ofReal (a * r * sin t / √(a ^ 2 + r ^ 2 - 2 * a * r * cos t)) * h r √(a ^ 2 + r ^ 2 - 2 * a * r * cos t))
  have := sin_pos_of_mem_Ioo ht
  --> this : 0 < sin t
  simp only [e, norm_smul, norm_dir, mul_one, norm_of_nonneg hr.le, setLIntegral_const, volume_Icc]
  --> ⊢ ofReal (r ^ 2 * sin t) * (ofReal (√(a ^ 2 + r ^ 2 - 2 * a * r * cos t))⁻¹ * …) * ofReal (π - -π) = ofReal (2 * π * r / a) * (ofReal (a * r * sin t / √(a ^ 2 + r ^ 2 - 2 * a * r * cos t)) * h r √(a ^ 2 + r ^ 2 - 2 * a * r * cos t))
  rw [mul_comm, ← mul_assoc, ← mul_assoc, ← mul_assoc, sub_neg_eq_add, ← ofReal_mul (by positivity),
    ← ofReal_mul (by positivity), ← ofReal_mul (by positivity)]
  --> ⊢ ofReal ((π + π) * (r ^ 2 * sin t) * …) * … = ofReal (2 * π * r / a * …) * …
  congr 2; field_simp; /-> ⊢ (1 + 1) / √(a ^ 2 + r ^ 2 - r * a * 2 * cos t) = 2 / √(a ^ 2 + r ^ 2 - r * a * 2 * cos t) -/ ring

lemma ite_lint (a b : ℝ) (f : ℝ → ENNReal) : ∫⁻ u in Ioo a b, f u = ∫⁻ u, if a < u ∧ u < b then f u else 0 := by
  rw [← lintegral_indicator measurableSet_Ioo]; simp only [indicator_apply, mem_Ioo]

lemma cone_lint {h : ℝ → ℝ → ℝ → ENNReal} (hh : Measurable ↿h) :
    ∫⁻ a in Ioi 0, ∫⁻ b in Ioi 0, ∫⁻ u in Ioo |a - b| (a + b), h (a + b) u (a - b)
      = ofReal 2⁻¹ * ∫⁻ s in Ioi 0, ∫⁻ u in Ioo 0 s, ∫⁻ t in Ioo (-u) u, h s u t := by
  obtain ⟨k, hk⟩ : ∃ k : ℝ → ℝ → ℝ → ENNReal, k = fun s u t => if |t| < u ∧ u < s then h s u t else 0 := ⟨_, rfl⟩
  have mk : Measurable ↿k := hk ▸ Measurable.ite ((measurableSet_lt (f := fun p : ℝ × ℝ × ℝ => |p.2.2|) (by fun_prop) (by fun_prop)).inter
    (measurableSet_lt (f := fun p : ℝ × ℝ × ℝ => p.2.1) (by fun_prop) (by fun_prop))) hh measurable_const
  have z : ∀ s u t, (-u < t → t < u → u < s → False) → k s u t = 0 := fun s u t H => by
    --> s u t : ℝ;  H : -u < t → t < u → u < s → False  ⊢ k s u t = 0
    rw [hk]; /-> ⊢ (fun s u t => if |t| < u ∧ u < s then h s u t else 0) s u t = 0 -/ exact if_neg fun c => H (abs_lt.1 c.1).1 (abs_lt.1 c.1).2 c.2
  have ext : ∀ f : ℝ → ENNReal, (∀ a ≤ 0, f a = 0) → ∫⁻ a in Ioi 0, f a = ∫⁻ a, f a := fun f H =>
    setLIntegral_eq_of_support_subset fun a ha => not_le.1 fun c => ha (H a c)
  obtain ⟨g, hg⟩ : ∃ g : ℝ → ℝ → ENNReal, g = fun s t => ∫⁻ u, k s u t := ⟨_, rfl⟩
  have mg : Measurable ↿g := hg ▸ Measurable.lintegral_prod_right (f := fun (p : ℝ × ℝ) u => k p.1 u p.2) (by fun_prop)
  have g0 : ∀ a b, a ≤ 0 ∨ b ≤ 0 → g (a + b) (a - b) = 0 := fun a b H => by
    --> a b : ℝ;  H : a ≤ 0 ∨ b ≤ 0  ⊢ g (a + b) (a - b) = 0
    simp [hg, fun u => z (a + b) u (a - b) (by intros; /-> u : ℝ;  a✝² : -u < a - b;  a✝¹ : a - b < u;  a✝ : u < a + b  ⊢ False -/ rcases H with H | H <;> linarith)]
  calc _ = ∫⁻ a in Ioi 0, ∫⁻ b in Ioi 0, g (a + b) (a - b) := by simp only [ite_lint, hg, hk]
    _ = ∫⁻ a, ∫⁻ s, g s (2 * a - s) := by
      rw [ext _ fun a ha => by simp [g0 a _ (.inl ha)]]
      --> ⊢ ∫⁻ (a : ℝ), ∫⁻ (b : ℝ) in Ioi 0, g (a + b) (a - b) = ∫⁻ (a : ℝ) (s : ℝ), g s (2 * a - s)
      congr 1; ext a
      --> a : ℝ  ⊢ ∫⁻ (b : ℝ) in Ioi 0, g (a + b) (a - b) = ∫⁻ (s : ℝ), g s (2 * a - s)
      rw [ext _ fun b hb => g0 a b (.inr hb), ← lintegral_sub_right_eq_self _ a]
      --> ⊢ ∫⁻ (x : ℝ), g (a + (x - a)) (a - (x - a)) ∂volume = ∫⁻ (s : ℝ), g s (2 * a - s)
      congr 1; ext s; /-> s : ℝ  ⊢ g (a + (s - a)) (a - (s - a)) = g s (2 * a - s) -/ congr 1 <;> ring
    _ = ∫⁻ s, ofReal 2⁻¹ * ∫⁻ u, ∫⁻ t, k s u t := by
      rw [lintegral_lintegral_swap (by fun_prop)]
      --> ⊢ ∫⁻ (y : ℝ) (x : ℝ), g y (2 * x - y) = ∫⁻ (s : ℝ), ofReal 2⁻¹ * ∫⁻ (u : ℝ) (t : ℝ), k s u t
      congr 1; ext s
      --> s : ℝ  ⊢ ∫⁻ (x : ℝ), g s (2 * x - s) = ofReal 2⁻¹ * ∫⁻ (u : ℝ) (t : ℝ), k s u t
      rw [← lintegral_map (f := fun a => g s (a - s)) (g := fun a => 2 * a) (by fun_prop) (by fun_prop),
        map_volume_mul_left two_ne_zero, lintegral_smul_measure, lintegral_sub_right_eq_self (g s),
        lintegral_lintegral_swap (by fun_prop), hg, abs_of_pos (by norm_num)]
      --> ⊢ ofReal 2⁻¹ • ∫⁻ (x : ℝ), (fun s t => ∫⁻ (u : ℝ), k s u t) s x ∂volume = ofReal 2⁻¹ * ∫⁻ (y : ℝ) (x : ℝ), k s x y
      rfl
    _ = _ := by
      rw [pull, ← ext _ fun s hs => by simp [fun u t => z s u t (by intros; /-> s : ℝ;  hs : s ≤ 0;  u t : ℝ;  a✝² : -u < t;  a✝¹ : t < u;  a✝ : u < s  ⊢ False -/ linarith)]]
      --> ⊢ ofReal 2⁻¹ * ∫⁻ (a : ℝ) in Ioi 0, ∫⁻ (u : ℝ) (t : ℝ), k a u t = …
      congr 2; ext s
      --> s : ℝ  ⊢ ∫⁻ (u : ℝ) (t : ℝ), k s u t = ∫⁻ (u : ℝ) in Ioo 0 s, ∫⁻ (t : ℝ) in Ioo (-u) u, h s u t
      rw [ite_lint]
      --> ⊢ ∫⁻ (u : ℝ) (t : ℝ), k s u t = ∫⁻ (u : ℝ), if 0 < u ∧ u < s then ∫⁻ (t : ℝ) in Ioo (-u) u, h s u t else 0
      congr 1; ext u
      --> u : ℝ  ⊢ ∫⁻ (t : ℝ), k s u t = if 0 < u ∧ u < s then ∫⁻ (t : ℝ) in Ioo (-u) u, h s u t else 0
      split_ifs with c
      --> c : 0 < u ∧ u < s  ⊢ ∫⁻ (t : ℝ), k s u t = ∫⁻ (t : ℝ) in Ioo (-u) u, h s u t
      · simp only [ite_lint, hk, c.2, abs_lt, and_true]
      --> c : ¬(0 < u ∧ u < s)  ⊢ ∫⁻ (t : ℝ), k s u t = 0
      · simp [fun t => z s u t fun _ _ H => c ⟨by linarith, H⟩]

lemma hyl_lint {h : ℝ → ℝ → ℝ → ENNReal} (hh : Measurable ↿h) :
    ∫⁻ x, ofReal (Wt x) * h (cs x) (cx x) (cy x)
      = ∫⁻ s in Ioi 0, ∫⁻ x in Ioo (-1) 1, ∫⁻ y in Ioo (-1) 1, ofReal (2 * π ^ 2 * s ^ 3 * ((1 + x) / 2)) * h s ((1 + x) / 2) y := by
  obtain ⟨k, hk⟩ : ∃ k : ℝ → ℝ → ℝ → ENNReal, k = fun s u t => ofReal s * h s (u / s) (t / u) := ⟨_, rfl⟩
  have mk : Measurable ↿k := by rw [hk]; /-> ⊢ Measurable ↿fun s u t => ofReal s * h s (u / s) (t / u) -/ fun_prop
  have mp : MeasurePreserving (fun p : Space × Space => (![p.1, p.2] : Cfg)) (volume.prod volume) :=
    (volume_preserving_finTwoArrow Space).symm
  have nz : ∀ᵐ x : Space, x ≠ 0 := compl_mem_ae_iff.2 (measure_singleton 0)
  calc _ = ∫⁻ x : Space, ofReal (2 * π / ‖x‖ ^ 2) * ∫⁻ b in Ioi 0, ∫⁻ u in Ioo |‖x‖ - b| (‖x‖ + b), k (‖x‖ + b) u (‖x‖ - b) := by
        rw [← mp.lintegral_comp (by unfold cx cy cs; fun_prop), lintegral_prod _ (by
          --> ⊢ AEMeasurable (fun a => ofReal (Wt ![a.1, a.2]) * h (cs ![a.1, a.2]) (cx ![a.1, a.2]) (cy ![a.1, a.2])) (volume.prod volume)
          simp only [Wt, cx, cy, cs, Matrix.cons_val_zero, Matrix.cons_val_one]; /-> ⊢ AEMeasurable (fun a => ofReal ((‖a.1‖⁻¹ + ‖a.2‖⁻¹) * ‖a.1 - a.2‖⁻¹) * h (‖a.1‖ + ‖a.2‖) (‖a.1 - a.2‖ * (‖a.1‖ + ‖a.2‖)⁻¹) ((‖a.1‖ + -1 * ‖a.2‖) * ‖a.1 - a.2‖⁻¹)) (volume.prod volume) -/ fun_prop)]
        --> ⊢ ∫⁻ (x : Space) (y : Space), ofReal (Wt ![(x, y).1, (x, y).2]) * h (cs ![(x, y).1, (x, y).2]) (cx ![(x, y).1, (x, y).2]) (cy ![(x, y).1, (x, y).2]) = …
        refine lintegral_congr_ae (nz.mono fun x hx => ?_)
        --> x : Space;  hx : x ≠ 0  ⊢ (fun x => ∫⁻ (y : Space), …) x = (fun x => …) x
        have ha := norm_pos_iff.2 hx
        --> ha : 0 < ‖x‖
        refine Eq.trans (lintegral_congr_ae (nz.mono fun y hy => ?_))
          ((bipolar (h := fun b u => ofReal (‖x‖ * b)⁻¹ * k (‖x‖ + b) u (‖x‖ - b)) (by fun_prop) hx).trans ?_)
        --> y : Space;  hy : y ≠ 0
        --> ⊢ (fun y => …) y = ofReal ‖x - y‖⁻¹ * (ofReal (‖x‖ * ‖y‖)⁻¹ * k (‖x‖ + ‖y‖) ‖x - y‖ (‖x‖ - ‖y‖))
        · have hb := norm_pos_iff.2 hy
          --> hb : 0 < ‖y‖
          simp only [Wt, cx, cy, cs, Matrix.cons_val_zero, Matrix.cons_val_one, hk, ← mul_assoc]
          --> ⊢ ofReal ((‖x‖⁻¹ + ‖y‖⁻¹) * ‖x - y‖⁻¹) * h (‖x‖ + ‖y‖) (‖x - y‖ * (‖x‖ + ‖y‖)⁻¹) ((‖x‖ + -1 * ‖y‖) * ‖x - y‖⁻¹) = ofReal ‖x - y‖⁻¹ * ofReal (‖x‖ * ‖y‖)⁻¹ * ofReal (‖x‖ + ‖y‖) * h (‖x‖ + ‖y‖) (‖x - y‖ / (‖x‖ + ‖y‖)) ((‖x‖ - ‖y‖) / ‖x - y‖)
          rw [← ofReal_mul (by positivity), ← ofReal_mul (by positivity)]
          --> ⊢ … = ofReal (‖x - y‖⁻¹ * (‖x‖ * ‖y‖)⁻¹ * (‖x‖ + ‖y‖)) * …
          congr 2
          --> ⊢ (‖x‖⁻¹ + ‖y‖⁻¹) * ‖x - y‖⁻¹ = ‖x - y‖⁻¹ * (‖x‖ * ‖y‖)⁻¹ * (‖x‖ + ‖y‖)
          · field_simp; /-> ⊢ (‖y‖ + ‖x‖) / ‖x - y‖ = (‖x‖ + ‖y‖) / ‖x - y‖ -/ ring
          --> ⊢ (‖x‖ + -1 * ‖y‖) * ‖x - y‖⁻¹ = (‖x‖ - ‖y‖) / ‖x - y‖
          · ring
        --> ⊢ ∫⁻ (r : ℝ) in Ioi 0, ofReal (2 * π * r / ‖x‖) * ∫⁻ (u : ℝ) in Ioo |‖x‖ - r| (‖x‖ + r), ofReal (‖x‖ * r)⁻¹ * k (‖x‖ + r) u (‖x‖ - r) = …
        · dsimp only
          --> ⊢ ∫⁻ (r : ℝ) in Ioi 0, ofReal (2 * π * r / ‖x‖) * ∫⁻ (u : ℝ) in Ioo |‖x‖ - r| (‖x‖ + r), ofReal (‖x‖ * r)⁻¹ * k (‖x‖ + r) u (‖x‖ - r) = ofReal (2 * π / ‖x‖ ^ 2) * ∫⁻ (b : ℝ) in Ioi 0, ∫⁻ (u : ℝ) in Ioo |‖x‖ - b| (‖x‖ + b), k (‖x‖ + b) u (‖x‖ - b)
          rw [← pull]
          --> ⊢ … = ∫⁻ (a : ℝ) in Ioi 0, ofReal (2 * π / ‖x‖ ^ 2) * ∫⁻ (u : ℝ) in Ioo |‖x‖ - a| (‖x‖ + a), k (‖x‖ + a) u (‖x‖ - a)
          refine setLIntegral_congr_fun measurableSet_Ioi fun b (hb : 0 < b) => ?_
          --> b : ℝ;  hb : 0 < b
          --> ⊢ ofReal (2 * π * b / ‖x‖) * ∫⁻ (u : ℝ) in Ioo |‖x‖ - b| (‖x‖ + b), ofReal (‖x‖ * b)⁻¹ * k (‖x‖ + b) u (‖x‖ - b) = ofReal (2 * π / ‖x‖ ^ 2) * ∫⁻ (u : ℝ) in Ioo |‖x‖ - b| (‖x‖ + b), k (‖x‖ + b) u (‖x‖ - b)
          rw [pull, ← mul_assoc, ← ofReal_mul (by positivity)]
          --> ⊢ ofReal (2 * π * b / ‖x‖ * (‖x‖ * b)⁻¹) * ∫⁻ (a : ℝ) in Ioo |‖x‖ - b| (‖x‖ + b), k (‖x‖ + b) a (‖x‖ - b) = …
          congr 2; /-> ⊢ 2 * π * b / ‖x‖ * (‖x‖ * b)⁻¹ = 2 * π / ‖x‖ ^ 2 -/ field_simp
    _ = ofReal (4 * π) * (ofReal (2 * π) * ∫⁻ a in Ioi 0, ∫⁻ b in Ioi 0, ∫⁻ u in Ioo |a - b| (a + b), k (a + b) u (a - b)) := by
        rw [radial_lint (h := fun a => ofReal (2 * π / a ^ 2) * ∫⁻ b in Ioi 0, ∫⁻ u in Ioo |a - b| (a + b), k (a + b) u (a - b)),
          ← pull (2 * π)]
        --> ⊢ ofReal (4 * π) * ∫⁻ (r : ℝ) in Ioi 0, ofReal (r ^ 2) * (ofReal (2 * π / r ^ 2) * ∫⁻ (b : ℝ) in Ioi 0, ∫⁻ (u : ℝ) in Ioo |r - b| (r + b), k (r + b) u (r - b)) = ofReal (4 * π) * ∫⁻ (a : ℝ) in Ioi 0, ofReal (2 * π) * ∫⁻ (b : ℝ) in Ioi 0, …
        · congr 1
          --> ⊢ ∫⁻ (r : ℝ) in Ioi 0, ofReal (r ^ 2) * (ofReal (2 * π / r ^ 2) * ∫⁻ (b : ℝ) in Ioi 0, ∫⁻ (u : ℝ) in Ioo |r - b| (r + b), k (r + b) u (r - b)) = ∫⁻ (a : ℝ) in Ioi 0, ofReal (2 * π) * ∫⁻ (b : ℝ) in Ioi 0, ∫⁻ (u : ℝ) in Ioo |a - b| (a + b), k (a + b) u (a - b)
          refine setLIntegral_congr_fun measurableSet_Ioi fun a (ha : 0 < a) => ?_
          --> a : ℝ;  ha : 0 < a
          --> ⊢ ofReal (a ^ 2) * (ofReal (2 * π / a ^ 2) * …) = ofReal (2 * π) * ∫⁻ (b : ℝ) in Ioi 0, ∫⁻ (u : ℝ) in Ioo |a - b| (a + b), k (a + b) u (a - b)
          rw [← mul_assoc, ← ofReal_mul (by positivity)]
          --> ⊢ ofReal (a ^ 2 * (2 * π / a ^ 2)) * … = …
          congr 2; /-> ⊢ a ^ 2 * (2 * π / a ^ 2) = 2 * π -/ field_simp
        --> ⊢ Measurable fun a => ofReal (2 * π / a ^ 2) * ∫⁻ (b : ℝ) in Ioi 0, …
        · simp only [ite_lint]
          --> ⊢ Measurable fun a => ofReal (2 * π / a ^ 2) * ∫⁻ (b : ℝ) in Ioi 0, ∫⁻ (u : ℝ), if |a - b| < u ∧ u < a + b then k (a + b) u (a - b) else 0
          refine Measurable.mul (by fun_prop) (Measurable.lintegral_prod_right (Measurable.lintegral_prod_right
            (Measurable.ite ?_ (by fun_prop) measurable_const)))
          --> ⊢ MeasurableSet {a | |a.1.1 - a.1.2| < a.2 ∧ a.2 < a.1.1 + a.1.2}
          exact (measurableSet_lt (f := fun p : (ℝ × ℝ) × ℝ => |p.1.1 - p.1.2|) (by fun_prop) (by fun_prop)).inter
            (measurableSet_lt (f := fun p : (ℝ × ℝ) × ℝ => p.2) (by fun_prop) (by fun_prop))
    _ = _ := by
        rw [cone_lint mk, ← pull, ← pull, ← pull]
        --> ⊢ ∫⁻ (a : ℝ) in Ioi 0, ofReal (4 * π) * (ofReal (2 * π) * (ofReal 2⁻¹ * ∫⁻ (u : ℝ) in Ioo 0 a, ∫⁻ (t : ℝ) in Ioo (-u) u, k a u t)) = …
        refine setLIntegral_congr_fun measurableSet_Ioi fun s (hs : 0 < s) => ?_
        --> s : ℝ;  hs : 0 < s
        --> ⊢ ofReal (4 * π) * (ofReal (2 * π) * (ofReal 2⁻¹ * ∫⁻ (u : ℝ) in Ioo 0 s, ∫⁻ (t : ℝ) in Ioo (-u) u, k s u t)) = …
        have e1 := subst (f := fun x => s * ((1 + x) / 2)) (f' := fun _ => s * (1 / 2)) (a := -1) (b := 1) (by norm_num) (by fun_prop)
          fun t _ => ⟨(((hasDerivAt_id' t).const_add 1).div_const 2).const_mul s, by positivity⟩
        --> e1 : ∀ (g : ℝ → ENNReal), ∫⁻ (u : ℝ) in Ioo (s * ((1 + -1) / 2)) (s * ((1 + 1) / 2)), g u = ∫⁻ (t : ℝ) in Ioo (-1) 1, ofReal (s * (1 / 2)) * g (s * ((1 + t) / 2))
        rw [show s * ((1 + -1) / 2) = 0 by ring, show s * ((1 + 1) / 2) = s by ring] at e1
        --> e1 : ∀ (g : ℝ → ENNReal), ∫⁻ (u : ℝ) in Ioo 0 s, g u = …
        rw [e1, ← pull, ← pull, ← pull]
        --> ⊢ ∫⁻ (a : ℝ) in Ioo (-1) 1, ofReal (4 * π) * (ofReal (2 * π) * (ofReal 2⁻¹ * (ofReal (s * (1 / 2)) * ∫⁻ (t : ℝ) in Ioo (-(s * ((1 + a) / 2))) (s * ((1 + a) / 2)), k s (s * ((1 + a) / 2)) t))) = …
        refine setLIntegral_congr_fun measurableSet_Ioo fun x hx => ?_
        --> x : ℝ;  hx : x ∈ Ioo (-1) 1
        --> ⊢ ofReal (4 * π) * (ofReal (2 * π) * (ofReal 2⁻¹ * (ofReal (s * (1 / 2)) * ∫⁻ (t : ℝ) in Ioo (-(s * ((1 + x) / 2))) (s * ((1 + x) / 2)), k s (s * ((1 + x) / 2)) t))) = ∫⁻ (y : ℝ) in Ioo (-1) 1, …
        have hx : 0 < (1 + x) / 2 := by linarith [hx.1]
        generalize (1 + x) / 2 = x at hx
        --> hx✝ : x✝ ∈ Ioo (-1) 1;  hx : 0 < x
        --> ⊢ ofReal (4 * π) * (ofReal (2 * π) * (ofReal 2⁻¹ * (ofReal (s * (1 / 2)) * ∫⁻ (t : ℝ) in Ioo (-(s * x)) (s * x), k s (s * x) t))) = ∫⁻ (y : ℝ) in Ioo (-1) 1, ofReal (2 * π ^ 2 * s ^ 3 * x) * h s x y
        have e2 := subst (f := fun y => s * x * y) (f' := fun _ => s * x * 1) (a := -1) (b := 1) (by norm_num) (by fun_prop)
          fun t _ => ⟨(hasDerivAt_id' t).const_mul _, by positivity⟩
        --> e2 : ∀ (g : ℝ → ENNReal), ∫⁻ (u : ℝ) in Ioo (s * x * -1) (s * x * 1), g u = ∫⁻ (t : ℝ) in Ioo (-1) 1, ofReal (s * x * 1) * g (s * x * t)
        simp only [mul_neg, mul_one] at e2
        --> e2 : ∀ (g : ℝ → ENNReal), ∫⁻ (u : ℝ) in Ioo (-(s * x)) (s * x), g u = ∫⁻ (t : ℝ) in Ioo (-1) 1, ofReal (s * x) * g (s * x * t)
        rw [e2, ← pull, ← pull, ← pull, ← pull]
        --> ⊢ ∫⁻ (a : ℝ) in Ioo (-1) 1, ofReal (4 * π) * (ofReal (2 * π) * (ofReal 2⁻¹ * (ofReal (s * (1 / 2)) * (ofReal (s * x) * k s (s * x) (s * x * a))))) = …
        congr 1; ext y
        --> y : ℝ
        --> ⊢ ofReal (4 * π) * (ofReal (2 * π) * (ofReal 2⁻¹ * (ofReal (s * (1 / 2)) * (ofReal (s * x) * k s (s * x) (s * x * y))))) = …
        simp (disch := positivity) only [hk, ← mul_assoc, ← ofReal_mul]
        --> ⊢ ofReal (4 * π * 2 * π * 2⁻¹ * s * (1 / 2) * s * x * s) * h s (s * x / s) (s * x * y / (s * x)) = …
        congr 2 <;> field_simp
        --> ⊢ 4 = 2 ^ 2
        ring

/-! ### The radial variable `t`, with `s = S₀ ρ(t) ^ p` -/

def slo (t0 g t : ℝ) : ℝ := (t - t0) ^ 2 + g
def rho (t0 g t : ℝ) : ℝ := ((t - t0) ^ 3 + (1 + t0) ^ 3) / 3 + g * (1 + t)

structure RMap where
  p : ℕ
  t0 : ℝ
  g : ℝ
  S : ℝ
  hp : 0 < p
  hg : 0 < g
  hS : 0 < S

def box : Set (ℝ × ℝ × ℝ) := Ioo (-1) 1 ×ˢ Ioo (-1) 1 ×ˢ Ioo (-1) 1
lemma box_meas : MeasurableSet box := measurableSet_Ioo.prod (measurableSet_Ioo.prod measurableSet_Ioo)
lemma box_sub : box ⊆ Icc (-1) 1 ×ˢ Icc (-1) 1 ×ˢ Icc (-1) 1 :=
  prod_mono Ioo_subset_Icc_self (prod_mono Ioo_subset_Icc_self Ioo_subset_Icc_self)

lemma box_int {f : ℝ × ℝ × ℝ → ℝ} (c : Continuous f) : IntegrableOn f box ∧
    ∫ q in box, f q = ∫ y in (-1)..1, ∫ x in (-1)..1, ∫ t in (-1)..1, f (t, x, y) := by
  have I : IntegrableOn f box :=
    (c.continuousOn.integrableOn_compact (isCompact_Icc.prod (isCompact_Icc.prod isCompact_Icc))).mono_set box_sub
  refine ⟨I, ?_⟩
  --> ⊢ ∫ (q : ℝ × ℝ × ℝ) in box, f q = ∫ (y : ℝ) (x : ℝ) (t : ℝ) in -1..1, f (t, x, y)
  simp only [IntegrableOn, box, Measure.volume_eq_prod, ← Measure.prod_restrict] at I ⊢
  --> I : Integrable f ((volume.restrict (Ioo (-1) 1)).prod ((volume.restrict (Ioo (-1) 1)).prod (volume.restrict (Ioo (-1) 1))))
  --> ⊢ ∫ (q : ℝ × ℝ × ℝ), f q ∂(volume.restrict (Ioo (-1) 1)).prod ((volume.restrict (Ioo (-1) 1)).prod (volume.restrict (Ioo (-1) 1))) = …
  rw [integral_prod_symm _ I, integral_prod_symm _ I.integral_prod_right]
  --> ⊢ ∫ (y : ℝ) (x : ℝ) (x_1 : ℝ) in Ioo (-1) 1, f (x_1, x, y) = ∫ (y : ℝ) (x : ℝ) (t : ℝ) in -1..1, f (t, x, y)
  simp only [intervalIntegral.integral_of_le (show (-1 : ℝ) ≤ 1 by norm_num), integral_Ioc_eq_integral_Ioo]

namespace RMap
variable (M : RMap)
def d (t : ℝ) : ℝ := slo M.t0 M.g t
def r (t : ℝ) : ℝ := rho M.t0 M.g t
def s (t : ℝ) : ℝ := M.S * M.r t ^ M.p
lemma d_pos (t) : 0 < M.d t := by have := M.hg; unfold d slo; /-> this : 0 < M.g  ⊢ 0 < (t - M.t0) ^ 2 + M.g -/ positivity
@[fun_prop] lemma d_sm {n} : ContDiff ℝ n M.d := by unfold d slo; /-> ⊢ ContDiff ℝ n fun t => (t - M.t0) ^ 2 + M.g -/ fun_prop
@[fun_prop] lemma r_sm {n} : ContDiff ℝ n M.r := by unfold r rho; /-> ⊢ ContDiff ℝ n fun t => ((t - M.t0) ^ 3 + (1 + M.t0) ^ 3) / 3 + M.g * (1 + t) -/ fun_prop
@[fun_prop] lemma d_cont : Continuous M.d := (M.d_sm (n := 0)).continuous
@[fun_prop] lemma r_cont : Continuous M.r := (M.r_sm (n := 0)).continuous
@[fun_prop] lemma s_cont : Continuous M.s := by unfold s; /-> ⊢ Continuous fun t => M.S * M.r t ^ M.p -/ fun_prop
lemma d_der (t) : HasDerivAt M.d (2 * (t - M.t0)) t :=
  ((((hasDerivAt_id' t).sub_const _).fun_pow 2).add_const _).congr_deriv (by simp)
lemma r_der (t) : HasDerivAt M.r (M.d t) t :=
  ((((((hasDerivAt_id' t).sub_const _).fun_pow 3).add_const _).div_const 3).fun_add
    (((hasDerivAt_id' t).const_add 1).const_mul M.g)).congr_deriv (by simp [d, slo])
lemma r_mono : StrictMono M.r := strictMono_of_hasDerivAt_pos M.r_der M.d_pos
@[simp] lemma r_zero : M.r (-1) = 0 := by unfold r rho; /-> ⊢ ((-1 - M.t0) ^ 3 + (1 + M.t0) ^ 3) / 3 + M.g * (1 + -1) = 0 -/ ring
lemma r_nonneg {t} (h : -1 ≤ t) : 0 ≤ M.r t := by simpa using M.r_mono.monotone h
lemma r_pos {t} (h : -1 < t) : 0 < M.r t := by simpa using M.r_mono h

lemma r_surj : Function.Surjective M.r := by
  intro v
  --> v : ℝ  ⊢ ∃ a, M.r a = v
  have m : Monotone fun t : ℝ => t ^ 3 := (Odd.strictMono_pow (by decide)).monotone
  have p := div_nonneg (abs_nonneg v) M.hg.le
  --> p : 0 ≤ |v| / M.g
  have e := mul_div_cancel₀ |v| M.hg.ne'
  --> e : M.g * (|v| / M.g) = |v|
  refine mem_range_of_exists_le_of_exists_ge M.r_cont ⟨-1 - |v| / M.g, ?_⟩ ⟨-1 + |v| / M.g, ?_⟩ <;> unfold r rho
  --> ⊢ ((-1 - |v| / M.g - M.t0) ^ 3 + (1 + M.t0) ^ 3) / 3 + M.g * (1 + (-1 - |v| / M.g)) ≤ v
  · linear_combination m (show -1 - |v| / M.g - M.t0 ≤ -1 - M.t0 by linarith) / 3 - e + neg_abs_le v
  --> ⊢ v ≤ ((-1 + |v| / M.g - M.t0) ^ 3 + (1 + M.t0) ^ 3) / 3 + M.g * (1 + (-1 + |v| / M.g))
  · linear_combination m (show -1 - M.t0 ≤ -1 + |v| / M.g - M.t0 by linarith) / 3 - e + le_abs_self v

def inv : ℝ → ℝ := (M.r_mono.orderIsoOfSurjective _ M.r_surj).toHomeomorph.symm
lemma inv_sm : ContDiff ℝ (⊤ : ℕ∞) M.inv := Homeomorph.contDiff_symm_deriv _ (fun t => (M.d_pos t).ne') M.r_der M.r_sm
def t (s : ℝ) : ℝ := M.inv ((M.S⁻¹ * s) ^ (M.p : ℝ)⁻¹)
lemma r_t (s) : M.r (M.t s) = (M.S⁻¹ * s) ^ (M.p : ℝ)⁻¹ := (M.r_mono.orderIsoOfSurjective _ M.r_surj).apply_symm_apply _
@[fun_prop] lemma t_cont : Continuous M.t :=
  M.inv_sm.continuous.comp ((continuous_rpow_const (by positivity)).comp (by fun_prop))
lemma s_t {s} (h : 0 ≤ s) : M.s (M.t s) = s := by
  have := M.hS
  --> this : 0 < M.S
  rw [RMap.s, r_t, rpow_inv_natCast_pow (by positivity) M.hp.ne']; /-> ⊢ M.S * (M.S⁻¹ * s) = s -/ field_simp
lemma t_s {t} (h : -1 ≤ t) : M.t (M.s t) = t := M.r_mono.injective (by
  --> ⊢ M.r (M.t (M.s t)) = M.r t
  rw [r_t, s, inv_mul_cancel_left₀ M.hS.ne', pow_rpow_inv_natCast (M.r_nonneg h) M.hp.ne'])
lemma t_gt {s} (h : 0 < s) : -1 < M.t s := M.r_mono.lt_iff_lt.1 (by have := M.hS; rw [r_zero, r_t]; /-> this : 0 < M.S  ⊢ 0 < (M.S⁻¹ * s) ^ (↑M.p)⁻¹ -/ positivity)
lemma t_lt {s} (h : 0 < s) : M.t s < 1 ↔ s < M.s 1 := by
  conv_rhs => lhs; rw [← M.s_t h.le]
  --> ⊢ M.t s < 1 ↔ M.s (M.t s) < M.s 1
  rw [RMap.s, RMap.s, mul_lt_mul_iff_right₀ M.hS, pow_lt_pow_iff_left₀ (M.r_nonneg (M.t_gt h).le)
    (M.r_nonneg (by norm_num)) M.hp.ne', M.r_mono.lt_iff_lt]
lemma t_sm {s} (h : 0 < s) : ContDiffAt ℝ (⊤ : ℕ∞) M.t s :=
  M.inv_sm.contDiffAt.comp s (ContDiffAt.rpow_const_of_ne (by fun_prop) (by have := M.hS; /-> this : 0 < M.S  ⊢ M.S⁻¹ * s ≠ 0 -/ positivity))
lemma t_der {s} (h : 0 < s) : HasDerivAt M.t (M.r (M.t s) / (M.p * s * M.d (M.t s))) s := by
  have := M.hS; have := M.hp; have := M.d_pos (M.t s)
  --> this✝¹ : 0 < M.S;  this✝ : 0 < M.p;  this : 0 < M.d (M.t s)
  have a := ((M.t_sm h).differentiableAt (by simp)).hasDerivAt
  --> a : HasDerivAt M.t (deriv M.t s) s
  have b := (M.r_der _).comp s a
  --> b : HasDerivAt (M.r ∘ M.t) (M.d (M.t s) * deriv M.t s) s
  simp only [Function.comp_def, r_t] at b
  --> b : HasDerivAt (fun x => (M.S⁻¹ * x) ^ (↑M.p)⁻¹) (M.d (M.t s) * deriv M.t s) s
  have c := b.unique (((hasDerivAt_id' s).const_mul M.S⁻¹).rpow_const (.inl (by positivity)))
  --> c : M.d (M.t s) * deriv M.t s = M.S⁻¹ * 1 * (↑M.p)⁻¹ * (M.S⁻¹ * s) ^ ((↑M.p)⁻¹ - 1)
  rw [rpow_sub_one (by positivity), ← r_t] at c
  --> c : M.d (M.t s) * deriv M.t s = M.S⁻¹ * 1 * (↑M.p)⁻¹ * (M.r (M.t s) / (M.S⁻¹ * s))
  refine a.congr_deriv ?_
  --> ⊢ deriv M.t s = M.r (M.t s) / (↑M.p * s * M.d (M.t s))
  field_simp at c ⊢
  --> c : M.d (M.t s) * deriv M.t s * ↑M.p * s = M.r (M.t s)
  --> ⊢ M.d (M.t s) * deriv M.t s * ↑M.p * s = M.r (M.t s)
  linarith

def O : Set Cfg := {x | 0 < ‖x 0‖ ∧ 0 < ‖x 1‖ ∧ 0 < ‖x 0 - x 1‖ ∧ M.t (cs x) < 1}
def om (s : ℝ) : ℝ := M.r (M.t s) * (s⁻¹ * s⁻¹)
def q (x : Cfg) : ℝ × ℝ × ℝ := (M.t (cs x), 2 * cx x - 1, cy x)

lemma O_open : IsOpen M.O := by
  simp only [O, ofPred_and, cs]
  --> ⊢ IsOpen ({a | 0 < ‖a 0‖} ∩ ({a | 0 < ‖a 1‖} ∩ ({a | 0 < ‖a 0 - a 1‖} ∩ {a | M.t (‖a 0‖ + ‖a 1‖) < 1})))
  refine .inter ?_ (.inter ?_ (.inter ?_ ?_)) <;> exact isOpen_lt (by fun_prop) (by fun_prop)

lemma O_lint {h : ℝ × ℝ × ℝ → ENNReal} (hh : Measurable h) :
    ∫⁻ x in M.O, ofReal (Wt x * M.om (cs x) ^ 2) * h (M.q x)
      = ∫⁻ q in box, ofReal (2 * π ^ 2 * M.p * ((1 + q.2.1) / 2) * (M.r q.1 * M.d q.1)) * h q := by
  have H := hyl_lint (h := fun s x y => if M.t s < 1 then ofReal (M.om s ^ 2) * h (M.t s, 2 * x - 1, y) else 0)
    (Measurable.ite (measurableSet_lt (by fun_prop) measurable_const) (by unfold om; fun_prop) measurable_const)
  --> H : (∫⁻ (x : Cfg), ofReal (Wt x) * if M.t (cs x) < 1 then ofReal (M.om (cs x) ^ 2) * h (M.t (cs x), 2 * cx x - 1, cy x) else 0) = ∫⁻ (s : ℝ) in Ioi 0, ∫⁻ (x : ℝ) (y : ℝ) in Ioo (-1) 1, ofReal (2 * π ^ 2 * s ^ 3 * ((1 + x) / 2)) * if M.t s < 1 then ofReal (M.om s ^ 2) * h (M.t s, 2 * ((1 + x) / 2) - 1, y) else 0
  rw [← lintegral_indicator M.O_open.measurableSet]
  --> ⊢ ∫⁻ (a : Cfg), M.O.indicator (fun x => …) a ∂volume = …
  refine Eq.trans (lintegral_congr_ae ?_) (H.trans ?_)
  --> ⊢ (M.O.indicator fun x => …) =ᵐ[volume] fun a => ofReal (Wt a) * if M.t (cs a) < 1 then ofReal (M.om (cs a) ^ 2) * h (M.t (cs a), 2 * cx a - 1, cy a) else 0
  · filter_upwards [Measure.ae_eval_ne (fun _ : Fin 2 => (volume : Measure Space)) 0 0,
      Measure.ae_eval_ne (fun _ : Fin 2 => (volume : Measure Space)) 1 0] with x a b
    --> x : Cfg;  a : x 0 ≠ 0;  b : x 1 ≠ 0
    --> ⊢ M.O.indicator (fun x => …) x = ofReal (Wt x) * if M.t (cs x) < 1 then ofReal (M.om (cs x) ^ 2) * h (M.t (cs x), 2 * cx x - 1, cy x) else 0
    by_cases c : x 0 - x 1 = 0
    --> c : x 0 - x 1 = 0
    · simp [O, Wt, c]
    --> c : ¬x 0 - x 1 = 0
    by_cases d : M.t (cs x) < 1 <;> simp [O, a, b, c, d, ofReal_mul (Wt_nonneg x), mul_assoc, q]
  --> ⊢ (∫⁻ (s : ℝ) in Ioi 0, ∫⁻ (x : ℝ) (y : ℝ) in Ioo (-1) 1, ofReal (2 * π ^ 2 * s ^ 3 * ((1 + x) / 2)) * if M.t s < 1 then ofReal (M.om s ^ 2) * h (M.t s, 2 * ((1 + x) / 2) - 1, y) else 0) = …
  have hS := M.hS
  --> hS : 0 < M.S
  have hp := M.hp
  --> hp : 0 < M.p
  have e := subst (f := M.s) (f' := fun t => M.S * (M.p * M.r t ^ (M.p - 1) * M.d t)) (a := -1) (b := 1) (by norm_num) M.s_cont
    fun t ht => ⟨((M.r_der t).fun_pow _).const_mul _, by have := M.r_pos ht.1; have := M.d_pos t; /-> t : ℝ;  ht : t ∈ Ioo (-1) 1;  this✝ : 0 < M.r t;  this : 0 < M.d t  ⊢ 0 < M.S * (↑M.p * M.r t ^ (M.p - 1) * M.d t) -/ positivity⟩
  --> e : ∀ (g : ℝ → ENNReal), ∫⁻ (u : ℝ) in Ioo (M.s (-1)) (M.s 1), g u = ∫⁻ (t : ℝ) in Ioo (-1) 1, ofReal (M.S * (↑M.p * M.r t ^ (M.p - 1) * M.d t)) * g (M.s t)
  have p1 : 0 < M.s 1 := mul_pos hS (pow_pos (M.r_pos (by norm_num)) _)
  rw [show M.s (-1) = 0 by simp [s, hp.ne']] at e
  --> e : ∀ (g : ℝ → ENNReal), ∫⁻ (u : ℝ) in Ioo 0 (M.s 1), g u = …
  rw [← Ioo_union_Ici_eq_Ioi p1, lintegral_union measurableSet_Ici (disjoint_left.2 fun t a b => a.2.not_ge b),
    setLIntegral_eq_zero measurableSet_Ici fun s (hs : _ ≤ s) => by simp [M.t_lt (p1.trans_le hs), hs.not_gt],
    add_zero, e, box, Measure.volume_eq_prod, setLIntegral_prod _ (by fun_prop)]
  refine setLIntegral_congr_fun measurableSet_Ioo fun t ht => ?_
  --> t : ℝ;  ht : t ∈ Ioo (-1) 1
  --> ⊢ (ofReal (M.S * (↑M.p * M.r t ^ (M.p - 1) * M.d t)) * ∫⁻ (x : ℝ) (y : ℝ) in Ioo (-1) 1, ofReal (2 * π ^ 2 * M.s t ^ 3 * ((1 + x) / 2)) * if M.t (M.s t) < 1 then ofReal (M.om (M.s t) ^ 2) * h (M.t (M.s t), 2 * ((1 + x) / 2) - 1, y) else 0) = ∫⁻ (y : ℝ × ℝ) in Ioo (-1) 1 ×ˢ Ioo (-1) 1, ofReal (2 * π ^ 2 * ↑M.p * ((1 + (t, y).2.1) / 2) * (M.r (t, y).1 * M.d (t, y).1)) * h (t, y)
  rw [Measure.volume_eq_prod, setLIntegral_prod _ (by fun_prop), ← pull]
  --> ⊢ (∫⁻ (a : ℝ) in Ioo (-1) 1, … * ∫⁻ (y : ℝ) in Ioo (-1) 1, ofReal (2 * π ^ 2 * M.s t ^ 3 * ((1 + a) / 2)) * if M.t (M.s t) < 1 then ofReal (M.om (M.s t) ^ 2) * h (M.t (M.s t), 2 * ((1 + a) / 2) - 1, y) else 0) = ∫⁻ (x : ℝ) (y : ℝ) in Ioo (-1) 1, ofReal (2 * π ^ 2 * ↑M.p * ((1 + (t, x, y).2.1) / 2) * (M.r (t, x, y).1 * M.d (t, x, y).1)) * h (t, x, y)
  refine setLIntegral_congr_fun measurableSet_Ioo fun x hx => ?_
  --> x : ℝ;  hx : x ∈ Ioo (-1) 1
  --> ⊢ (… * ∫⁻ (y : ℝ) in Ioo (-1) 1, ofReal (2 * π ^ 2 * M.s t ^ 3 * ((1 + x) / 2)) * if M.t (M.s t) < 1 then ofReal (M.om (M.s t) ^ 2) * h (M.t (M.s t), 2 * ((1 + x) / 2) - 1, y) else 0) = ∫⁻ (y : ℝ) in Ioo (-1) 1, …
  rw [← pull]
  --> ⊢ ∫⁻ (a : ℝ) in Ioo (-1) 1, … * (… * if M.t (M.s t) < 1 then ofReal (M.om (M.s t) ^ 2) * h (M.t (M.s t), 2 * ((1 + x) / 2) - 1, a) else 0) = …
  congr 1; ext y
  --> y : ℝ
  --> ⊢ … * (… * if M.t (M.s t) < 1 then ofReal (M.om (M.s t) ^ 2) * h (M.t (M.s t), 2 * ((1 + x) / 2) - 1, y) else 0) = …
  have := M.r_pos ht.1; have := M.d_pos t
  --> this✝ : 0 < M.r t;  this : 0 < M.d t
  have : 0 < 1 + x := by linarith [hx.1]
  simp only [om, M.t_s ht.1.le, ht.2, if_true, show 2 * ((1 + x) / 2) - 1 = x by ring]
  --> ⊢ … * (… * (ofReal ((M.r t * ((M.s t)⁻¹ * (M.s t)⁻¹)) ^ 2) * h (t, x, y))) = ofReal (2 * π ^ 2 * ↑M.p * ((1 + x) / 2) * (M.r t * M.d t)) * h (t, x, y)
  unfold s
  --> ⊢ … * (ofReal (2 * π ^ 2 * (M.S * M.r t ^ M.p) ^ 3 * ((1 + x) / 2)) * (ofReal ((M.r t * ((M.S * M.r t ^ M.p)⁻¹ * (M.S * M.r t ^ M.p)⁻¹)) ^ 2) * h (t, x, y))) = …
  rw [← mul_assoc (ofReal _), ← mul_assoc (_ * _) (ofReal _), ← ofReal_mul (by positivity), ← ofReal_mul (by positivity),
    ← pow_sub_one_mul hp.ne']
  --> ⊢ ofReal (M.S * (↑M.p * M.r t ^ (M.p - 1) * M.d t) * (2 * π ^ 2 * (M.S * (M.r t ^ (M.p - 1) * M.r t)) ^ 3 * ((1 + x) / 2)) * (M.r t * ((M.S * (M.r t ^ (M.p - 1) * M.r t))⁻¹ * (M.S * (M.r t ^ (M.p - 1) * M.r t))⁻¹)) ^ 2) * h (t, x, y) = …
  congr 2; /-> ⊢ … * … = 2 * π ^ 2 * ↑M.p * ((1 + x) / 2) * (M.r t * M.d t) -/ field_simp

lemma O_transfer {f : ℝ × ℝ × ℝ → ℝ} (hf : Measurable f)
    (I : IntegrableOn (fun q => 2 * π ^ 2 * M.p * ((1 + q.2.1) / 2) * (M.r q.1 * M.d q.1) * f q) box) :
    IntegrableOn (fun x => Wt x * M.om (cs x) ^ 2 * f (M.q x)) M.O ∧ ∫ x in M.O, Wt x * M.om (cs x) ^ 2 * f (M.q x)
      = ∫ q in box, 2 * π ^ 2 * M.p * ((1 + q.2.1) / 2) * (M.r q.1 * M.d q.1) * f q := by
  have m : Measurable fun q : ℝ × ℝ × ℝ => 2 * π ^ 2 * M.p * ((1 + q.2.1) / 2) * (M.r q.1 * M.d q.1) := by fun_prop
  have e := fun h (hh : Measurable h) => lintegral_withDensity_eq_lintegral_mul (volume.restrict box) m.ennreal_ofReal hh
  --> e : ∀ (h : ℝ × ℝ × ℝ → ENNReal), Measurable h → (∫⁻ (a : ℝ × ℝ × ℝ), h a ∂(volume.restrict box).withDensity fun x => ofReal (2 * π ^ 2 * ↑M.p * ((1 + x.2.1) / 2) * (M.r x.1 * M.d x.1))) = ∫⁻ (a : ℝ × ℝ × ℝ) in box, ((fun x => ofReal (2 * π ^ 2 * ↑M.p * ((1 + x.2.1) / 2) * (M.r x.1 * M.d x.1))) * h) a
  have a := transfer measurable_id m ((ae_restrict_mem box_meas).mono fun q hq => by
    --> q : ℝ × ℝ × ℝ;  hq : q ∈ box  ⊢ 0 ≤ 2 * π ^ 2 * ↑M.p * ((1 + q.2.1) / 2) * (M.r q.1 * M.d q.1)
    have := M.r_pos hq.1.1; have := M.d_pos q.1
    --> this✝ : 0 < M.r q.1;  this : 0 < M.d q.1
    have : 0 < 1 + q.2.1 := by linarith [hq.2.1.1]
    positivity) e hf
  have b := transfer (T := M.q) (w := fun x => Wt x * M.om (cs x) ^ 2) (by unfold q cx cy cs; fun_prop) (by unfold om cs; /-> ⊢ Measurable fun x => Wt x * (M.r (M.t (‖x 0‖ + ‖x 1‖)) * ((‖x 0‖ + ‖x 1‖)⁻¹ * (‖x 0‖ + ‖x 1‖)⁻¹)) ^ 2 -/ fun_prop)
    (.of_forall fun x => mul_nonneg (Wt_nonneg x) (sq_nonneg _)) (fun h hh => (e h hh).trans (M.O_lint hh).symm) hf
  --> b : (Integrable f ((volume.restrict box).withDensity fun x => ofReal (2 * π ^ 2 * ↑M.p * ((1 + x.2.1) / 2) * (M.r x.1 * M.d x.1))) ↔ Integrable (fun b => Wt b * M.om (cs b) ^ 2 * f (M.q b)) (volume.restrict M.O)) ∧ (∫ (a : ℝ × ℝ × ℝ), f a ∂(volume.restrict box).withDensity fun x => ofReal (2 * π ^ 2 * ↑M.p * ((1 + x.2.1) / 2) * (M.r x.1 * M.d x.1))) = ∫ (b : Cfg) in M.O, Wt b * M.om (cs b) ^ 2 * f (M.q b)
  exact ⟨b.1.1 (a.1.2 I), b.2.symm.trans a.2⟩

/-- The integral over the three coordinates. -/
def I3 (f : ℝ → ℝ → ℝ → ℝ) : ℝ :=
  ∫ y in (-1)..1, ∫ x in (-1)..1, (1 + x) / 2 * ∫ t in (-1)..1, M.r t * M.d t * f t ((1 + x) / 2) y

lemma O_int {f : ℝ → ℝ → ℝ → ℝ} (hf : Continuous ↿f) {F : Cfg → ℝ}
    (e : ∀ x ∈ M.O, F x = Wt x * M.om (cs x) ^ 2 * f (M.t (cs x)) (cx x) (cy x)) :
    IntegrableOn F M.O ∧ ∫ x in M.O, F x = 2 * π ^ 2 * M.p * M.I3 f := by
  obtain ⟨a, b⟩ := M.O_transfer (f := fun q => f q.1 ((1 + q.2.1) / 2) q.2.2) (Continuous.measurable (by fun_prop))
    (box_int (by fun_prop)).1
  --> a : IntegrableOn (fun x => Wt x * M.om (cs x) ^ 2 * f (M.q x).1 ((1 + (M.q x).2.1) / 2) (M.q x).2.2) M.O volume
  --> b : ∫ (x : Cfg) in M.O, Wt x * M.om (cs x) ^ 2 * f (M.q x).1 ((1 + (M.q x).2.1) / 2) (M.q x).2.2 = ∫ (q : ℝ × ℝ × ℝ) in box, 2 * π ^ 2 * ↑M.p * ((1 + q.2.1) / 2) * (M.r q.1 * M.d q.1) * f q.1 ((1 + q.2.1) / 2) q.2.2
  simp only [q, show ∀ x : ℝ, (1 + (2 * x - 1)) / 2 = x from fun x => by ring] at a b
  --> a : IntegrableOn (fun x => Wt x * M.om (cs x) ^ 2 * f (M.t (cs x)) (cx x) (cy x)) M.O volume
  --> b : ∫ (x : Cfg) in M.O, Wt x * M.om (cs x) ^ 2 * f (M.t (cs x)) (cx x) (cy x) = …
  refine ⟨a.congr_fun (fun x hx => (e x hx).symm) M.O_open.measurableSet, ?_⟩
  --> ⊢ ∫ (x : Cfg) in M.O, F x = 2 * π ^ 2 * ↑M.p * M.I3 f
  rw [setIntegral_congr_fun M.O_open.measurableSet e, b, (box_int (by fun_prop)).2]
  --> ⊢ ∫ (y : ℝ) (x : ℝ) (t : ℝ) in -1..1, 2 * π ^ 2 * ↑M.p * ((1 + (t, x, y).2.1) / 2) * (M.r (t, x, y).1 * M.d (t, x, y).1) * f (t, x, y).1 ((1 + (t, x, y).2.1) / 2) (t, x, y).2.2 = 2 * π ^ 2 * ↑M.p * M.I3 f
  simp only [I3, mul_assoc, intervalIntegral.integral_const_mul]

lemma dominant : IntegrableOn (fun x => (M.om (cs x) * (cs x * Wt x)) ^ 2) M.O := by
  have i : IntegrableOn (fun x : ℝ => √(1 - x ^ 2)⁻¹) (Ioo (-1) 1) :=
    Polynomial.Chebyshev.intervalIntegrable_sqrt_one_sub_sq_inv.1.mono_set Ioo_subset_Ioc_self
  have j : IntegrableOn (fun t => 16 * π ^ 2 * M.p * (M.r t * M.d t)) (Ioo (-1) 1) :=
    (Continuous.integrableOn_Icc (by fun_prop)).mono_set Ioo_subset_Icc_self
  have k := Integrable.mul_prod j (Integrable.mul_prod i i)
  --> k : Integrable (fun z => 16 * π ^ 2 * ↑M.p * (M.r z.1 * M.d z.1) * (√(1 - z.2.1 ^ 2)⁻¹ * √(1 - z.2.2 ^ 2)⁻¹)) ((volume.restrict (Ioo (-1) 1)).prod ((volume.restrict (Ioo (-1) 1)).prod (volume.restrict (Ioo (-1) 1))))
  simp only [Measure.prod_restrict] at k
  --> k : Integrable … ((volume.prod (volume.prod volume)).restrict (Ioo (-1) 1 ×ˢ Ioo (-1) 1 ×ˢ Ioo (-1) 1))
  refine (M.O_transfer (f := fun q => 4 / ((1 + q.2.1) / 2 * (1 - ((1 + q.2.1) / 2 * q.2.2) ^ 2))) (by fun_prop)
    (Integrable.mono' k (Measurable.aestronglyMeasurable (by fun_prop)) ?_)).1.congr_fun ?_ M.O_open.measurableSet
  --> ⊢ ∀ᵐ (a : ℝ × ℝ × ℝ) ∂volume.restrict box, ‖2 * π ^ 2 * ↑M.p * ((1 + a.2.1) / 2) * (M.r a.1 * M.d a.1) * (4 / ((1 + a.2.1) / 2 * (1 - ((1 + a.2.1) / 2 * a.2.2) ^ 2)))‖ ≤ 16 * π ^ 2 * ↑M.p * (M.r a.1 * M.d a.1) * (√(1 - a.2.1 ^ 2)⁻¹ * √(1 - a.2.2 ^ 2)⁻¹)
  · refine (ae_restrict_mem box_meas).mono ?_
    --> ⊢ ∀ x ∈ box, ‖2 * π ^ 2 * ↑M.p * ((1 + x.2.1) / 2) * (M.r x.1 * M.d x.1) * (4 / ((1 + x.2.1) / 2 * (1 - ((1 + x.2.1) / 2 * x.2.2) ^ 2)))‖ ≤ 16 * π ^ 2 * ↑M.p * (M.r x.1 * M.d x.1) * (√(1 - x.2.1 ^ 2)⁻¹ * √(1 - x.2.2 ^ 2)⁻¹)
    rintro ⟨t, x, y⟩ ⟨⟨t1, -⟩, ⟨x1, x2⟩, y1, y2⟩
    --> t x y : ℝ;  t1 : -1 < (t, x, y).1;  x1 : -1 < (t, x, y).2.1;  x2 : (t, x, y).2.1 < 1
    --> y1 : -1 < (t, x, y).2.2;  y2 : (t, x, y).2.2 < 1
    --> ⊢ ‖2 * π ^ 2 * ↑M.p * ((1 + (t, x, y).2.1) / 2) * (M.r (t, x, y).1 * M.d (t, x, y).1) * (4 / ((1 + (t, x, y).2.1) / 2 * (1 - ((1 + (t, x, y).2.1) / 2 * (t, x, y).2.2) ^ 2)))‖ ≤ 16 * π ^ 2 * ↑M.p * (M.r (t, x, y).1 * M.d (t, x, y).1) * (√(1 - (t, x, y).2.1 ^ 2)⁻¹ * √(1 - (t, x, y).2.2 ^ 2)⁻¹)
    dsimp only at *
    --> t1 : -1 < t;  x1 : -1 < x;  x2 : x < 1;  y1 : -1 < y;  y2 : y < 1
    --> ⊢ ‖2 * π ^ 2 * ↑M.p * ((1 + x) / 2) * (M.r t * M.d t) * (4 / ((1 + x) / 2 * (1 - ((1 + x) / 2 * y) ^ 2)))‖ ≤ 16 * π ^ 2 * ↑M.p * (M.r t * M.d t) * (√(1 - x ^ 2)⁻¹ * √(1 - y ^ 2)⁻¹)
    have := M.r_pos t1; have := M.d_pos t
    --> this✝ : 0 < M.r t;  this : 0 < M.d t
    have : 0 < 1 + x := by linarith
    have a : 0 < 1 - x ^ 2 := by nlinarith
    have b : 0 < 1 - y ^ 2 := by nlinarith
    have c : 1 - y ^ 2 ≤ 1 - ((1 + x) / 2 * y) ^ 2 := by
      linear_combination y ^ 2 * (a.le / 4 + x2.le / 2)
    have d : 1 - x ^ 2 ≤ 4 * (1 - ((1 + x) / 2 * y) ^ 2) := by
      linear_combination (1 + x) ^ 2 * b.le + 2 * x2.le
    generalize 1 - ((1 + x) / 2 * y) ^ 2 = w at c d
    --> w : ℝ;  c : 1 - y ^ 2 ≤ w;  d : 1 - x ^ 2 ≤ 4 * w  ⊢ ‖… * (4 / ((1 + x) / 2 * w))‖ ≤ …
    have := b.trans_le c
    --> this : 0 < w
    have e : (2 * w)⁻¹ ≤ √(1 - x ^ 2)⁻¹ * √(1 - y ^ 2)⁻¹ := by
      rw [← sqrt_mul (by positivity), ← mul_inv, sqrt_inv]
      --> ⊢ (2 * w)⁻¹ ≤ (√((1 - x ^ 2) * (1 - y ^ 2)))⁻¹
      exact inv_anti₀ (by positivity) (sqrt_le_iff.2 ⟨by positivity, by nlinarith⟩)
    rw [norm_of_nonneg (by positivity)]
    --> ⊢ 2 * π ^ 2 * ↑M.p * ((1 + x) / 2) * (M.r t * M.d t) * (4 / ((1 + x) / 2 * w)) ≤ 16 * π ^ 2 * ↑M.p * (M.r t * M.d t) * (√(1 - x ^ 2)⁻¹ * √(1 - y ^ 2)⁻¹)
    exact le_trans (le_of_eq (by field_simp; ring)) (mul_le_mul_of_nonneg_left e (by positivity))
  --> ⊢ EqOn (fun x => Wt x * M.om (cs x) ^ 2 * (4 / ((1 + (M.q x).2.1) / 2 * (1 - ((1 + (M.q x).2.1) / 2 * (M.q x).2.2) ^ 2)))) … M.O
  · rintro x ⟨a, b, c, -⟩
    --> x : Cfg;  a : 0 < ‖x 0‖;  b : 0 < ‖x 1‖;  c : 0 < ‖x 0 - x 1‖
    --> ⊢ (fun x => Wt x * M.om (cs x) ^ 2 * (4 / ((1 + (M.q x).2.1) / 2 * (1 - ((1 + (M.q x).2.1) / 2 * (M.q x).2.2) ^ 2)))) x = (fun x => (M.om (cs x) * (cs x * Wt x)) ^ 2) x
    have e : 1 - (cx x * cy x) ^ 2 = 4 * ‖x 0‖ * ‖x 1‖ / cs x ^ 2 := by unfold cx cy cs; field_simp; /-> ⊢ (‖x 0‖ + ‖x 1‖) ^ 2 - (‖x 0‖ + -‖x 1‖) ^ 2 = ‖x 0‖ * ‖x 1‖ * 4 -/ ring
    simp only [q, show ∀ x : ℝ, (1 + (2 * x - 1)) / 2 = x from fun x => by ring, e]
    --> ⊢ Wt x * M.om (cs x) ^ 2 * (4 / (cx x * (4 * ‖x 0‖ * ‖x 1‖ / cs x ^ 2))) = (M.om (cs x) * (cs x * Wt x)) ^ 2
    generalize M.om _ = w
    --> w : ℝ  ⊢ Wt x * w ^ 2 * (4 / (cx x * (4 * ‖x 0‖ * ‖x 1‖ / cs x ^ 2))) = (w * (cs x * Wt x)) ^ 2
    unfold cx cs Wt; field_simp; /-> ⊢ w ^ 2 * (‖x 0‖ + ‖x 1‖) = (‖x 1‖ + ‖x 0‖) * w ^ 2 -/ ring
end RMap

end He
end

/-! ## Legendre polynomials, and the kinetic operator acting on coefficients -/
noncomputable section
namespace He
open Finset

/-- A Legendre polynomial and its derivative. -/
def LPD : ℕ → ℝ → ℝ × ℝ
  | 0, _ => (1, 0)
  | n + 1, y => (y * (LPD n y).1 - (1 - y ^ 2) * (LPD n y).2 / (n + 1), (n + 1) * (LPD n y).1 + y * (LPD n y).2)
def LP (n : ℕ) (y : ℝ) : ℝ := (LPD n y).1
def LD (n : ℕ) (y : ℝ) : ℝ := (LPD n y).2
@[simp] lemma LP_zero : LP 0 = fun _ => 1 := rfl
@[simp] lemma LD_zero : LD 0 = fun _ => 0 := rfl
lemma LP_succ (n) : LP (n + 1) = fun y => y * LP n y - (1 - y ^ 2) * LD n y / (n + 1) := rfl
lemma LD_succ (n) : LD (n + 1) = fun y => (n + 1) * LP n y + y * LD n y := rfl

lemma LP_der (n y) : HasDerivAt (LP n) (LD n y) y ∧
    ∃ D, HasDerivAt (LD n) D y ∧ (1 - y ^ 2) * D = 2 * y * LD n y - n * (n + 1) * LP n y := by
  induction n with
  --> ⊢ HasDerivAt (LP 0) (LD 0 y) y ∧ ∃ D, HasDerivAt (LD 0) D y ∧ (1 - y ^ 2) * D = 2 * y * LD 0 y - ↑0 * (↑0 + 1) * LP 0 y
  | zero => exact ⟨hasDerivAt_const _ _, 0, hasDerivAt_const _ _, by simp⟩
  | succ n ih =>
    --> ih : HasDerivAt (LP n) (LD n y) y ∧ ∃ D, HasDerivAt (LD n) D y ∧ (1 - y ^ 2) * D = 2 * y * LD n y - ↑n * (↑n + 1) * LP n y
    --> ⊢ HasDerivAt (LP (n + 1)) (LD (n + 1) y) y ∧ ∃ D, HasDerivAt (LD (n + 1)) D y ∧ (1 - y ^ 2) * D = 2 * y * LD (n + 1) y - ↑(n + 1) * (↑(n + 1) + 1) * LP (n + 1) y
    obtain ⟨a, D, b, c⟩ := ih
    --> a : HasDerivAt (LP n) (LD n y) y;  D : ℝ;  b : HasDerivAt (LD n) D y
    --> c : (1 - y ^ 2) * D = 2 * y * LD n y - ↑n * (↑n + 1) * LP n y
    rw [LP_succ, LD_succ]
    --> ⊢ HasDerivAt (fun y => y * LP n y - (1 - y ^ 2) * LD n y / (↑n + 1)) ((fun y => (↑n + 1) * LP n y + y * LD n y) y) y ∧ ∃ D, HasDerivAt (fun y => (↑n + 1) * LP n y + y * LD n y) D y ∧ (1 - y ^ 2) * D = 2 * y * (fun y => (↑n + 1) * LP n y + y * LD n y) y - ↑(n + 1) * (↑(n + 1) + 1) * (fun y => y * LP n y - (1 - y ^ 2) * LD n y / (↑n + 1)) y
    refine ⟨(((hasDerivAt_id' y).fun_mul a).fun_sub (((((hasDerivAt_id' y).fun_pow 2).const_sub 1).fun_mul b).div_const _)).congr_deriv ?_,
      _, (a.const_mul _).fun_add ((hasDerivAt_id' y).fun_mul b), ?_⟩
    --> ⊢ 1 * LP n y + y * LD n y - (-(↑2 * y ^ (2 - 1) * 1) * LD n y + (1 - y ^ 2) * D) / (↑n + 1) = …
    · rw [c]; norm_num; field_simp; /-> ⊢ (LP n y + y * LD n y) * (↑n + 1) - (-(y * LD n y * 2) + (y * LD n y * 2 - LP n y * ↑n * (↑n + 1))) = (↑n + 1) * (LP n y * (↑n + 1) + y * LD n y) -/ ring
    --> ⊢ (1 - y ^ 2) * ((↑n + 1) * LD n y + (1 * LD n y + y * D)) = …
    · push_cast; field_simp; /-> ⊢ (1 - y ^ 2) * ((↑n + 1) * LD n y + (LD n y + y * D)) = y * 2 * ((↑n + 1) * LP n y + y * LD n y) - (↑n + 1 + 1) * (y * (↑n + 1) * LP n y - (1 - y ^ 2) * LD n y) -/ linear_combination y * c

@[fun_prop] lemma LP_sm (n) {k} : ContDiff ℝ k (LP n) := by
  suffices ContDiff ℝ k (LP n) ∧ ContDiff ℝ k (LD n) from this.1
  induction n with
  --> ⊢ ContDiff ℝ k (LP 0) ∧ ContDiff ℝ k (LD 0)
  | zero => exact ⟨contDiff_const, contDiff_const⟩
  --> ih : ContDiff ℝ k (LP n) ∧ ContDiff ℝ k (LD n)
  --> ⊢ ContDiff ℝ k (LP (n + 1)) ∧ ContDiff ℝ k (LD (n + 1))
  | succ n ih => obtain ⟨a, b⟩ := ih; rw [LP_succ, LD_succ]; /-> a : ContDiff ℝ k (LP n);  b : ContDiff ℝ k (LD n)  ⊢ (ContDiff ℝ k fun y => y * LP n y - (1 - y ^ 2) * LD n y / (↑n + 1)) ∧ ContDiff ℝ k fun y => (↑n + 1) * LP n y + y * LD n y -/ constructor <;> fun_prop
@[fun_prop] lemma LP_cont (n) : Continuous (LP n) := (LP_sm n (k := 0)).continuous

lemma LP_rec (n : ℕ) (y) : LP (n + 2) y = ((2 * n + 3) * y * LP (n + 1) y - (n + 1) * LP n y) / (n + 2) := by
  simp only [LP_succ, LD_succ]; push_cast; field_simp; /-> ⊢ (y * (y * LP n y * (↑n + 1) - (1 - y ^ 2) * LD n y) * (↑n + 1 + 1) - (1 - y ^ 2) * (↑n + 1) * (LP n y * (↑n + 1) + y * LD n y)) * (↑n + 2) = (↑n + 1 + 1) * (y * (y * LP n y * (↑n + 1) - (1 - y ^ 2) * LD n y) * (↑n * 2 + 3) - LP n y * (↑n + 1) ^ 2) -/ ring

lemma LP_abs (n) {y : ℝ} (h : |y| ≤ 1) : |LP n y| ≤ 1 := by
  have p : 0 ≤ 1 - y ^ 2 := sub_nonneg.2 ((sq_le_one_iff_abs_le_one y).2 h)
  suffices LP n y ^ 2 + (1 - y ^ 2) * LD n y ^ 2 / (n + 1) ^ 2 ≤ 1 from
    (sq_le_one_iff_abs_le_one _).1 (le_trans (le_add_of_nonneg_right (by positivity)) this)
  --> ⊢ LP n y ^ 2 + (1 - y ^ 2) * LD n y ^ 2 / (↑n + 1) ^ 2 ≤ 1
  induction n with
  --> ⊢ LP 0 y ^ 2 + (1 - y ^ 2) * LD 0 y ^ 2 / (↑0 + 1) ^ 2 ≤ 1
  | zero => simp
  | succ n ih =>
    --> ih : LP n y ^ 2 + (1 - y ^ 2) * LD n y ^ 2 / (↑n + 1) ^ 2 ≤ 1
    --> ⊢ LP (n + 1) y ^ 2 + (1 - y ^ 2) * LD (n + 1) y ^ 2 / (↑(n + 1) + 1) ^ 2 ≤ 1
    calc _ ≤ LP (n + 1) y ^ 2 + (1 - y ^ 2) * LD (n + 1) y ^ 2 / (n + 1) ^ 2 := by gcongr; /-> ⊢ n ≤ n + 1 -/ simp
      _ = _ := by simp only [LP_succ, LD_succ]; field_simp; /-> ⊢ (y * LP n y * (↑n + 1) - (1 - y ^ 2) * LD n y) ^ 2 + (1 - y ^ 2) * (LP n y * (↑n + 1) + y * LD n y) ^ 2 = LP n y ^ 2 * (↑n + 1) ^ 2 + (1 - y ^ 2) * LD n y ^ 2 -/ ring
      _ ≤ 1 := ih

lemma LP_even (k y) : LP (2 * k) (-y) = LP (2 * k) y := by
  suffices ∀ n, LP n (-y) = (-1) ^ n * LP n y ∧ LD n (-y) = -(-1) ^ n * LD n y by simp [(this _).1]
  intro n
  --> n : ℕ
  induction n with
  --> ⊢ LP 0 (-y) = (-1) ^ 0 * LP 0 y ∧ LD 0 (-y) = -(-1) ^ 0 * LD 0 y
  | zero => simp
  --> ih : LP n (-y) = (-1) ^ n * LP n y ∧ LD n (-y) = -(-1) ^ n * LD n y
  --> ⊢ LP (n + 1) (-y) = (-1) ^ (n + 1) * LP (n + 1) y ∧ LD (n + 1) (-y) = -(-1) ^ (n + 1) * LD (n + 1) y
  | succ n ih => simp only [LP_succ, LD_succ, ih.1, ih.2]; /-> ⊢ -y * ((-1) ^ n * LP n y) - (1 - (-y) ^ 2) * (-(-1) ^ n * LD n y) / (↑n + 1) = (-1) ^ (n + 1) * (y * LP n y - (1 - y ^ 2) * LD n y / (↑n + 1)) ∧ (↑n + 1) * ((-1) ^ n * LP n y) + -y * (-(-1) ^ n * LD n y) = -(-1) ^ (n + 1) * ((↑n + 1) * LP n y + y * LD n y) -/ constructor <;> ring

/-- `y² P_c` and `(1 - y²) y P_c'` in terms of `P_(c - 2 + 2i)`. -/
def Y2 (i : ℕ) (c : ℝ) : ℝ := if i = 0 then c * (c - 1) / ((2 * c + 1) * (2 * c - 1))
  else if i = 1 then (2 * c * (c + 1) - 1) / ((2 * c - 1) * (2 * c + 3)) else (c + 1) * (c + 2) / ((2 * c + 1) * (2 * c + 3))
def GD (i : ℕ) (c : ℝ) : ℝ := if i = 0 then (c + 1) * Y2 0 c
  else if i = 1 then c * (c + 1) / ((2 * c - 1) * (2 * c + 3)) else -c * Y2 2 c

lemma LP_tri (k : ℕ) (y : ℝ) : y ^ 2 * LP (2 * k) y = ∑ i ∈ range 3, Y2 i (2 * k) * LP (2 * (k + i - 1)) y ∧
    (1 - y ^ 2) * y * LD (2 * k) y = ∑ i ∈ range 3, GD i (2 * k) * LP (2 * (k + i - 1)) y := by
  rcases k with _ | k
  --> ⊢ y ^ 2 * LP (2 * 0) y = ∑ i ∈ range 3, Y2 i (2 * ↑0) * LP (2 * (0 + i - 1)) y ∧ (1 - y ^ 2) * y * LD (2 * 0) y = ∑ i ∈ range 3, GD i (2 * ↑0) * LP (2 * (0 + i - 1)) y
  · norm_num [sum_range_succ, Y2, GD, LP_succ, LD_succ]; /-> ⊢ y ^ 2 = 1 / 3 + 2 / 3 * (y * y - (1 - y ^ 2) / 2) -/ ring
  --> ⊢ y ^ 2 * LP (2 * (k + 1)) y = ∑ i ∈ range 3, Y2 i (2 * ↑(k + 1)) * LP (2 * (k + 1 + i - 1)) y ∧ (1 - y ^ 2) * y * LD (2 * (k + 1)) y = ∑ i ∈ range 3, GD i (2 * ↑(k + 1)) * LP (2 * (k + 1 + i - 1)) y
  · have e : ∀ i, 2 * (k + 1 + i - 1) = 2 * k + 2 * i := fun i => by omega
    have f : 2 * (2 * ((k + 1 : ℕ) : ℝ)) - 1 = 4 * k + 3 := by push_cast; /-> ⊢ 2 * (2 * (↑k + 1)) - 1 = 4 * ↑k + 3 -/ ring
    simp only [e, Y2, GD, f]
    simp only [sum_range_succ, Nat.mul_succ, LP_succ, LD_succ, ← add_assoc]
    norm_num
    constructor <;> field_simp <;> ring

/-- The coefficient of `x^(m - 1 + 2j) P_(c - 2 + 2i) (s ∂ₛ)^e` in the kinetic operator applied to `x^m P_c`. -/
def co (i j e : ℕ) (c m : ℝ) : ℝ :=
  let o : ℝ := if i = 1 then 1 else 0
  if j = 0 then (if e = 0 then o * (m * (m + 1) - c * (c + 1)) else 0)
  else if j = 1 then (if e = 0 then Y2 i c * (m * (m - 1) - c * (c + 1)) - o * m * (m + 3) - 2 * GD i c
    else if e = 1 then 3 * o - 2 * m * Y2 i c - 2 * GD i c else o)
  else Y2 i c * (if e = 0 then -m * (m + 1) else if e = 1 then 2 * m + 1 else -1)

def stencil (g : ℕ → ℕ → ℕ → ℝ) (k m : ℕ) : ℝ := ∑ i ∈ range 3, ∑ j ∈ range 3,
  if i ≤ k + 1 ∧ 2 * j ≤ m + 1 then
    ∑ e ∈ range 3, co i j e (2 * (k + 1 - i : ℕ)) (m + 1 - 2 * j : ℕ) * g e (k + 1 - i) (m + 1 - 2 * j) else 0

def ang (K M : ℕ) (g : ℕ → ℕ → ℝ) (x y : ℝ) : ℝ := ∑ k ∈ range K, ∑ m ∈ range M, g k m * x ^ m * LP (2 * k) y

/-- `s² x² (1 - x² y²) Δ / 2` of `A(s) x^m P_2k(y)`, where `a e = (s ∂ₛ)^e A`. -/
def image (a : ℕ → ℝ) (k m : ℕ) (x y : ℝ) : ℝ := x ^ m * ((m * (m + 1) - 2 * k * (2 * k + 1)) * a 0 * LP (2 * k) y
  + x ^ 2 * ((a 2 + 3 * a 1 - m * (m + 3) * a 0) * LP (2 * k) y - 2 * (a 1 + a 0) * ((1 - y ^ 2) * y * LD (2 * k) y)
    + ((m * (m - 1) - 2 * k * (2 * k + 1)) * a 0 - 2 * m * a 1
      - x ^ 2 * (a 2 - (2 * m + 1) * a 1 + m * (m + 1) * a 0)) * (y ^ 2 * LP (2 * k) y)))

lemma image_eq (a k m x y) : image a k m x y = ∑ i ∈ range 3, ∑ j ∈ range 3,
    (∑ e ∈ range 3, co i j e (2 * k) m * a e) * x ^ (m + 2 * j) * LP (2 * (k + i - 1)) y := by
  rw [image, (LP_tri k y).1, (LP_tri k y).2]
  --> ⊢ x ^ m * ((↑m * (↑m + 1) - 2 * ↑k * (2 * ↑k + 1)) * a 0 * LP (2 * k) y + x ^ 2 * ((a 2 + 3 * a 1 - ↑m * (↑m + 3) * a 0) * LP (2 * k) y - 2 * (a 1 + a 0) * ∑ i ∈ range 3, GD i (2 * ↑k) * LP (2 * (k + i - 1)) y + ((↑m * (↑m - 1) - 2 * ↑k * (2 * ↑k + 1)) * a 0 - 2 * ↑m * a 1 - x ^ 2 * (a 2 - (2 * ↑m + 1) * a 1 + ↑m * (↑m + 1) * a 0)) * ∑ i ∈ range 3, Y2 i (2 * ↑k) * LP (2 * (k + i - 1)) y)) = …
  norm_num [sum_range_succ, co]; ring

lemma ang_stencil {K M : ℕ} {g : ℕ → ℕ → ℕ → ℝ} (h : ∀ e k m, g e k m ≠ 0 → k + 1 < K ∧ m + 3 < M ∧ 2 * k ≤ m) (x y : ℝ) :
    x * ang K M (stencil g) x y = ∑ k ∈ range K, ∑ m ∈ range M, image (g · k m) k m x y := by
  simp only [ang, stencil, image_eq]
  --> ⊢ x * ∑ k ∈ range K, ∑ m ∈ range M, (∑ i ∈ range 3, ∑ j ∈ range 3, if i ≤ k + 1 ∧ 2 * j ≤ m + 1 then ∑ e ∈ range 3, co i j e (2 * ↑(k + 1 - i)) ↑(m + 1 - 2 * j) * g e (k + 1 - i) (m + 1 - 2 * j) else 0) * x ^ m * LP (2 * k) y = ∑ x_1 ∈ range K, ∑ x_2 ∈ range M, ∑ i ∈ range 3, ∑ j ∈ range 3, (∑ e ∈ range 3, co i j e (2 * ↑x_1) ↑x_2 * g e x_1 x_2) * x ^ (x_2 + 2 * j) * LP (2 * (x_1 + i - 1)) y
  obtain ⟨f, hf⟩ : ∃ f : ℕ → ℕ → ℕ → ℕ → ℝ, ∀ i j k m : ℕ, ∑ e ∈ range 3, co i j e (2 * k) m * g e k m = f i j k m :=
    ⟨_, fun _ _ _ _ => rfl⟩
  have sup : ∀ i j k m, f i j k m ≠ 0 → k + 1 < K ∧ m + 3 < M ∧ 1 ≤ k + i ∧ 1 ≤ m + 2 * j := by
    intro i j k m H
    --> i j k m : ℕ;  H : f i j k m ≠ 0
    rw [← hf] at H
    --> H : ∑ e ∈ range 3, co i j e (2 * ↑k) ↑m * g e k m ≠ 0
    obtain ⟨e, -, he⟩ := exists_ne_zero_of_sum_ne_zero H
    --> e : ℕ;  he : co i j e (2 * ↑k) ↑m * g e k m ≠ 0
    obtain ⟨a, b, c⟩ := h e k m (right_ne_zero_of_mul he)
    --> a : k + 1 < K;  b : m + 3 < M;  c : 2 * k ≤ m
    refine ⟨a, b, ?_, ?_⟩ <;> by_contra n
    --> n : ¬1 ≤ k + i  ⊢ False
    · obtain ⟨rfl, rfl⟩ : k = 0 ∧ i = 0 := by omega
      simp [co, Y2, GD] at he
    --> n : ¬1 ≤ m + 2 * j  ⊢ False
    · obtain ⟨rfl, rfl, rfl⟩ : k = 0 ∧ m = 0 ∧ j = 0 := by omega
      simp [co] at he
  simp only [hf]
  --> ⊢ x * ∑ x_1 ∈ range K, ∑ x_2 ∈ range M, (∑ x ∈ range 3, ∑ x_3 ∈ range 3, if x ≤ x_1 + 1 ∧ 2 * x_3 ≤ x_2 + 1 then f x x_3 (x_1 + 1 - x) (x_2 + 1 - 2 * x_3) else 0) * x ^ x_2 * LP (2 * x_1) y = ∑ x_1 ∈ range K, ∑ x_2 ∈ range M, ∑ x_3 ∈ range 3, ∑ x_4 ∈ range 3, f x_3 x_4 x_1 x_2 * x ^ (x_2 + 2 * x_4) * LP (2 * (x_1 + x_3 - 1)) y
  simp only [sum_mul, mul_sum]
  --> ⊢ ∑ x_1 ∈ range K, ∑ x_2 ∈ range M, ∑ x_3 ∈ range 3, ∑ i ∈ range 3, x * ((if x_3 ≤ x_1 + 1 ∧ 2 * i ≤ x_2 + 1 then f x_3 i (x_1 + 1 - x_3) (x_2 + 1 - 2 * i) else 0) * x ^ x_2 * LP (2 * x_1) y) = …
  simp only [sum_comm (s := range M) (t := range 3), sum_comm (s := range K) (t := range 3)]
  --> ⊢ ∑ x_1 ∈ range 3, ∑ y_1 ∈ range 3, ∑ x_2 ∈ range K, ∑ x_3 ∈ range M, x * ((if x_1 ≤ x_2 + 1 ∧ 2 * y_1 ≤ x_3 + 1 then f x_1 y_1 (x_2 + 1 - x_1) (x_3 + 1 - 2 * y_1) else 0) * x ^ x_3 * LP (2 * x_2) y) = ∑ x_1 ∈ range 3, ∑ y_1 ∈ range 3, ∑ x_2 ∈ range K, ∑ x_3 ∈ range M, f x_1 y_1 x_2 x_3 * x ^ (x_3 + 2 * y_1) * LP (2 * (x_2 + x_1 - 1)) y
  refine sum_congr rfl fun i hi => sum_congr rfl fun j hj => ?_
  --> i : ℕ;  hi : i ∈ range 3;  j : ℕ;  hj : j ∈ range 3
  --> ⊢ ∑ x_1 ∈ range K, ∑ x_2 ∈ range M, x * ((if i ≤ x_1 + 1 ∧ 2 * j ≤ x_2 + 1 then f i j (x_1 + 1 - i) (x_2 + 1 - 2 * j) else 0) * x ^ x_2 * LP (2 * x_1) y) = ∑ x_1 ∈ range K, ∑ x_2 ∈ range M, f i j x_1 x_2 * x ^ (x_2 + 2 * j) * LP (2 * (x_1 + i - 1)) y
  rw [mem_range] at hi hj
  --> hi : i < 3;  hj : j < 3
  rw [← sum_product', ← sum_product']
  --> ⊢ ∑ x_1 ∈ range K ×ˢ range M, x * ((if i ≤ x_1.1 + 1 ∧ 2 * j ≤ x_1.2 + 1 then f i j (x_1.1 + 1 - i) (x_1.2 + 1 - 2 * j) else 0) * x ^ x_1.2 * LP (2 * x_1.1) y) = ∑ x_1 ∈ range K ×ˢ range M, f i j x_1.1 x_1.2 * x ^ (x_1.2 + 2 * j) * LP (2 * (x_1.1 + i - 1)) y
  have val : ∀ k m, f i j k m ≠ 0 → x * ((if i ≤ k + i - 1 + 1 ∧ 2 * j ≤ m + 2 * j - 1 + 1 then
      f i j (k + i - 1 + 1 - i) (m + 2 * j - 1 + 1 - 2 * j) else 0) * x ^ (m + 2 * j - 1) * LP (2 * (k + i - 1)) y)
      = f i j k m * x ^ (m + 2 * j) * LP (2 * (k + i - 1)) y := fun k m H => by
    --> k m : ℕ;  H : f i j k m ≠ 0
    --> ⊢ x * ((if i ≤ k + i - 1 + 1 ∧ 2 * j ≤ m + 2 * j - 1 + 1 then f i j (k + i - 1 + 1 - i) (m + 2 * j - 1 + 1 - 2 * j) else 0) * x ^ (m + 2 * j - 1) * LP (2 * (k + i - 1)) y) = f i j k m * x ^ (m + 2 * j) * LP (2 * (k + i - 1)) y
    have := sup i j k m H
    --> this : k + 1 < K ∧ m + 3 < M ∧ 1 ≤ k + i ∧ 1 ≤ m + 2 * j
    rw [if_pos (by omega), show k + i - 1 + 1 - i = k by omega, show m + 2 * j - 1 + 1 - 2 * j = m by omega,
      ← pow_sub_one_mul (n := m + 2 * j) (by omega)]
    --> ⊢ x * (f i j k m * x ^ (m + 2 * j - 1) * LP (2 * (k + i - 1)) y) = f i j k m * (x ^ (m + 2 * j - 1) * x) * LP (2 * (k + i - 1)) y
    ring
  symm
  --> ⊢ … = ∑ x_1 ∈ range K ×ˢ range M, x * ((if i ≤ x_1.1 + 1 ∧ 2 * j ≤ x_1.2 + 1 then f i j (x_1.1 + 1 - i) (x_1.2 + 1 - 2 * j) else 0) * x ^ x_1.2 * LP (2 * x_1.1) y)
  refine sum_bij_ne_zero (fun p _ _ => (p.1 + i - 1, p.2 + 2 * j - 1)) (fun p _ H => ?_) (fun p _ H q _ G e => ?_)
    (fun p hp H => ?_) fun p _ H => (val _ _ (left_ne_zero_of_mul (left_ne_zero_of_mul H))).symm
  --> p : ℕ × ℕ;  x✝ : p ∈ range K ×ˢ range M
  --> H : f i j p.1 p.2 * x ^ (p.2 + 2 * j) * LP (2 * (p.1 + i - 1)) y ≠ 0
  --> ⊢ (p.1 + i - 1, p.2 + 2 * j - 1) ∈ range K ×ˢ range M
  · have := sup _ _ _ _ (left_ne_zero_of_mul (left_ne_zero_of_mul H))
    --> this : p.1 + 1 < K ∧ p.2 + 3 < M ∧ 1 ≤ p.1 + i ∧ 1 ≤ p.2 + 2 * j
    simp only [mem_product, mem_range]; /-> ⊢ p.1 + i - 1 < K ∧ p.2 + 2 * j - 1 < M -/ omega
  --> p : ℕ × ℕ;  x✝¹ : p ∈ range K ×ˢ range M
  --> H : f i j p.1 p.2 * x ^ (p.2 + 2 * j) * LP (2 * (p.1 + i - 1)) y ≠ 0;  q : ℕ × ℕ
  --> x✝ : q ∈ range K ×ˢ range M;  G : f i j q.1 q.2 * x ^ (q.2 + 2 * j) * LP (2 * (q.1 + i - 1)) y ≠ 0
  --> e : (p.1 + i - 1, p.2 + 2 * j - 1) = (q.1 + i - 1, q.2 + 2 * j - 1)  ⊢ p = q
  · have := sup _ _ _ _ (left_ne_zero_of_mul (left_ne_zero_of_mul H))
    --> this : p.1 + 1 < K ∧ p.2 + 3 < M ∧ 1 ≤ p.1 + i ∧ 1 ≤ p.2 + 2 * j
    have := sup _ _ _ _ (left_ne_zero_of_mul (left_ne_zero_of_mul G))
    --> this : q.1 + 1 < K ∧ q.2 + 3 < M ∧ 1 ≤ q.1 + i ∧ 1 ≤ q.2 + 2 * j
    simp only [Prod.ext_iff] at e ⊢; /-> e : p.1 + i - 1 = q.1 + i - 1 ∧ p.2 + 2 * j - 1 = q.2 + 2 * j - 1  ⊢ p.1 = q.1 ∧ p.2 = q.2 -/ omega
  --> p : ℕ × ℕ;  hp : p ∈ range K ×ˢ range M
  --> H : x * ((if i ≤ p.1 + 1 ∧ 2 * j ≤ p.2 + 1 then f i j (p.1 + 1 - i) (p.2 + 1 - 2 * j) else 0) * x ^ p.2 * LP (2 * p.1) y) ≠ 0
  --> ⊢ ∃ a, ∃ (_ : a ∈ range K ×ˢ range M) (_ : f i j a.1 a.2 * x ^ (a.2 + 2 * j) * LP (2 * (a.1 + i - 1)) y ≠ 0), (a.1 + i - 1, a.2 + 2 * j - 1) = p
  · have c : i ≤ p.1 + 1 ∧ 2 * j ≤ p.2 + 1 := by by_contra n; /-> n : ¬(i ≤ p.1 + 1 ∧ 2 * j ≤ p.2 + 1)  ⊢ False -/ simp [n] at H
    have z : f i j (p.1 + 1 - i) (p.2 + 1 - 2 * j) ≠ 0 := fun n => by simp [n] at H
    have := sup _ _ _ _ z
    --> this : p.1 + 1 - i + 1 < K ∧ p.2 + 1 - 2 * j + 3 < M ∧ 1 ≤ p.1 + 1 - i + i ∧ 1 ≤ p.2 + 1 - 2 * j + 2 * j
    have e1 : p.1 + 1 - i + i - 1 = p.1 := by omega
    have e2 : p.2 + 1 - 2 * j + 2 * j - 1 = p.2 := by omega
    refine ⟨(p.1 + 1 - i, p.2 + 1 - 2 * j), by simp only [mem_product, mem_range]; omega, ?_, Prod.ext e1 e2⟩
    --> ⊢ f i j (p.1 + 1 - i, p.2 + 1 - 2 * j).1 (p.1 + 1 - i, p.2 + 1 - 2 * j).2 * x ^ ((p.1 + 1 - i, p.2 + 1 - 2 * j).2 + 2 * j) * LP (2 * ((p.1 + 1 - i, p.2 + 1 - 2 * j).1 + i - 1)) y ≠ 0
    rwa [← val _ _ z, e1, e2]

end He
end

/-! ## The trial function and its Laplacian -/
noncomputable section
namespace He
open MeasureTheory Set Real Filter Topology Asymptotics

/-- Near `x`, `f` is smooth, and at `x` it has the gradient `G` and the Laplacian `L`. -/
structure Jet (f : Cfg → ℝ) (x : Cfg) (G : Fin 2 × Fin 3 → ℝ) (L : ℝ) : Prop where
  sm : ∀ᶠ y in 𝓝 x, Sm f y
  gr : ∀ p, pd p f x = G p
  la : lap f x = L

variable {f g : Cfg → ℝ} {x : Cfg}

lemma Jet.const (c : ℝ) : Jet (fun _ => c) x 0 0 := ⟨.of_forall fun _ => contDiffAt_const, by simp, by simp [lap]⟩

lemma Jet.add {G H L K} (a : Jet f x G L) (b : Jet g x H K) : Jet (fun x => f x + g x) x (G + H) (L + K) := by
  have s := a.sm.and b.sm
  --> s : ∀ᶠ (x : Cfg) in 𝓝 x, Sm f x ∧ Sm g x
  obtain ⟨u, v⟩ := s.self_of_nhds
  --> u : Sm f x;  v : Sm g x
  refine ⟨s.mono fun _ h => h.1.add h.2, fun p => by simp [pd_add u v, a.gr, b.gr], ?_⟩
  --> ⊢ lap (fun x => f x + g x) x = L + K
  rw [← a.la, ← b.la, lap, lap, lap, ← Finset.sum_add_distrib]
  --> ⊢ ∑ p, pd p (pd p fun x => f x + g x) x = ∑ x_1, (pd x_1 (pd x_1 f) x + pd x_1 (pd x_1 g) x)
  refine Finset.sum_congr rfl fun p _ => ?_
  --> p : Fin 2 × Fin 3;  x✝ : p ∈ Finset.univ
  --> ⊢ pd p (pd p fun x => f x + g x) x = pd p (pd p f) x + pd p (pd p g) x
  rw [pd_congr (s.mono fun _ h => pd_add h.1 h.2 p), pd_add (sm_pd u p) (sm_pd v p)]

lemma Jet.mul {G H L K} (a : Jet f x G L) (b : Jet g x H K) :
    Jet (fun x => f x * g x) x (f x • H + g x • G) (f x * K + g x * L + 2 * (G ⬝ᵥ H)) := by
  have s := a.sm.and b.sm
  --> s : ∀ᶠ (x : Cfg) in 𝓝 x, Sm f x ∧ Sm g x
  obtain ⟨u, v⟩ := s.self_of_nhds
  --> u : Sm f x;  v : Sm g x
  refine ⟨s.mono fun _ h => h.1.mul h.2, fun p => by simp [pd_mul u v, a.gr, b.gr], ?_⟩
  --> ⊢ lap (fun x => f x * g x) x = f x * K + g x * L + 2 * G ⬝ᵥ H
  simp only [← a.la, ← b.la, lap, dotProduct, Finset.mul_sum, ← Finset.sum_add_distrib]
  --> ⊢ ∑ p, pd p (pd p fun x => f x * g x) x = ∑ x_1, (f x * pd x_1 (pd x_1 g) x + g x * pd x_1 (pd x_1 f) x + 2 * (G x_1 * H x_1))
  refine Finset.sum_congr rfl fun p _ => ?_
  --> p : Fin 2 × Fin 3;  x✝ : p ∈ Finset.univ
  --> ⊢ pd p (pd p fun x => f x * g x) x = f x * pd p (pd p g) x + g x * pd p (pd p f) x + 2 * (G p * H p)
  rw [pd_congr (s.mono fun _ h => pd_mul h.1 h.2 p), pd_add (u.mul (sm_pd v p)) (v.mul (sm_pd u p)),
    pd_mul u (sm_pd v p), pd_mul v (sm_pd u p), a.gr, b.gr]
  --> ⊢ f x * pd p (pd p g) x + H p * G p + (g x * pd p (pd p f) x + G p * H p) = …
  ring

lemma Jet.comp {G L} (a : Jet f x G L) {u u' : ℝ → ℝ} {u'' : ℝ}
    (h : ∀ᶠ t in 𝓝 (f x), ContDiffAt ℝ (⊤ : ℕ∞) u t ∧ HasDerivAt u (u' t) t) (h' : HasDerivAt u' u'' (f x)) :
    Jet (fun x => u (f x)) x (u' (f x) • G) (u' (f x) * L + u'' * (G ⬝ᵥ G)) := by
  have s := a.sm.and (a.sm.self_of_nhds.continuousAt.eventually h)
  --> s : ∀ᶠ (x : Cfg) in 𝓝 x, Sm f x ∧ ContDiffAt ℝ (↑⊤) u (f x) ∧ HasDerivAt u (u' (f x)) (f x)
  obtain ⟨v, -, w⟩ := s.self_of_nhds
  --> v : Sm f x;  w : HasDerivAt u (u' (f x)) (f x)
  refine ⟨s.mono fun _ h => h.2.1.comp _ h.1, fun p => by simp [pd_comp v w, a.gr], ?_⟩
  --> ⊢ lap (fun x => u (f x)) x = u' (f x) * L + u'' * G ⬝ᵥ G
  simp only [← a.la, lap, dotProduct, Finset.mul_sum, ← Finset.sum_add_distrib]
  --> ⊢ ∑ p, pd p (pd p fun x => u (f x)) x = ∑ x_1, (u' (f x) * pd x_1 (pd x_1 f) x + u'' * (G x_1 * G x_1))
  refine Finset.sum_congr rfl fun p _ => ?_
  --> p : Fin 2 × Fin 3;  x✝ : p ∈ Finset.univ
  --> ⊢ pd p (pd p fun x => u (f x)) x = u' (f x) * pd p (pd p f) x + u'' * (G p * G p)
  have : HasFDerivAt (fun x => u' (f x) * pd p f x) _ x :=
    (h'.comp_hasFDerivAt x (sm_diff v).hasFDerivAt).fun_mul (sm_diff (sm_pd v p)).hasFDerivAt
  --> this : HasFDerivAt (fun x => u' (f x) * pd p f x) ((u' ∘ f) x • fderiv ℝ (pd p f) x + pd p f x • u'' • fderiv ℝ f x) x
  rw [pd_congr (s.mono fun _ h => pd_comp h.1 h.2.2 p), ← a.gr, pd, this.fderiv]
  --> ⊢ ((u' ∘ f) x • fderiv ℝ (pd p f) x + pd p f x • u'' • fderiv ℝ f x) (Pi.single p.1 (ev p.2)) = u' (f x) * pd p (pd p f) x + u'' * (pd p f x * pd p f x)
  simp [pd]; /-> ⊢ (fderiv ℝ f x) (Pi.single p.1 (ev p.2)) * (u'' * (fderiv ℝ f x) (Pi.single p.1 (ev p.2))) = u'' * ((fderiv ℝ f x) (Pi.single p.1 (ev p.2)) * (fderiv ℝ f x) (Pi.single p.1 (ev p.2))) -/ ring

lemma Jet.inv {G L} (a : Jet f x G L) (h : f x ≠ 0) :
    Jet (fun x => (f x)⁻¹) x ((-(f x ^ 2)⁻¹) • G) (-(f x ^ 2)⁻¹ * L + 2 / f x ^ 3 * (G ⬝ᵥ G)) :=
  a.comp (u' := fun t => -(t ^ 2)⁻¹) ((eventually_ne_nhds h).mono fun t ht => ⟨contDiffAt_inv ℝ ht, hasDerivAt_inv ht⟩)
    ((((hasDerivAt_id' (f x)).fun_pow 2).fun_inv (pow_ne_zero 2 h)).fun_neg.congr_deriv (by norm_num; /-> ⊢ -(-(2 * f x) / (f x ^ 2) ^ 2) = 2 / f x ^ 3 -/ field_simp))

lemma Jet.sum {ι : Type} {f : ι → Cfg → ℝ} {G : ι → _} {L : ι → ℝ} (s : Finset ι) (h : ∀ i, Jet (f i) x (G i) (L i)) :
    Jet (fun x => ∑ i ∈ s, f i x) x (∑ i ∈ s, G i) (∑ i ∈ s, L i) := by
  classical
  induction s using Finset.induction_on with
  --> ⊢ Jet (fun x => ∑ i ∈ ∅, f i x) x (∑ i ∈ ∅, G i) (∑ i ∈ ∅, L i)
  | empty => simpa using Jet.const 0
  --> i : ι;  hi : i ∉ s;  ih : Jet (fun x => ∑ i ∈ s, f i x) x (∑ i ∈ s, G i) (∑ i ∈ s, L i)
  --> ⊢ Jet (fun x => ∑ i ∈ insert i s, f i x) x (∑ i ∈ insert i s, G i) (∑ i ∈ insert i s, L i)
  | insert i s hi ih => simpa only [Finset.sum_insert hi] using (h i).add ih

lemma jet_linear (l : Cfg →L[ℝ] ℝ) : Jet l x (fun p => l (Pi.single p.1 (ev p.2))) 0 := by
  have : ∀ p, pd p l = fun _ => l (Pi.single p.1 (ev p.2)) := fun p => by ext; /-> p : Fin 2 × Fin 3  ⊢ pd p (⇑l) x✝ = l (Pi.single p.1 (ev p.2)) -/ simp [pd]
  --> this : ∀ (p : Fin 2 × Fin 3), pd p ⇑l = fun x => l (Pi.single p.1 (ev p.2))
  exact ⟨.of_forall fun _ => l.contDiff.contDiffAt, by simp [this], by simp [lap, this]⟩

def nv (a b : ℝ) (x : Cfg) (p : Fin 2 × Fin 3) : ℝ := ![a, b] p.1 * (a * x 0 p.2 + b * x 1 p.2)

lemma norm_sq3 (v : Space) : ‖v‖ ^ 2 = v 0 ^ 2 + v 1 ^ 2 + v 2 ^ 2 := by
  simp [EuclideanSpace.norm_sq_eq, Fin.sum_univ_three]

lemma nv_dot (a b c d : ℝ) : nv a b x ⬝ᵥ nv c d x = (a * c + b * d) * (a * c * ‖x 0‖ ^ 2 + b * d * ‖x 1‖ ^ 2
    + (a * d + b * c) * (‖x 0‖ ^ 2 + ‖x 1‖ ^ 2 - ‖x 0 - x 1‖ ^ 2) / 2) := by
  simp [dotProduct, nv, norm_sq3, Fintype.sum_prod_type, Fin.sum_univ_three]; ring

lemma jet_norm (a b : ℝ) (h : 0 < ‖a • x 0 + b • x 1‖) : Jet (fun x => ‖a • x 0 + b • x 1‖) x
    (‖a • x 0 + b • x 1‖⁻¹ • nv a b x) (2 * (a ^ 2 + b ^ 2) / ‖a • x 0 + b • x 1‖) := by
  obtain ⟨l, hl⟩ : ∃ l : Fin 3 → Cfg →L[ℝ] ℝ, ∀ k x, l k x = a * x 0 k + b * x 1 k :=
    ⟨fun k => (EuclideanSpace.proj k).comp (a • ContinuousLinearMap.proj 0 + b • ContinuousLinearMap.proj 1 : Cfg →L[ℝ] Space), by simp⟩
  have e : ∀ x : Cfg, ∑ k, l k x * l k x = ‖a • x 0 + b • x 1‖ ^ 2 := fun x => by
    --> h : 0 < ‖a • x✝ 0 + b • x✝ 1‖  ⊢ ∑ k, (l k) x * (l k) x = ‖a • x 0 + b • x 1‖ ^ 2
    simp [norm_sq3, hl, Fin.sum_univ_three]; /-> ⊢ (a * (x 0).ofLp 0 + b * (x 1).ofLp 0) * (a * (x 0).ofLp 0 + b * (x 1).ofLp 0) + (a * (x 0).ofLp 1 + b * (x 1).ofLp 1) * (a * (x 0).ofLp 1 + b * (x 1).ofLp 1) + (a * (x 0).ofLp 2 + b * (x 1).ofLp 2) * (a * (x 0).ofLp 2 + b * (x 1).ofLp 2) = (a * (x 0).ofLp 0 + b * (x 1).ofLp 0) ^ 2 + (a * (x 0).ofLp 1 + b * (x 1).ofLp 1) ^ 2 + (a * (x 0).ofLp 2 + b * (x 1).ofLp 2) ^ 2 -/ ring
  have p : 0 < ∑ k, l k x * l k x := by rw [e]; /-> ⊢ 0 < ‖a • x 0 + b • x 1‖ ^ 2 -/ positivity
  have j0 : Jet (fun x => ∑ k, l k x * l k x) x ((2 : ℝ) • nv a b x) (6 * (a ^ 2 + b ^ 2)) := by
    convert Jet.sum (x := x) Finset.univ fun k => (jet_linear (l k)).mul (jet_linear (l k)) using 1
    --> ⊢ 2 • nv a b x = ∑ i, (((l i) x • fun p => (l i) (Pi.single p.1 (ev p.2))) + (l i) x • fun p => (l i) (Pi.single p.1 (ev p.2)))
    · ext ⟨i, k⟩; /-> i : Fin 2;  k : Fin 3  ⊢ (2 • nv a b x) (i, k) = (∑ i, …) (i, k) -/ fin_cases i <;> fin_cases k <;> simp [nv, hl, Fin.sum_univ_three, ev] <;> ring
    --> ⊢ 6 * (a ^ 2 + b ^ 2) = ∑ i, ((l i) x * 0 + (l i) x * 0 + 2 * (fun p => (l i) (Pi.single p.1 (ev p.2))) ⬝ᵥ fun p => (l i) (Pi.single p.1 (ev p.2)))
    · simp [dotProduct, hl, Fintype.sum_prod_type, Fin.sum_univ_three, ev]; /-> ⊢ 6 * (a ^ 2 + b ^ 2) = 2 * (a * a + b * b) + 2 * (a * a + b * b) + 2 * (a * a + b * b) -/ ring
  have j := j0.comp (u' := fun t => 1 / (2 * √t)) ((eventually_ne_nhds p.ne').mono fun t ht => ⟨contDiffAt_sqrt ht, hasDerivAt_sqrt ht⟩)
    ((hasDerivAt_const _ 1).fun_div ((hasDerivAt_sqrt p.ne').const_mul 2) (by positivity))
  --> j : Jet (fun x => √(∑ k, (l k) x * (l k) x)) x ((1 / (2 * √(∑ k, (l k) x * (l k) x))) • 2 • nv a b x) (1 / (2 * √(∑ k, (l k) x * (l k) x)) * (6 * (a ^ 2 + b ^ 2)) + (0 * (2 * √(∑ k, (l k) x * (l k) x)) - 1 * (2 * (1 / (2 * √(∑ k, (l k) x * (l k) x))))) / (2 * √(∑ k, (l k) x * (l k) x)) ^ 2 * 2 • nv a b x ⬝ᵥ 2 • nv a b x)
  have d : nv a b x ⬝ᵥ nv a b x = (a ^ 2 + b ^ 2) * ‖a • x 0 + b • x 1‖ ^ 2 := by
    simp [dotProduct, nv, norm_sq3, Fintype.sum_prod_type, Fin.sum_univ_three]; ring
  simp only [e, sqrt_sq (norm_nonneg _), smul_smul, smul_dotProduct, dotProduct_smul, d, smul_eq_mul] at j
  --> j : Jet (fun x => ‖a • x 0 + b • x 1‖) x ((1 / (2 * ‖a • x 0 + b • x 1‖) * 2) • nv a b x) (1 / (2 * ‖a • x 0 + b • x 1‖) * (6 * (a ^ 2 + b ^ 2)) + (0 * (2 * ‖a • x 0 + b • x 1‖) - 1 * (2 * (1 / (2 * ‖a • x 0 + b • x 1‖)))) / (2 * ‖a • x 0 + b • x 1‖) ^ 2 * (2 * (2 * ((a ^ 2 + b ^ 2) * ‖a • x 0 + b • x 1‖ ^ 2))))
  convert j using 1
  --> ⊢ ‖a • x 0 + b • x 1‖⁻¹ • nv a b x = (1 / (2 * ‖a • x 0 + b • x 1‖) * 2) • nv a b x
  · congr 1; /-> ⊢ ‖a • x 0 + b • x 1‖⁻¹ = 1 / (2 * ‖a • x 0 + b • x 1‖) * 2 -/ field_simp
  --> ⊢ 2 * (a ^ 2 + b ^ 2) / ‖a • x 0 + b • x 1‖ = 1 / (2 * ‖a • x 0 + b • x 1‖) * (6 * (a ^ 2 + b ^ 2)) + (0 * (2 * ‖a • x 0 + b • x 1‖) - 1 * (2 * (1 / (2 * ‖a • x 0 + b • x 1‖)))) / (2 * ‖a • x 0 + b • x 1‖) ^ 2 * (2 * (2 * ((a ^ 2 + b ^ 2) * ‖a • x 0 + b • x 1‖ ^ 2)))
  · field_simp; /-> ⊢ 2 ^ 2 * (a ^ 2 + b ^ 2) = (a ^ 2 + b ^ 2) * (6 + 2 * (2 * ‖a • x 0 + b • x 1‖ ^ 2 * 0 - 1)) -/ ring

lemma jet_term (h0 : 0 < ‖x 0‖) (h1 : 0 < ‖x 1‖) (h2 : 0 < ‖x 0 - x 1‖) {A : ℕ → ℝ → ℝ}
    (hA : ∀ s > 0, ContDiffAt ℝ (⊤ : ℕ∞) (A 0) s ∧ ∀ e < 2, HasDerivAt (A e) (A (e + 1) s / s) s) (k m : ℕ) :
    ∃ G, Jet (fun x => A 0 (cs x) * cx x ^ m * LP (2 * k) (cy x)) x G
      (Wt x / (2 * cx x) * image (A · (cs x)) k m (cx x) (cy x)) := by
  have j0 := jet_norm (x := x) 1 0 (by simpa using h0)
  --> j0 : Jet (fun x => ‖1 • x 0 + 0 • x 1‖) x (‖1 • x 0 + 0 • x 1‖⁻¹ • nv 1 0 x) (2 * (1 ^ 2 + 0 ^ 2) / ‖1 • x 0 + 0 • x 1‖)
  have j1 := jet_norm (x := x) 0 1 (by simpa using h1)
  --> j1 : Jet (fun x => ‖0 • x 0 + 1 • x 1‖) x (‖0 • x 0 + 1 • x 1‖⁻¹ • nv 0 1 x) (2 * (0 ^ 2 + 1 ^ 2) / ‖0 • x 0 + 1 • x 1‖)
  have j2 := jet_norm (x := x) 1 (-1) (by simpa [← sub_eq_add_neg] using h2)
  --> j2 : Jet (fun x => ‖1 • x 0 + -1 • x 1‖) x (‖1 • x 0 + -1 • x 1‖⁻¹ • nv 1 (-1) x) (2 * (1 ^ 2 + (-1) ^ 2) / ‖1 • x 0 + -1 • x 1‖)
  simp only [one_smul, zero_smul, add_zero, zero_add, neg_smul, ← sub_eq_add_neg] at j0 j1 j2
  --> j0 : Jet (fun x => ‖x 0‖) x (‖x 0‖⁻¹ • nv 1 0 x) (2 * (1 ^ 2 + 0 ^ 2) / ‖x 0‖)
  --> j1 : Jet (fun x => ‖x 1‖) x (‖x 1‖⁻¹ • nv 0 1 x) (2 * (0 ^ 2 + 1 ^ 2) / ‖x 1‖)
  --> j2 : Jet (fun x => ‖x 0 - x 1‖) x (‖x 0 - x 1‖⁻¹ • nv 1 (-1) x) (2 * (1 ^ 2 + (-1) ^ 2) / ‖x 0 - x 1‖)
  have ps : 0 < cs x := add_pos h0 h1
  have px : 0 < cx x := by unfold cx; /-> ⊢ 0 < ‖x 0 - x 1‖ * (cs x)⁻¹ -/ positivity
  have js : Jet cs x _ _ := j0.add j1
  --> js : Jet cs x (‖x 0‖⁻¹ • nv 1 0 x + ‖x 1‖⁻¹ • nv 0 1 x) (2 * (1 ^ 2 + 0 ^ 2) / ‖x 0‖ + 2 * (0 ^ 2 + 1 ^ 2) / ‖x 1‖)
  have jx : Jet cx x _ _ := j2.mul (js.inv ps.ne')
  have jy : Jet cy x _ _ := (j0.add ((Jet.const (-1)).mul j1)).mul (j2.inv h2.ne')
  obtain ⟨D, hD, ode⟩ := (LP_der (2 * k) (cy x)).2
  --> D : ℝ;  hD : HasDerivAt (LD (2 * k)) D (cy x)
  --> ode : (1 - cy x ^ 2) * D = 2 * cy x * LD (2 * k) (cy x) - ↑(2 * k) * (↑(2 * k) + 1) * LP (2 * k) (cy x)
  have pw : ∀ t : ℝ, t ≠ 0 → HasDerivAt (fun t : ℝ => t ^ m) (m * t ^ m / t) t := fun t ht =>
    (hasDerivAt_pow m t).congr_deriv (by rcases m with _ | m <;> simp [pow_succ]; /-> t : ℝ;  ht : t ≠ 0  ⊢ (↑m + 1) * t ^ m = (↑m + 1) * (t ^ m * t) / t -/ field_simp)
  have j := ((js.comp (u' := fun s => A 1 s / s) ((eventually_gt_nhds ps).mono fun s hs => ⟨(hA s hs).1, (hA s hs).2 0 (by simp)⟩)
    (((hA _ ps).2 1 (by simp)).fun_div (hasDerivAt_id' _) ps.ne')).mul
    (jx.comp (u := fun t => t ^ m) (u' := fun t => m * t ^ m / t) ((eventually_ne_nhds px.ne').mono fun t ht => ⟨by fun_prop, pw t ht⟩)
      (((pw _ px.ne').const_mul _).fun_div (hasDerivAt_id' _) px.ne'))).mul
    (jy.comp (.of_forall fun y => ⟨(LP_sm (2 * k)).contDiffAt, (LP_der _ y).1⟩) hD)
  refine ⟨_, j.sm, j.gr, j.la.trans ?_⟩
  clear j jx jy js j0 j1 j2
  refine Eq.trans (b := Wt x / (2 * cx x) * (image (A · (cs x)) k m (cx x) (cy x) + cx x ^ m * A 0 (cs x) * (1 + (cx x * cy x) ^ 2)
    * ((1 - cy x ^ 2) * D - (2 * cy x * LD (2 * k) (cy x) - (2 * k : ℕ) * ((2 * k : ℕ) + 1) * LP (2 * k) (cy x))))) ?_ (by simp [ode])
  simp only [smul_dotProduct, dotProduct_smul, add_dotProduct, dotProduct_add, zero_dotProduct, dotProduct_zero, smul_eq_mul, nv_dot,
    image, Nat.reduceAdd]
  generalize A 0 _ = a0; generalize A 1 _ = a1; generalize A 2 _ = a2
  --> a0 a1 a2 : ℝ  ⊢ (long)
  generalize LP _ _ = P; generalize LD _ _ = P'; generalize cx x ^ m = B
  --> P P' B : ℝ  ⊢ (long)
  unfold cx cy cs Wt
  generalize ‖x 0‖ = a at h0; generalize ‖x 1‖ = b at h1; generalize ‖x 0 - x 1‖ = u at h2
  --> a : ℝ;  h0 : 0 < a;  b : ℝ;  h1 : 0 < b;  u : ℝ;  h2 : 0 < u  ⊢ (long)
  have ps := add_pos h0 h1
  --> ps : 0 < a + b  ⊢ (long)
  rw [inv_add_inv h0.ne' h1.ne']
  generalize hs : a + b = s at ps
  --> s : ℝ;  hs : a + b = s;  ps : 0 < s  ⊢ (long)
  norm_num only [mul_zero, zero_mul, add_zero, zero_add, mul_one, one_mul, zero_div, Nat.cast_mul]
  field_simp
  subst hs
  --> ps : 0 < a + b  ⊢ (long)
  ring

/-! ### Bounds near the singular set -/

def Tame (O : Set Cfg) (w f : Cfg → ℝ) : Prop :=
  (∀ x ∈ O, Sm f x) ∧ f =O[𝓟 O] w ∧ ∀ p, pd p f =O[𝓟 O] fun x => w x * (cs x * Wt x)

variable {O : Set Cfg} {v w : Cfg → ℝ}

lemma big_congr (h : f =O[𝓟 O] v) (a : ∀ x ∈ O, g x = f x) (b : ∀ x ∈ O, v x = w x) : g =O[𝓟 O] w :=
  h.congr' (eventually_principal.2 fun x hx => (a x hx).symm) (eventually_principal.2 b)

lemma big_le (c : ℝ) (a : ∀ x ∈ O, |f x| ≤ c * w x) : f =O[𝓟 O] w :=
  isBigO_principal.2 ⟨|c|, fun x hx => (a x hx).trans ((le_abs_self _).trans_eq (abs_mul _ _))⟩

lemma Tame.const (c : ℝ) : Tame O (fun _ => 1) fun _ => c :=
  ⟨fun _ _ => contDiffAt_const, isBigO_const_one ℝ c _, fun p => by simpa using isBigO_zero _ _⟩
lemma Tame.add (a : Tame O w f) (b : Tame O w g) : Tame O w fun x => f x + g x :=
  ⟨fun x h => (a.1 x h).add (b.1 x h), a.2.1.add b.2.1, fun p =>
    big_congr ((a.2.2 p).add (b.2.2 p)) (fun x h => pd_add (a.1 x h) (b.1 x h) p) fun _ _ => rfl⟩
lemma Tame.mul (a : Tame O v f) (b : Tame O w g) : Tame O (fun x => v x * w x) fun x => f x * g x :=
  ⟨fun x h => (a.1 x h).mul (b.1 x h), a.2.1.mul b.2.1, fun p =>
    big_congr (((a.2.1.mul (b.2.2 p)).congr_right fun x => by ring).add ((b.2.1.mul (a.2.2 p)).congr_right fun x => by ring))
      (fun x h => pd_mul (a.1 x h) (b.1 x h) p) fun _ _ => rfl⟩
lemma Tame.mono (a : Tame O v f) (b : v =O[𝓟 O] w) : Tame O w f :=
  ⟨a.1, a.2.1.trans b, fun p => (a.2.2 p).trans (b.mul (isBigO_refl _ _))⟩
lemma Tame.mul1 (a : Tame O v f) (b : Tame O (fun _ => 1) g) : Tame O v fun x => f x * g x := by
  simpa only [mul_one] using a.mul b
lemma Tame.sum {f : ℕ → Cfg → ℝ} (h : ∀ i, Tame O (fun _ => 1) (f i)) (n : ℕ) :
    Tame O (fun _ => 1) fun x => ∑ i ∈ Finset.range n, f i x := by
  induction n with
  --> ⊢ Tame O (fun x => 1) fun x => ∑ i ∈ Finset.range 0, f i x
  | zero => simpa using Tame.const 0
  --> ih : Tame O (fun x => 1) fun x => ∑ i ∈ Finset.range n, f i x
  --> ⊢ Tame O (fun x => 1) fun x => ∑ i ∈ Finset.range (n + 1), f i x
  | succ n ih => simpa only [Finset.sum_range_succ] using ih.add (h n)
lemma Tame.comp (a : Tame O (fun _ => 1) f) (u : ℝ → ℝ) (hu : ContDiff ℝ (⊤ : ℕ∞) u) : Tame O (fun _ => 1) fun x => u (f x) := by
  obtain ⟨C, hC⟩ := isBigO_principal.1 a.2.1
  --> C : ℝ;  hC : ∀ x ∈ O, ‖f x‖ ≤ C * ‖1‖
  have b : ∀ u : ℝ → ℝ, Continuous u → (fun x => u (f x)) =O[𝓟 O] fun _ => (1 : ℝ) := fun u hu => by
    --> hu✝ : ContDiff ℝ (↑⊤) u✝;  hu : Continuous u  ⊢ (fun x => u (f x)) =O[𝓟 O] fun x => 1
    obtain ⟨D, hD⟩ := (isCompact_closedBall (0 : ℝ) C).exists_bound_of_continuousOn hu.continuousOn
    --> D : ℝ;  hD : ∀ x ∈ Metric.closedBall 0 C, ‖u x‖ ≤ D
    exact big_le D fun x hx => by simpa using hD (f x) (by simpa using hC x hx)
  --> b : ∀ (u : ℝ → ℝ), Continuous u → (fun x => u (f x)) =O[𝓟 O] fun x => 1
  exact ⟨fun x h => hu.contDiffAt.comp x (a.1 x h), b u hu.continuous, fun p =>
    big_congr ((b _ (hu.continuous_deriv (by simp))).mul (a.2.2 p))
      (fun x h => pd_comp (a.1 x h) (hu.differentiable (by simp) _).hasDerivAt p) fun _ _ => one_mul _⟩
lemma Tame.rpow (a : Tame O f f) (h : ∀ x ∈ O, 0 < f x) (c : ℝ) : Tame O (fun x => f x ^ c) fun x => f x ^ c :=
  ⟨fun x hx => (a.1 x hx).rpow_const_of_ne (h x hx).ne', isBigO_refl _ _, fun p =>
    big_congr (((isBigO_refl (fun x => f x ^ (c - 1)) _).const_mul_left c).mul (a.2.2 p))
      (fun x hx => pd_comp (u := fun t => t ^ c) (a.1 x hx) (hasDerivAt_rpow_const (.inl (h x hx).ne')) p) fun x hx => by
        --> ⊢ f x ^ (c - 1) * (f x * (cs x * Wt x)) = (fun x => f x ^ c) x * (cs x * Wt x)
        have := (h x hx).ne'
        --> this : f x ≠ 0
        rw [rpow_sub_one this]; /-> ⊢ f x ^ c / f x * (f x * (cs x * Wt x)) = (fun x => f x ^ c) x * (cs x * Wt x) -/ field_simp⟩
lemma Tame.inv (a : Tame O f f) (h : ∀ x ∈ O, 0 < f x) : Tame O (fun x => (f x)⁻¹) fun x => (f x)⁻¹ := by
  simpa only [rpow_neg_one] using a.rpow h (-1)

lemma pd_norm (a b : ℝ) (ha : |a| ≤ 1) (hb : |b| ≤ 1) (h : 0 < ‖a • x 0 + b • x 1‖) :
    Sm (fun x => ‖a • x 0 + b • x 1‖) x ∧ ∀ p, |pd p (fun x => ‖a • x 0 + b • x 1‖) x| ≤ 1 := by
  refine ⟨(jet_norm a b h).sm.self_of_nhds, fun ⟨i, k⟩ => ?_⟩
  --> x✝ : Fin 2 × Fin 3;  i : Fin 2;  k : Fin 3  ⊢ |pd (i, k) (fun x => ‖a • x 0 + b • x 1‖) x| ≤ 1
  rw [(jet_norm a b h).gr, Pi.smul_apply, smul_eq_mul, abs_mul, abs_inv, abs_norm, inv_mul_le_one₀ h, nv, abs_mul]
  --> ⊢ |![a, b] (i, k).1| * |a * (x 0).ofLp (i, k).2 + b * (x 1).ofLp (i, k).2| ≤ ‖a • x 0 + b • x 1‖
  exact (mul_le_of_le_one_left (abs_nonneg _) (by fin_cases i <;> simpa)).trans (PiLp.norm_apply_le (a • x 0 + b • x 1) k)

/-- `(s ∂ₛ)^e [ρ/s² ρ'⁴ (1 - t)² G]`, divided by `ρ/s²`, from `G`, `G'` and `G''`. -/
def Fe (p t0 g : ℝ) (e : ℕ) (t G0 G1 G2 : ℝ) : ℝ :=
  let o := 1 - t
  let d := slo t0 g t
  let d1 := 2 * (t - t0)
  let r := rho t0 g t / p
  let b := 1 / p - 2
  let g0 := o * o * G0
  let g1 := o * (o * G1 - 2 * G0)
  let f0 := d ^ 4 * g0
  let f1 := r * d * d * (4 * d1 * g0 + d * g1)
  let f2 := r * r * (8 * (d1 * d1 + d) * g0 + 7 * d * d1 * g1 + d * d * (o * (o * G2 - 4 * G1) + 2 * G0))
  if e = 0 then f0 else if e = 1 then b * f0 + f1 else b * b * f0 + (2 * b + 1 / p) * f1 + f2

/-- `s² x (1 - τ²) (V - E)`, where `w` is the screening factor between the electrons. -/
def Vf (Z μ k E w s x τ : ℝ) : ℝ := s * ((1 - τ * τ) * (w - E * s * x)
  - 2 * Z * x * ((1 - τ) * scr μ k (s * ((1 + τ) / 2)) + (1 + τ) * scr μ k (s * ((1 + -τ) / 2))))

@[fun_prop] lemma poly_sm (G : Polynomial ℝ) {n} : ContDiff ℝ n fun t => G.eval t := G.contDiff_aeval n

namespace RMap
variable (M : RMap)

def F (e : ℕ) (G : Polynomial ℝ) (t : ℝ) : ℝ :=
  Fe M.p M.t0 M.g e t (G.eval t) (G.derivative.eval t) (G.derivative.derivative.eval t)

lemma F_zero (G t) : M.F 0 G t = M.d t ^ 4 * ((1 - t) * (1 - t) * G.eval t) := by simp [F, Fe, d]
@[fun_prop] lemma F_sm (e G) {n} : ContDiff ℝ n (M.F e G) := by
  unfold F Fe slo rho; dsimp only; split_ifs <;> fun_prop
@[fun_prop] lemma F_cont (e G) : Continuous (M.F e G) := (M.F_sm e G (n := 0)).continuous

lemma F_der (G : Polynomial ℝ) (t : ℝ) {e : ℕ} (he : e < 2) : ∃ D, HasDerivAt (M.F e G) D t ∧
    M.r t * D = M.d t * (M.p * M.F (e + 1) G t - (1 - 2 * M.p) * M.F e G t) := by
  have o := (hasDerivAt_id' t).const_sub 1
  --> o : HasDerivAt (fun x => 1 - x) (-1) t
  have d := M.d_der t
  --> d : HasDerivAt M.d (2 * (t - M.t0)) t
  have g0 := (o.fun_mul o).fun_mul (G.hasDerivAt t)
  --> g0 : HasDerivAt (fun i => (1 - i) * (1 - i) * Polynomial.eval i G) ((-1 * (1 - t) + (1 - t) * -1) * Polynomial.eval t G + (1 - t) * (1 - t) * Polynomial.eval t (Polynomial.derivative G)) t
  have g1 := o.fun_mul ((o.fun_mul (G.derivative.hasDerivAt t)).fun_sub ((G.hasDerivAt t).const_mul 2))
  --> g1 : HasDerivAt (fun i => (1 - i) * ((1 - i) * Polynomial.eval i (Polynomial.derivative G) - 2 * Polynomial.eval i G)) (-1 * ((1 - t) * Polynomial.eval t (Polynomial.derivative G) - 2 * Polynomial.eval t G) + (1 - t) * (-1 * Polynomial.eval t (Polynomial.derivative G) + (1 - t) * Polynomial.eval t (Polynomial.derivative (Polynomial.derivative G)) - 2 * Polynomial.eval t (Polynomial.derivative G))) t
  have f0 := (d.fun_pow 4).fun_mul g0
  --> f0 : HasDerivAt (fun i => M.d i ^ 4 * ((1 - i) * (1 - i) * Polynomial.eval i G)) (↑4 * M.d t ^ (4 - 1) * (2 * (t - M.t0)) * ((1 - t) * (1 - t) * Polynomial.eval t G) + M.d t ^ 4 * ((-1 * (1 - t) + (1 - t) * -1) * Polynomial.eval t G + (1 - t) * (1 - t) * Polynomial.eval t (Polynomial.derivative G))) t
  have f1 := ((((M.r_der t).div_const M.p).fun_mul d).fun_mul d).fun_mul
    ((((((hasDerivAt_id' t).sub_const M.t0).const_mul 2).const_mul 4).fun_mul g0).fun_add (d.fun_mul g1))
  have hp := M.hp
  --> hp : 0 < M.p
  interval_cases e
  --> he : 0 < 2
  --> ⊢ ∃ D, HasDerivAt (M.F 0 G) D t ∧ M.r t * D = M.d t * (↑M.p * M.F (0 + 1) G t - (1 - 2 * ↑M.p) * M.F 0 G t)
  · refine ⟨_, f0, ?_⟩
    --> ⊢ M.r t * (↑4 * M.d t ^ (4 - 1) * (2 * (t - M.t0)) * ((1 - t) * (1 - t) * Polynomial.eval t G) + M.d t ^ 4 * ((-1 * (1 - t) + (1 - t) * -1) * Polynomial.eval t G + (1 - t) * (1 - t) * Polynomial.eval t (Polynomial.derivative G))) = …
    norm_num [F, Fe, r, RMap.d]; field_simp; ring
  --> he : 1 < 2
  --> ⊢ ∃ D, HasDerivAt (M.F 1 G) D t ∧ M.r t * D = M.d t * (↑M.p * M.F (1 + 1) G t - (1 - 2 * ↑M.p) * M.F 1 G t)
  · refine ⟨_, (f0.const_mul (1 / (M.p : ℝ) - 2)).fun_add f1, ?_⟩
    norm_num [F, Fe, r, RMap.d]; field_simp; ring

lemma A_der (G : Polynomial ℝ) (s : ℝ) (h : 0 < s) : ContDiffAt ℝ (⊤ : ℕ∞) (fun s => M.om s * M.F 0 G (M.t s)) s ∧
    ∀ e < 2, HasDerivAt (fun s => M.om s * M.F e G (M.t s)) (M.om s * M.F (e + 1) G (M.t s) / s) s := by
  have i : ContDiffAt ℝ (⊤ : ℕ∞) (fun s : ℝ => s⁻¹) s := contDiffAt_inv ℝ h.ne'
  refine ⟨((M.r_sm.contDiffAt.comp s (M.t_sm h)).mul (i.mul i)).mul ((M.F_sm 0 G).contDiffAt.comp s (M.t_sm h)), fun e he => ?_⟩
  --> e : ℕ;  he : e < 2
  obtain ⟨D, a, b⟩ := M.F_der G (M.t s) he
  --> D : ℝ;  a : HasDerivAt (M.F e G) D (M.t s)
  --> b : M.r (M.t s) * D = M.d (M.t s) * (↑M.p * M.F (e + 1) G (M.t s) - (1 - 2 * ↑M.p) * M.F e G (M.t s))
  refine ((((M.r_der _).comp s (M.t_der h)).fun_mul ((hasDerivAt_inv h.ne').fun_mul (hasDerivAt_inv h.ne'))).fun_mul
    (a.comp s (M.t_der h))).congr_deriv ?_
  --> ⊢ (M.d (M.t s) * (M.r (M.t s) / (↑M.p * s * M.d (M.t s))) * (s⁻¹ * s⁻¹) + (M.r ∘ M.t) s * (-(s ^ 2)⁻¹ * s⁻¹ + s⁻¹ * -(s ^ 2)⁻¹)) * (M.F e G ∘ M.t) s + (M.r ∘ M.t) s * (s⁻¹ * s⁻¹) * (D * (M.r (M.t s) / (↑M.p * s * M.d (M.t s)))) = M.om s * M.F (e + 1) G (M.t s) / s
  have := M.hp; have := M.d_pos (M.t s); have r := M.r_pos (M.t_gt h)
  --> this✝ : 0 < M.p;  this : 0 < M.d (M.t s);  r : 0 < M.r (M.t s)
  rw [eq_div_of_mul_eq r.ne' ((mul_comm _ _).trans b)]
  --> ⊢ … + (M.r ∘ M.t) s * (s⁻¹ * s⁻¹) * (M.d (M.t s) * (↑M.p * M.F (e + 1) G (M.t s) - (1 - 2 * ↑M.p) * M.F e G (M.t s)) / M.r (M.t s) * …) = M.om s * M.F (e + 1) G (M.t s) / s
  simp only [om, Function.comp]; field_simp; /-> ⊢ (1 + ↑M.p * (-1 + -1)) * M.F e G (M.t s) + (↑M.p * M.F (e + 1) G (M.t s) - M.F e G (M.t s) * (1 - ↑M.p * 2)) = ↑M.p * M.F (e + 1) G (M.t s) -/ ring

lemma cs_pos (h : x ∈ M.O) : 0 < cs x := add_pos h.1 h.2.1

lemma tame : Tame M.O (fun x => ‖x 0‖ * ‖x 1‖ * ‖x 0 - x 1‖) (fun x => ‖x 0‖ * ‖x 1‖ * ‖x 0 - x 1‖) ∧
    Tame M.O (fun x => M.om (cs x)) (fun x => M.om (cs x)) ∧
    Tame M.O (fun _ => 1) (fun x => M.t (cs x)) ∧ Tame M.O (fun _ => 1) cx ∧ Tame M.O (fun _ => 1) cy := by
  have j0 := fun x (h : x ∈ M.O) => pd_norm (x := x) 1 0 (by simp) (by simp) (by simpa using h.1)
  --> j0 : ∀ x ∈ M.O, Sm (fun x => ‖1 • x 0 + 0 • x 1‖) x ∧ ∀ (p : Fin 2 × Fin 3), |pd p (fun x => ‖1 • x 0 + 0 • x 1‖) x| ≤ 1
  have j1 := fun x (h : x ∈ M.O) => pd_norm (x := x) 0 1 (by simp) (by simp) (by simpa using h.2.1)
  --> j1 : ∀ x ∈ M.O, Sm (fun x => ‖0 • x 0 + 1 • x 1‖) x ∧ ∀ (p : Fin 2 × Fin 3), |pd p (fun x => ‖0 • x 0 + 1 • x 1‖) x| ≤ 1
  have j2 := fun x (h : x ∈ M.O) => pd_norm (x := x) 1 (-1) (by simp) (by simp) (by simpa [← sub_eq_add_neg] using h.2.2.1)
  --> j2 : ∀ x ∈ M.O, Sm (fun x => ‖1 • x 0 + -1 • x 1‖) x ∧ ∀ (p : Fin 2 × Fin 3), |pd p (fun x => ‖1 • x 0 + -1 • x 1‖) x| ≤ 1
  simp only [one_smul, zero_smul, add_zero, zero_add, neg_smul, ← sub_eq_add_neg] at j0 j1 j2
  --> j0 : ∀ x ∈ M.O, Sm (fun x => ‖x 0‖) x ∧ ∀ (p : Fin 2 × Fin 3), |pd p (fun x => ‖x 0‖) x| ≤ 1
  --> j1 : ∀ x ∈ M.O, Sm (fun x => ‖x 1‖) x ∧ ∀ (p : Fin 2 × Fin 3), |pd p (fun x => ‖x 1‖) x| ≤ 1
  --> j2 : ∀ x ∈ M.O, Sm (fun x => ‖x 0 - x 1‖) x ∧ ∀ (p : Fin 2 × Fin 3), |pd p (fun x => ‖x 0 - x 1‖) x| ≤ 1
  have big : ∀ x ∈ M.O, 1 ≤ ‖x 0‖ * (cs x * Wt x) ∧ 1 ≤ ‖x 1‖ * (cs x * Wt x) ∧ 1 ≤ ‖x 0 - x 1‖ * (cs x * Wt x) := by
    rintro x ⟨a, b, c, -⟩
    --> x : Cfg;  a : 0 < ‖x 0‖;  b : 0 < ‖x 1‖;  c : 0 < ‖x 0 - x 1‖
    have := norm_sub_le (x 0) (x 1)
    --> this : ‖x 0 - x 1‖ ≤ ‖x 0‖ + ‖x 1‖
    unfold cs Wt
    --> ⊢ 1 ≤ ‖x 0‖ * ((‖x 0‖ + ‖x 1‖) * ((‖x 0‖⁻¹ + ‖x 1‖⁻¹) * ‖x 0 - x 1‖⁻¹)) ∧ 1 ≤ ‖x 1‖ * ((‖x 0‖ + ‖x 1‖) * ((‖x 0‖⁻¹ + ‖x 1‖⁻¹) * ‖x 0 - x 1‖⁻¹)) ∧ 1 ≤ ‖x 0 - x 1‖ * ((‖x 0‖ + ‖x 1‖) * ((‖x 0‖⁻¹ + ‖x 1‖⁻¹) * ‖x 0 - x 1‖⁻¹))
    refine ⟨?_, ?_, ?_⟩ <;> field_simp <;> nlinarith
  have mk : ∀ {f : Cfg → ℝ}, (∀ x ∈ M.O, Sm f x ∧ ∀ p, |pd p f x| ≤ 1) → (∀ x ∈ M.O, 1 ≤ f x * (cs x * Wt x)) → Tame M.O f f :=
    fun a b => ⟨fun x h => (a x h).1, isBigO_refl _ _, fun p => big_le 1 fun x h => by linarith [(a x h).2 p, b x h]⟩
  have t0 := mk j0 fun x h => (big x h).1
  --> t0 : Tame M.O (fun x => ‖x 0‖) fun x => ‖x 0‖
  have t1 := mk j1 fun x h => (big x h).2.1
  --> t1 : Tame M.O (fun x => ‖x 1‖) fun x => ‖x 1‖
  have t2 := mk j2 fun x h => (big x h).2.2
  --> t2 : Tame M.O (fun x => ‖x 0 - x 1‖) fun x => ‖x 0 - x 1‖
  have ts : Tame M.O cs cs := (t0.mono (big_le 1 fun x _ => by simp [cs])).add (t1.mono (big_le 1 fun x _ => by simp [cs]))
  have ti := ts.inv fun x => M.cs_pos
  --> ti : Tame M.O (fun x => (cs x)⁻¹) fun x => (cs x)⁻¹
  have td : Tame M.O (fun x => ‖x 0 - x 1‖) fun x => ‖x 0‖ + -1 * ‖x 1‖ := by
    refine ⟨fun x h => (j0 x h).1.add (contDiffAt_const.mul (j1 x h).1),
      big_le 1 fun x _ => by simpa [← sub_eq_add_neg] using abs_norm_sub_norm_le (x 0) (x 1), fun p => big_le 2 fun x h => ?_⟩
    --> p : Fin 2 × Fin 3;  x : Cfg;  h : x ∈ M.O
    --> ⊢ |pd p (fun x => ‖x 0‖ + -1 * ‖x 1‖) x| ≤ 2 * ((fun x => ‖x 0 - x 1‖) x * (cs x * Wt x))
    rw [pd_add (j0 x h).1 (contDiffAt_const.mul (j1 x h).1), pd_mul contDiffAt_const (j1 x h).1, pd_const, abs_le]
    --> ⊢ -(2 * …) ≤ pd p (fun x => ‖x 0‖) x + (-1 * pd p (fun x => ‖x 1‖) x + ‖x 1‖ * (fun x => 0) x) ∧ pd p (fun x => ‖x 0‖) x + (-1 * pd p (fun x => ‖x 1‖) x + ‖x 1‖ * (fun x => 0) x) ≤ 2 * ((fun x => ‖x 0 - x 1‖) x * (cs x * Wt x))
    obtain ⟨a, b⟩ := abs_le.1 ((j0 x h).2 p)
    --> a : -1 ≤ pd p (fun x => ‖x 0‖) x;  b : pd p (fun x => ‖x 0‖) x ≤ 1
    obtain ⟨c, d⟩ := abs_le.1 ((j1 x h).2 p)
    --> c : -1 ≤ pd p (fun x => ‖x 1‖) x;  d : pd p (fun x => ‖x 1‖) x ≤ 1
    constructor <;> linarith [(big x h).2.2]
  have hS := M.hS
  --> hS : 0 < M.S
  have tr := Tame.rpow (((Tame.const M.S⁻¹).mul ts).mono (big_le M.S fun x h => by
    --> x : Cfg;  h : x ∈ M.O  ⊢ |1 * cs x| ≤ M.S * (M.S⁻¹ * cs x)
    rw [one_mul, abs_of_pos (M.cs_pos h), mul_inv_cancel_left₀ hS.ne'])) (fun x h => by have := M.cs_pos h; positivity) (M.p : ℝ)⁻¹
  --> tr : Tame M.O (fun x => (M.S⁻¹ * cs x) ^ (↑M.p)⁻¹) fun x => (M.S⁻¹ * cs x) ^ (↑M.p)⁻¹
  refine ⟨(t0.mul t1).mul t2, by simpa only [om, r_t] using tr.mul (ti.mul ti),
    (tr.mono (big_le (M.r 1) fun x h => ?_)).comp _ M.inv_sm, (t2.mul ti).mono (big_le 1 fun x h => ?_),
    (td.mul (t2.inv fun x h => h.2.2.1)).mono (big_le 1 fun x h => by rw [mul_inv_cancel₀ h.2.2.1.ne']; /-> x : Cfg;  h : x ∈ M.O  ⊢ |1| ≤ 1 * 1 -/ simp)⟩
  --> x : Cfg;  h : x ∈ M.O  ⊢ |(M.S⁻¹ * cs x) ^ (↑M.p)⁻¹| ≤ M.r 1 * 1
  · rw [← r_t, abs_of_pos (M.r_pos (M.t_gt (M.cs_pos h))), mul_one]; /-> ⊢ M.r (M.t (cs x)) ≤ M.r 1 -/ exact (M.r_mono h.2.2.2).le
  --> x : Cfg;  h : x ∈ M.O  ⊢ |‖x 0 - x 1‖ * (cs x)⁻¹| ≤ 1 * 1
  · have := M.cs_pos h
    --> this : 0 < cs x
    rw [abs_of_nonneg (by positivity), mul_one]; /-> ⊢ ‖x 0 - x 1‖ * (cs x)⁻¹ ≤ 1 -/ exact mul_inv_le_one_of_le₀ (norm_sub_le _ _) this.le

variable (K L : ℕ) (G : ℕ → ℕ → Polynomial ℝ)

def U (t x y : ℝ) : ℝ := ang K L (fun k m => M.F 0 (G k m) t) x y
def Kn (t x y : ℝ) : ℝ := ang K L (stencil fun e k m => M.F e (G k m) t) x y
def N (Z μ k g E t x y : ℝ) : ℝ := -M.Kn K L G t x y + Vf Z μ k E (g * scr μ k (M.s t * x)) (M.s t) x (x * y) * M.U K L G t x y

@[fun_prop] lemma U_cont : Continuous fun q : ℝ × ℝ × ℝ => M.U K L G q.1 q.2.1 q.2.2 := by unfold U ang; /-> ⊢ Continuous fun q => ∑ k ∈ Finset.range K, ∑ m ∈ Finset.range L, (fun k m => M.F 0 (G k m) q.1) k m * q.2.1 ^ m * LP (2 * k) q.2.2 -/ fun_prop
@[fun_prop] lemma Kn_cont : Continuous fun q : ℝ × ℝ × ℝ => M.Kn K L G q.1 q.2.1 q.2.2 := by
  have : ∀ k m, Continuous fun t => stencil (fun e k m => M.F e (G k m) t) k m := fun k m =>
    continuous_finsetSum _ fun i _ => continuous_finsetSum _ fun j _ => by split_ifs <;> fun_prop
  unfold Kn ang
  --> ⊢ Continuous fun q => ∑ k ∈ Finset.range K, ∑ m ∈ Finset.range L, stencil (fun e k m => M.F e (G k m) q.1) k m * q.2.1 ^ m * LP (2 * k) q.2.2
  exact continuous_finsetSum _ fun k _ => continuous_finsetSum _ fun m _ =>
    (((this k m).fst').fun_mul (by fun_prop)).fun_mul (by fun_prop)
@[fun_prop] lemma N_cont (Z μ k g E) : Continuous fun q : ℝ × ℝ × ℝ => M.N K L G Z μ k g E q.1 q.2.1 q.2.2 := by
  unfold N Vf; /-> ⊢ Continuous fun q => -M.Kn K L G q.1 q.2.1 q.2.2 + M.s q.1 * ((1 - q.2.1 * q.2.2 * (q.2.1 * q.2.2)) * (g * scr μ k (M.s q.1 * q.2.1) - E * M.s q.1 * q.2.1) - 2 * Z * q.2.1 * ((1 - q.2.1 * q.2.2) * scr μ k (M.s q.1 * ((1 + q.2.1 * q.2.2) / 2)) + (1 + q.2.1 * q.2.2) * scr μ k (M.s q.1 * ((1 + -(q.2.1 * q.2.2)) / 2)))) * M.U K L G q.1 q.2.1 q.2.2 -/ fun_prop

def Phi (x : Cfg) : ℝ := M.om (cs x) * M.U K L G (M.t (cs x)) (cx x) (cy x)

lemma trial (hG : ∀ k m, G k m ≠ 0 → k + 1 < K ∧ m + 3 < L ∧ 2 * k ≤ m) (Z μ k g E : ℝ) :
    Trial (pot Z μ k g E) (fun x => ‖x 0‖ * ‖x 1‖ * ‖x 0 - x 1‖ * (1 - M.t (cs x))) (M.Phi K L G)
      (fun x => M.om (cs x) * M.N K L G Z μ k g E (M.t (cs x)) (cx x) (cy x)) M.O := by
  obtain ⟨tq, tω, tt, tx, ty⟩ := M.tame
  --> tq : Tame M.O (fun x => ‖x 0‖ * ‖x 1‖ * ‖x 0 - x 1‖) fun x => ‖x 0‖ * ‖x 1‖ * ‖x 0 - x 1‖
  --> tω : Tame M.O (fun x => M.om (cs x)) fun x => M.om (cs x)
  --> tt : Tame M.O (fun x => 1) fun x => M.t (cs x);  tx : Tame M.O (fun x => 1) cx
  --> ty : Tame M.O (fun x => 1) cy
  have t1 := tt.comp (fun t => 1 - t) (by fun_prop)
  --> t1 : Tame M.O (fun x => 1) fun x => 1 - M.t (cs x)
  obtain ⟨Ψ, tΨ, eΦ⟩ : ∃ Ψ, Tame M.O (fun x => M.om (cs x)) Ψ ∧ M.Phi K L G = fun x => Ψ x * ((1 - M.t (cs x)) * (1 - M.t (cs x))) := by
    refine ⟨_, tω.mul1 (Tame.sum (fun k => Tame.sum (fun m => ((tt.comp (fun t => M.d t ^ 4 * (G k m).eval t) (by fun_prop)).mul1
      (tx.comp (fun t => t ^ m) (by fun_prop))).mul1 (ty.comp _ (LP_sm (2 * k)))) L) K), ?_⟩
    --> ⊢ M.Phi K L G = fun x => (M.om (cs x) * ∑ i ∈ Finset.range K, ∑ i_1 ∈ Finset.range L, M.d (M.t (cs x)) ^ 4 * Polynomial.eval (M.t (cs x)) (G i i_1) * cx x ^ i_1 * LP (2 * i) (cy x)) * …
    ext x
    --> x : Cfg  ⊢ M.Phi K L G x = …
    simp only [Phi, U, ang, F_zero, Finset.mul_sum, Finset.sum_mul]
    --> ⊢ ∑ x_1 ∈ Finset.range K, ∑ i ∈ Finset.range L, M.om (cs x) * (M.d (M.t (cs x)) ^ 4 * ((1 - M.t (cs x)) * (1 - M.t (cs x)) * Polynomial.eval (M.t (cs x)) (G x_1 i)) * cx x ^ i * LP (2 * x_1) (cy x)) = ∑ x_1 ∈ Finset.range K, ∑ i ∈ Finset.range L, M.om (cs x) * (M.d (M.t (cs x)) ^ 4 * Polynomial.eval (M.t (cs x)) (G x_1 i) * cx x ^ i * LP (2 * x_1) (cy x)) * …
    exact Finset.sum_congr rfl fun _ _ => Finset.sum_congr rfl fun _ _ => by ring
  have tΦ : Tame M.O _ (M.Phi K L G) := eΦ ▸ tΨ.mul1 (t1.mul1 t1)
  --> tΦ : Tame M.O (fun x => M.om (cs x)) (M.Phi K L G)
  have td := tq.mul1 t1
  --> td : Tame M.O (fun x => ‖x 0‖ * ‖x 1‖ * ‖x 0 - x 1‖) fun x => ‖x 0‖ * ‖x 1‖ * ‖x 0 - x 1‖ * (1 - M.t (cs x))
  have mO := M.O_open.measurableSet
  --> mO : MeasurableSet M.O
  have dom : ∀ {f : Cfg → ℝ}, Measurable f → f =O[𝓟 M.O] (fun x => M.om (cs x) * (cs x * Wt x) * (M.om (cs x) * (cs x * Wt x))) →
      IntegrableOn f M.O := fun m b => by
    --> m : Measurable f✝
    --> b : f✝ =O[𝓟 M.O] fun x => M.om (cs x) * (cs x * Wt x) * (M.om (cs x) * (cs x * Wt x))
    --> ⊢ IntegrableOn f✝ M.O volume
    obtain ⟨C, hC⟩ := isBigO_principal.1 b
    --> C : ℝ;  hC : ∀ x ∈ M.O, ‖f✝ x‖ ≤ C * ‖M.om (cs x) * (cs x * Wt x) * (M.om (cs x) * (cs x * Wt x))‖
    exact Integrable.mono' (M.dominant.norm.const_mul C) m.aestronglyMeasurable
      ((ae_restrict_mem mO).mono (by simpa only [pow_two] using hC))
  have o1 : (fun _ => (1 : ℝ)) =O[𝓟 M.O] fun x => M.om (cs x) :=
    big_congr (tω.mul1 (tt.comp (fun t => M.S * M.r t ^ (M.p - 1) * M.s t) (by unfold s; fun_prop))).2.1 (fun x h => by
      --> x : Cfg;  h : x ∈ M.O  ⊢ 1 = M.om (cs x) * (M.S * M.r (M.t (cs x)) ^ (M.p - 1) * M.s (M.t (cs x)))
      have a := M.s_t (M.cs_pos h).le
      --> a : M.s (M.t (cs x)) = cs x
      have := M.cs_pos h
      --> this : 0 < cs x
      rw [a, om]
      --> ⊢ 1 = M.r (M.t (cs x)) * ((cs x)⁻¹ * (cs x)⁻¹) * (M.S * M.r (M.t (cs x)) ^ (M.p - 1) * cs x)
      rw [s, ← pow_sub_one_mul M.hp.ne'] at a
      --> a : M.S * (M.r (M.t (cs x)) ^ (M.p - 1) * M.r (M.t (cs x))) = cs x
      field_simp; linarith) fun _ _ => rfl
  --> o1 : (fun x => 1) =O[𝓟 M.O] fun x => M.om (cs x)
  have o2 : (fun _ => (1 : ℝ)) =O[𝓟 M.O] fun x => cs x * Wt x := big_le (M.s 1) fun x h => by
    --> x : Cfg;  h : x ∈ M.O  ⊢ |1| ≤ M.s 1 * (cs x * Wt x)
    refine le_trans ?_ (mul_le_mul_of_nonneg_right ((M.t_lt (M.cs_pos h)).1 h.2.2.2).le (mul_nonneg (M.cs_pos h).le (Wt_nonneg x)))
    --> ⊢ |1| ≤ cs x * (cs x * Wt x)
    obtain ⟨a, b, c, -⟩ := h
    --> a : 0 < ‖x 0‖;  b : 0 < ‖x 1‖;  c : 0 < ‖x 0 - x 1‖
    have := mul_le_mul_of_nonneg_left (norm_sub_le (x 0) (x 1)) (mul_pos a b).le
    --> this : ‖x 0‖ * ‖x 1‖ * ‖x 0 - x 1‖ ≤ ‖x 0‖ * ‖x 1‖ * (‖x 0‖ + ‖x 1‖)
    rw [abs_one, cs, Wt]; field_simp; /-> ⊢ ‖x 0‖ * ‖x 1‖ * ‖x 0 - x 1‖ ≤ (‖x 0‖ + ‖x 1‖) ^ 2 * (‖x 1‖ + ‖x 0‖) -/ nlinarith [mul_pos a b, mul_pos a a, mul_pos b b]
  --> o2 : (fun x => 1) =O[𝓟 M.O] fun x => cs x * Wt x
  set d : Cfg → ℝ := fun x => ‖x 0‖ * ‖x 1‖ * ‖x 0 - x 1‖ * (1 - M.t (cs x)) with hd
  --> ⊢ Trial (pot Z μ k g E) d (M.Phi K L G) … M.O
  have cd : Continuous d := by rw [hd]; unfold cs; /-> ⊢ Continuous fun x => ‖x 0‖ * ‖x 1‖ * ‖x 0 - x 1‖ * (1 - M.t (‖x 0‖ + ‖x 1‖)) -/ fun_prop
  have mΦ : Measurable (M.Phi K L G) := Measurable.mul (by unfold om cs; /-> ⊢ Measurable fun x => M.r (M.t (‖x 0‖ + ‖x 1‖)) * ((‖x 0‖ + ‖x 1‖)⁻¹ * (‖x 0‖ + ‖x 1‖)⁻¹) -/ fun_prop)
    ((M.U_cont K L G).measurable.comp (f := fun x => (M.t (cs x), cx x, cy x)) (by unfold cx cy cs; /-> ⊢ Measurable fun x => (M.t (‖x 0‖ + ‖x 1‖), ‖x 0 - x 1‖ * (‖x 0‖ + ‖x 1‖)⁻¹, (‖x 0‖ + -1 * ‖x 1‖) * ‖x 0 - x 1‖⁻¹) -/ fun_prop))
  have mp : ∀ p f, Measurable (pd p f) := fun p f => measurable_fderiv_apply_const ℝ f _
  have bΦ := big_congr (tΦ.2.1.mul o2) (fun x _ => (mul_one _).symm) fun _ _ => rfl
  --> bΦ : M.Phi K L G =O[𝓟 M.O] fun x => M.om (cs x) * (cs x * Wt x)
  have bz : ∀ p, (fun x => (1 - M.t (cs x)) * (pd p d x / d x)) =O[𝓟 M.O] fun x => 1 * (cs x * Wt x) := fun p => by
    --> p : Fin 2 × Fin 3
    --> ⊢ (fun x => (1 - M.t (cs x)) * (pd p d x / d x)) =O[𝓟 M.O] fun x => 1 * (cs x * Wt x)
    refine big_congr (IsBigO.add (t1.2.2 p) (big_congr (t1.2.1.mul ((tq.2.2 p).mul
      (isBigO_refl (fun x : Cfg => (‖x 0‖ * ‖x 1‖ * ‖x 0 - x 1‖)⁻¹) _))) (fun _ _ => rfl) ?_)) (fun x h => ?_) fun _ _ => rfl
    --> ⊢ ∀ x ∈ M.O, 1 * ((fun x => ‖x 0‖ * ‖x 1‖ * ‖x 0 - x 1‖) x * (cs x * Wt x) * (‖x 0‖ * ‖x 1‖ * ‖x 0 - x 1‖)⁻¹) = (fun x => 1) x * (cs x * Wt x)
    · rintro x ⟨a, b, c, -⟩; /-> x : Cfg;  a : 0 < ‖x 0‖;  b : 0 < ‖x 1‖;  c : 0 < ‖x 0 - x 1‖ -/ field_simp
    --> x : Cfg;  h : x ∈ M.O
    --> ⊢ (1 - M.t (cs x)) * (pd p d x / d x) = pd p (fun x => 1 - M.t (cs x)) x + (1 - M.t (cs x)) * (pd p (fun x => ‖x 0‖ * ‖x 1‖ * ‖x 0 - x 1‖) x * (‖x 0‖ * ‖x 1‖ * ‖x 0 - x 1‖)⁻¹)
    · rw [hd, pd_mul (tq.1 x h) (t1.1 x h)]
      --> ⊢ (1 - M.t (cs x)) * ((‖x 0‖ * ‖x 1‖ * ‖x 0 - x 1‖ * pd p (fun x => 1 - M.t (cs x)) x + (1 - M.t (cs x)) * …) / (fun x => ‖x 0‖ * ‖x 1‖ * ‖x 0 - x 1‖ * (1 - M.t (cs x))) x) = pd p (fun x => 1 - M.t (cs x)) x + (1 - M.t (cs x)) * (pd p (fun x => ‖x 0‖ * ‖x 1‖ * ‖x 0 - x 1‖) x * (‖x 0‖ * ‖x 1‖ * ‖x 0 - x 1‖)⁻¹)
      obtain ⟨a, b, c, e⟩ := h
      --> a : 0 < ‖x 0‖;  b : 0 < ‖x 1‖;  c : 0 < ‖x 0 - x 1‖;  e : M.t (cs x) < 1
      have := sub_pos.2 e
      --> this : 0 < 1 - M.t (cs x)
      field_simp
  have b2 : ∀ p, (fun x => M.Phi K L G x * (pd p d x / d x)) =O[𝓟 M.O] fun x => M.om (cs x) * (cs x * Wt x) := fun p =>
    big_congr ((tΨ.mul1 t1).2.1.mul (bz p)) (fun x _ => by rw [eΦ]; ring) fun x _ => by ring
  have m2 := fun p => mΦ.mul ((mp p d).div cd.measurable)
  --> m2 : ∀ (p : Fin 2 × Fin 3), Measurable (M.Phi K L G * (pd p d / d))
  refine ⟨fun x => ⟨fun ⟨a, b, c, e⟩ => mul_pos (by positivity) (sub_pos.2 e), fun h => ?_⟩, cd,
    ⟨M.s 1, fun x h => le_trans ?_ ((M.t_lt (M.cs_pos h)).1 h.2.2.2).le⟩, td.1, tΦ.1, fun x h => ?_,
    dom mΦ (big_congr (bΦ.mul (o1.mul o2)) (by simp) fun _ _ => rfl),
    dom (mΦ.pow_const 2) (by simpa only [pow_two] using bΦ.mul bΦ),
    fun p => dom (m2 p) (big_congr ((b2 p).mul (o1.mul o2)) (by simp) fun _ _ => rfl),
    fun p => dom ((m2 p).pow_const 2) (by simpa only [pow_two] using (b2 p).mul (b2 p)),
    fun p => dom ((mp p _).mul ((mp p d).div cd.measurable)) ?_,
    (M.O_int (f := fun t x y => M.S * M.r t ^ (M.p - 1) * M.s t * M.N K L G Z μ k g E t x y) (by fun_prop) fun x h => ?_).1,
    (M.O_int (f := fun t x y => M.U K L G t x y * M.N K L G Z μ k g E t x y) (by fun_prop) fun x h => by rw [Phi]; ring).1⟩
  --> x : Cfg;  h : 0 < d x  ⊢ x ∈ M.O
  · have e := pos_of_mul_pos_right h (by positivity)
    --> e : 0 < 1 - M.t (cs x)
    have := h.ne'
    --> this : d x ≠ 0
    simp only [hd, mul_ne_zero_iff] at this
    --> this : ((‖x 0‖ ≠ 0 ∧ ‖x 1‖ ≠ 0) ∧ ‖x 0 - x 1‖ ≠ 0) ∧ 1 - M.t (cs x) ≠ 0
    obtain ⟨⟨⟨a, b⟩, c⟩, -⟩ := this
    --> c : ‖x 0 - x 1‖ ≠ 0;  a : ‖x 0‖ ≠ 0;  b : ‖x 1‖ ≠ 0
    exact ⟨by positivity, by positivity, by positivity, sub_pos.1 e⟩
  --> x : Cfg;  h : x ∈ M.O  ⊢ ‖x‖ ≤ cs x
  · exact (pi_norm_le_iff_of_nonneg (M.cs_pos h).le).2 fun i => by fin_cases i <;> simp [cs]
  --> x : Cfg;  h : x ∈ M.O
  --> ⊢ -lap (M.Phi K L G) x / 2 + pot Z μ k g E x * M.Phi K L G x = Wt x * (M.om (cs x) * …) / 4
  · choose Gr j using fun k m => jet_term (A := fun e s => M.om s * M.F e (G k m) (M.t s)) h.1 h.2.1 h.2.2.1 (M.A_der (G k m)) k m
    --> Gr : ℕ → ℕ → Fin 2 × Fin 3 → ℝ
    --> j : ∀ (k m : ℕ), Jet (fun x => M.om (cs x) * M.F 0 (G k m) (M.t (cs x)) * cx x ^ m * LP (2 * k) (cy x)) x (Gr k m) (Wt x / (2 * cx x) * image (fun x_1 => M.om (cs x) * M.F x_1 (G k m) (M.t (cs x))) k m (cx x) (cy x))
    have l := (Jet.sum (Finset.range K) fun k => Jet.sum (Finset.range L) (j k)).la
    --> l : lap (fun x => ∑ i ∈ Finset.range K, ∑ i_1 ∈ Finset.range L, M.om (cs x) * M.F 0 (G i i_1) (M.t (cs x)) * cx x ^ i_1 * LP (2 * i) (cy x)) x = ∑ i ∈ Finset.range K, ∑ i_1 ∈ Finset.range L, Wt x / (2 * cx x) * image (fun x_1 => M.om (cs x) * M.F x_1 (G i i_1) (M.t (cs x))) i i_1 (cx x) (cy x)
    have sc : ∀ (c : ℝ) (a : ℕ → ℝ) k m x y, image (fun e => c * a e) k m x y = c * image a k m x y := by
      intros; unfold image; /-> a✝ : ℕ → ℝ  ⊢ (long) -/ ring
    have e : M.Phi K L G = fun x => ∑ k ∈ Finset.range K, ∑ m ∈ Finset.range L,
        M.om (cs x) * M.F 0 (G k m) (M.t (cs x)) * cx x ^ m * LP (2 * k) (cy x) := by
      ext x; /-> h : x✝ ∈ M.O;  j : ∀ (k m : ℕ), Jet … x✝ (Gr k m) (Wt x✝ / (2 * cx x✝) * image (fun x => M.om (cs x✝) * M.F x (G k m) (M.t (cs x✝))) k m (cx x✝) (cy x✝));  l : lap … x✝ = ∑ i ∈ Finset.range K, ∑ i_1 ∈ Finset.range L, Wt x✝ / (2 * cx x✝) * image (fun x => M.om (cs x✝) * M.F x (G i i_1) (M.t (cs x✝))) i i_1 (cx x✝) (cy x✝)  ⊢ M.Phi K L G x = … -/ simp only [Phi, U, ang, Finset.mul_sum, mul_assoc]
    simp only [← e, sc, ← Finset.mul_sum] at l
    --> l : lap (M.Phi K L G) x = Wt x / (2 * cx x) * (M.om (cs x) * ∑ i ∈ Finset.range K, ∑ i_1 ∈ Finset.range L, image (fun e => M.F e (G i i_1) (M.t (cs x))) i i_1 (cx x) (cy x))
    rw [← ang_stencil (g := fun e k m => M.F e (G k m) (M.t (cs x))) fun e k m H => hG k m fun z => H (by simp [z, F, Fe])] at l
    --> l : lap (M.Phi K L G) x = Wt x / (2 * cx x) * (M.om (cs x) * (cx x * ang K L (stencil fun e k m => M.F e (G k m) (M.t (cs x))) (cx x) (cy x)))
    obtain ⟨a, b, c, -⟩ := id h
    --> a : 0 < ‖x 0‖;  b : 0 < ‖x 1‖;  c : 0 < ‖x 0 - x 1‖
    have e0 : cs x * ((1 + cx x * cy x) / 2) = ‖x 0‖ := by unfold cx cy cs; field_simp; /-> ⊢ ‖x 0‖ + ‖x 1‖ + (‖x 0‖ + -‖x 1‖) = ‖x 0‖ * 2 -/ ring
    have e1 : cs x * ((1 + -(cx x * cy x)) / 2) = ‖x 1‖ := by unfold cx cy cs; field_simp; /-> ⊢ ‖x 0‖ + ‖x 1‖ + -(‖x 0‖ + -‖x 1‖) = ‖x 1‖ * 2 -/ ring
    have e2 : cs x * cx x = ‖x 0 - x 1‖ := by unfold cx cs; /-> ⊢ (‖x 0‖ + ‖x 1‖) * (‖x 0 - x 1‖ * (‖x 0‖ + ‖x 1‖)⁻¹) = ‖x 0 - x 1‖ -/ field_simp
    rw [l, Phi, N, Kn, M.s_t (M.cs_pos h).le, Vf, e0, e1, e2]
    generalize ang _ _ _ _ _ = A; generalize M.U _ _ _ _ _ _ = B; generalize M.om _ = w
    --> A B w : ℝ
    --> ⊢ -(Wt x / (2 * cx x) * (w * (cx x * A))) / 2 + pot Z μ k g E x * (w * B) = Wt x * (w * (-A + cs x * ((1 - cx x * cy x * (cx x * cy x)) * (g * scr μ k ‖x 0 - x 1‖ - E * cs x * cx x) - 2 * Z * cx x * ((1 - cx x * cy x) * scr μ k ‖x 0‖ + (1 + cx x * cy x) * scr μ k ‖x 1‖)) * B)) / 4
    unfold pot Wt cx cy cs; field_simp; ring
  --> p : Fin 2 × Fin 3
  --> ⊢ (fun x => pd p (M.Phi K L G) x * (pd p d x / d x)) =O[𝓟 M.O] fun x => M.om (cs x) * (cs x * Wt x) * (M.om (cs x) * (cs x * Wt x))
  · refine big_congr ((IsBigO.add (g := fun x => M.om (cs x) * (cs x * Wt x))
      (((tΨ.2.1.mul (t1.2.2 p)).const_mul_left 2).congr_right (by simp)) ((t1.2.1.mul (tΨ.2.2 p)).congr_right (by simp))).mul
      (o1.mul (bz p))) (fun x h => ?_) (by simp)
    --> x : Cfg;  h : x ∈ M.O
    --> ⊢ … = (2 * (Ψ x * pd p (fun x => 1 - M.t (cs x)) x) + (1 - M.t (cs x)) * pd p Ψ x) * (1 * ((1 - M.t (cs x)) * (pd p d x / d x)))
    rw [eΦ, pd_mul (tΨ.1 x h) ((t1.mul1 t1).1 x h), pd_mul (t1.1 x h) (t1.1 x h)]; /-> ⊢ (Ψ x * ((1 - M.t (cs x)) * pd p (fun x => 1 - M.t (cs x)) x + (1 - M.t (cs x)) * pd p (fun x => 1 - M.t (cs x)) x) + (1 - M.t (cs x)) * (1 - M.t (cs x)) * pd p Ψ x) * (pd p d x / d x) = … -/ ring
  --> x : Cfg;  h : x ∈ M.O
  --> ⊢ Wt x * (M.om (cs x) * …) = Wt x * M.om (cs x) ^ 2 * (M.S * M.r (M.t (cs x)) ^ (M.p - 1) * M.s (M.t (cs x)) * M.N K L G Z μ k g E (M.t (cs x)) (cx x) (cy x))
  · have a := M.s_t (M.cs_pos h).le
    --> a : M.s (M.t (cs x)) = cs x
    have := M.cs_pos h
    --> this : 0 < cs x
    have e : M.om (cs x) * (M.S * M.r (M.t (cs x)) ^ (M.p - 1) * M.s (M.t (cs x))) = 1 := by
      rw [a, om]
      --> ⊢ M.r (M.t (cs x)) * ((cs x)⁻¹ * (cs x)⁻¹) * (M.S * M.r (M.t (cs x)) ^ (M.p - 1) * cs x) = 1
      rw [s, ← pow_sub_one_mul M.hp.ne'] at a
      --> a : M.S * (M.r (M.t (cs x)) ^ (M.p - 1) * M.r (M.t (cs x))) = cs x
      field_simp; /-> ⊢ M.r (M.t (cs x)) * M.S * M.r (M.t (cs x)) ^ (M.p - 1) = cs x -/ linarith
    linear_combination -Wt x * M.om (cs x) * M.N K L G Z μ k g E (M.t (cs x)) (cx x) (cy x) * e
end RMap

end He
end

/-! ## Quadrature of entire functions, and truncation of orthogonal series -/
noncomputable section
namespace He
open MeasureTheory Real Finset

/-- `f` is entire, and at most `M` on the Bernstein ellipse of parameter `exp a`. -/
def An (a : ℝ) (f : ℝ → ℝ) (M : ℝ) : Prop := ∃ F : ℂ → ℂ, Differentiable ℂ F ∧ (∀ t : ℝ, F t = f t) ∧
  ∀ θ : ℝ, ‖F (Complex.cos (θ + a * Complex.I))‖ ≤ M

def IsPol (n : ℕ) (f : ℝ → ℝ) : Prop := ∃ P : Polynomial ℝ, P.natDegree ≤ n ∧ ∀ t, f t = P.eval t

section
variable {a M N : ℝ} {f g : ℝ → ℝ} {n m : ℕ}

lemma An.nonneg (h : An a f M) : 0 ≤ M := h.elim fun _ h => (norm_nonneg _).trans (h.2.2 0)
lemma An.cont (h : An a f M) : Continuous f := by
  obtain ⟨F, d, e, -⟩ := h
  --> F : ℂ → ℂ;  d : Differentiable ℂ F;  e : ∀ (t : ℝ), F ↑t = ↑(f t)
  exact (Complex.continuous_re.comp (d.continuous.comp Complex.continuous_ofReal)).congr fun t => by simp [e]
lemma An.mono (h : An a f M) (le : M ≤ N) : An a f N := h.imp fun _ h => ⟨h.1, h.2.1, fun θ => (h.2.2 θ).trans le⟩
lemma An.congr (h : An a f M) (e : ∀ t, f t = g t) : An a g M := funext e ▸ h
lemma An.const {c : ℝ} (h : |c| ≤ M) : An a (fun _ => c) M := ⟨fun _ => c, by fun_prop, by simp, by simpa⟩
lemma An.pos {c : ℝ} (h : 0 ≤ c) : An a (fun _ => c) c := .const (abs_of_nonneg h).le
lemma An.add (h : An a f M) (k : An a g N) : An a (fun t => f t + g t) (M + N) := by
  obtain ⟨F, d, e, b⟩ := h; obtain ⟨G, d', e', b'⟩ := k
  --> F : ℂ → ℂ;  d : Differentiable ℂ F;  e : ∀ (t : ℝ), F ↑t = ↑(f t)
  --> b : ∀ (θ : ℝ), ‖F (Complex.cos (↑θ + ↑a * Complex.I))‖ ≤ M;  G : ℂ → ℂ;  d' : Differentiable ℂ G
  --> e' : ∀ (t : ℝ), G ↑t = ↑(g t);  b' : ∀ (θ : ℝ), ‖G (Complex.cos (↑θ + ↑a * Complex.I))‖ ≤ N
  exact ⟨F + G, d.add d', by simp [e, e'], fun θ => norm_add_le_of_le (b θ) (b' θ)⟩
lemma An.mul (h : An a f M) (k : An a g N) : An a (fun t => f t * g t) (M * N) := by
  obtain ⟨F, d, e, b⟩ := h; obtain ⟨G, d', e', b'⟩ := k
  --> F : ℂ → ℂ;  d : Differentiable ℂ F;  e : ∀ (t : ℝ), F ↑t = ↑(f t)
  --> b : ∀ (θ : ℝ), ‖F (Complex.cos (↑θ + ↑a * Complex.I))‖ ≤ M;  G : ℂ → ℂ;  d' : Differentiable ℂ G
  --> e' : ∀ (t : ℝ), G ↑t = ↑(g t);  b' : ∀ (θ : ℝ), ‖G (Complex.cos (↑θ + ↑a * Complex.I))‖ ≤ N
  exact ⟨F * G, d.mul d', by simp [e, e'], fun θ => norm_mul_le_of_le (b θ) (b' θ)⟩
lemma An.neg (h : An a f M) : An a (fun t => -f t) M := by simpa using (An.const (c := -1) le_rfl).mul h
lemma An.sub (h : An a f M) (k : An a g N) : An a (fun t => f t - g t) (M + N) := h.add k.neg
lemma An.pow (h : An a f M) (n : ℕ) : An a (fun t => f t ^ n) (M ^ n) := by
  induction n with
  --> ⊢ An a (fun t => f t ^ 0) (M ^ 0)
  | zero => simpa using An.pos zero_le_one
  --> ih : An a (fun t => f t ^ n) (M ^ n)  ⊢ An a (fun t => f t ^ (n + 1)) (M ^ (n + 1))
  | succ n ih => simpa only [pow_succ] using ih.mul h
lemma An.sum {f : ℕ → ℝ → ℝ} {M : ℕ → ℝ} (n : ℕ) (h : ∀ i, An a (f i) (M i)) :
    An a (fun t => ∑ i ∈ range n, f i t) (∑ i ∈ range n, M i) := by
  induction n with
  --> ⊢ An a (fun t => ∑ i ∈ range 0, f i t) (∑ i ∈ range 0, M i)
  | zero => simpa using An.pos le_rfl
  --> ih : An a (fun t => ∑ i ∈ range n, f i t) (∑ i ∈ range n, M i)
  --> ⊢ An a (fun t => ∑ i ∈ range (n + 1), f i t) (∑ i ∈ range (n + 1), M i)
  | succ n ih => simpa only [sum_range_succ] using ih.add (h n)

def ch (a : ℝ) : ℝ := (exp a + exp (-a)) / 2
lemma ch_pos (a) : 0 < ch a := by unfold ch; positivity

lemma norm_cos_le (z : ℂ) : ‖Complex.cos z‖ ≤ ch z.im := by
  rw [Complex.cos, norm_div, Complex.norm_two, ch, add_comm]
  --> ⊢ ‖Complex.exp (-z * Complex.I) + Complex.exp (z * Complex.I)‖ / 2 ≤ (rexp z.im + rexp (-z.im)) / 2
  gcongr
  --> ⊢ ‖Complex.exp (-z * Complex.I) + Complex.exp (z * Complex.I)‖ ≤ rexp z.im + rexp (-z.im)
  exact (norm_add_le _ _).trans (by simp [Complex.norm_exp])

lemma An.id : An a (fun t => t) (ch a) := ⟨fun z => z, by fun_prop, by simp, fun θ => by simpa using norm_cos_le (θ + a * Complex.I)⟩

lemma An.of_scr {μ k B : ℝ} {F : ℂ → ℂ} (d : Differentiable ℂ F) (e : ∀ t : ℝ, F t = f t)
    (b : ∀ θ κ : ℝ, κ = k ∨ κ = -k → (⟨-μ, κ⟩ * F (Complex.cos (θ + a * Complex.I))).re ≤ B) :
    An a (fun t => scr μ k (f t)) (exp B) := by
  refine ⟨fun z => Complex.exp (-μ * F z) * Complex.cos (k * F z), by fun_prop, by simp [e, scr], fun θ => ?_⟩
  --> θ : ℝ
  --> ⊢ ‖(fun z => Complex.exp (-↑μ * F z) * Complex.cos (↑k * F z)) (Complex.cos (↑θ + ↑a * Complex.I))‖ ≤ rexp B
  have b1 := exp_le_exp.2 (b θ k (.inl rfl))
  --> b1 : rexp ({ re := -μ, im := k } * F (Complex.cos (↑θ + ↑a * Complex.I))).re ≤ rexp B
  have b2 := exp_le_exp.2 (b θ (-k) (.inr rfl))
  --> b2 : rexp ({ re := -μ, im := -k } * F (Complex.cos (↑θ + ↑a * Complex.I))).re ≤ rexp B
  rw [norm_mul]
  --> ⊢ ‖Complex.exp (-↑μ * F (Complex.cos (↑θ + ↑a * Complex.I)))‖ * ‖Complex.cos (↑k * F (Complex.cos (↑θ + ↑a * Complex.I)))‖ ≤ rexp B
  refine (mul_le_mul_of_nonneg_left (norm_cos_le _) (norm_nonneg _)).trans ?_
  --> ⊢ … * ch ….im ≤ rexp B
  generalize F _ = z at b1 b2
  --> z : ℂ;  b1 : rexp ({ re := -μ, im := k } * z).re ≤ rexp B
  --> b2 : rexp ({ re := -μ, im := -k } * z).re ≤ rexp B
  --> ⊢ ‖Complex.exp (-↑μ * z)‖ * ch (↑k * z).im ≤ rexp B
  simp only [Complex.mul_re, sub_eq_add_neg, exp_add, neg_mul, neg_neg] at b1 b2
  --> b1 : rexp (-(μ * z.re)) * rexp (-(k * z.im)) ≤ rexp B
  --> b2 : rexp (-(μ * z.re)) * rexp (k * z.im) ≤ rexp B
  simp [Complex.norm_exp, ch]; /-> ⊢ rexp (-(μ * z.re)) * ((rexp (k * z.im) + rexp (-(k * z.im))) / 2) ≤ rexp B -/ linarith

/-- A bound on the screening factor at `s (1 + v) / 2`, for complex `v` of size at most `R`. -/
def wb (μ k s R : ℝ) : ℝ := exp (s / 2 * (√(μ * μ + k * k) * R - μ))

lemma An.screen (h : An a f M) (μ k : ℝ) {s : ℝ} (hs : 0 ≤ s) :
    An a (fun t => scr μ k (s * ((1 + f t) / 2))) (wb μ k s M) := by
  obtain ⟨F, d, e, b⟩ := h
  --> F : ℂ → ℂ;  d : Differentiable ℂ F;  e : ∀ (t : ℝ), F ↑t = ↑(f t)
  --> b : ∀ (θ : ℝ), ‖F (Complex.cos (↑θ + ↑a * Complex.I))‖ ≤ M
  refine .of_scr (F := fun z => (s / 2 : ℝ) * (1 + F z)) (by fun_prop) (fun t => by simp [e]; ring) fun θ κ hκ => ?_
  --> θ κ : ℝ;  hκ : κ = k ∨ κ = -k
  --> ⊢ ({ re := -μ, im := κ } * (↑(s / 2) * (1 + F (Complex.cos (↑θ + ↑a * Complex.I))))).re ≤ s / 2 * (√(μ * μ + k * k) * M - μ)
  rw [mul_left_comm, Complex.re_ofReal_mul, mul_add, mul_one, Complex.add_re]
  --> ⊢ s / 2 * ({ re := -μ, im := κ }.re + ({ re := -μ, im := κ } * …).re) ≤ s / 2 * (√(μ * μ + k * k) * M - μ)
  have n : ‖(⟨-μ, κ⟩ : ℂ)‖ = √(μ * μ + k * k) := by rcases hκ with rfl | rfl <;> simp [Complex.norm_def]
  gcongr
  --> ⊢ { re := -μ, im := κ }.re + … ≤ √(μ * μ + k * k) * M - μ
  linarith [(Complex.re_le_norm _).trans (norm_mul_le_of_le n.le (b θ))]

lemma IsPol.cont (h : IsPol n f) : Continuous f := h.elim fun P h => P.continuous.congr fun t => (h.2 t).symm
lemma IsPol.mono (h : IsPol n f) (le : n ≤ m) : IsPol m f := h.imp fun _ h => ⟨h.1.trans le, h.2⟩
lemma IsPol.congr (h : IsPol n f) (e : ∀ t, f t = g t) : IsPol n g := funext e ▸ h
lemma IsPol.const (c : ℝ) : IsPol n fun _ => c := ⟨.C c, by simp, by simp⟩
lemma IsPol.id : IsPol 1 fun t => t := ⟨.X, by simp, by simp⟩
lemma IsPol.add (h : IsPol n f) (k : IsPol n g) : IsPol n fun t => f t + g t := by
  obtain ⟨P, a, b⟩ := h; obtain ⟨Q, c, d⟩ := k
  --> P : Polynomial ℝ;  a : P.natDegree ≤ n;  b : ∀ (t : ℝ), f t = Polynomial.eval t P;  Q : Polynomial ℝ
  --> c : Q.natDegree ≤ n;  d : ∀ (t : ℝ), g t = Polynomial.eval t Q
  exact ⟨P + Q, Polynomial.natDegree_add_le_of_degree_le a c, by simp [b, d]⟩
lemma IsPol.mul (h : IsPol n f) (k : IsPol m g) : IsPol (n + m) fun t => f t * g t := by
  obtain ⟨P, a, b⟩ := h; obtain ⟨Q, c, d⟩ := k
  exact ⟨P * Q, Polynomial.natDegree_mul_le_of_le a c, by simp [b, d]⟩
lemma IsPol.smul (h : IsPol n f) (c : ℝ) : IsPol n fun t => c * f t := by simpa using (IsPol.const (n := 0) c).mul h
lemma IsPol.sum {f : ℕ → ℝ → ℝ} (m : ℕ) (h : ∀ i < m, IsPol n (f i)) : IsPol n fun t => ∑ i ∈ range m, f i t := by
  induction m with
  --> h : ∀ i < 0, IsPol n (f i)  ⊢ IsPol n fun t => ∑ i ∈ range 0, f i t
  | zero => simpa using IsPol.const 0
  --> ih : (∀ i < m, IsPol n (f i)) → IsPol n fun t => ∑ i ∈ range m, f i t;  h : ∀ i < m + 1, IsPol n (f i)
  --> ⊢ IsPol n fun t => ∑ i ∈ range (m + 1), f i t
  | succ m ih => simpa only [sum_range_succ] using (ih fun i hi => h i (by omega)).add (h m (by omega))

lemma contour {H : ℂ → ℂ} (d : Differentiable ℂ H) (p : ∀ z, H (z + 2 * π) = H z) (b : ℝ) :
    ∫ θ in (0)..2 * π, H θ = ∫ θ in (0)..2 * π, H (θ + b * Complex.I) := by
  have := Complex.integral_boundary_rect_eq_zero_of_differentiableOn H 0 ⟨2 * π, b⟩ d.differentiableOn
  simpa [add_comm (2 * (π : ℂ)), p, sub_eq_zero] using this

def ap (a : ℝ) (n : ℕ) : ℝ := 2 * exp (-a) ^ n / (1 - exp (-a))
lemma ap_nonneg (ha : 0 < a) (n) : 0 ≤ ap a n := div_nonneg (by positivity) (by simp [ha.le])

/-- Bernstein's theorem. -/
lemma An.approx (h : An a f M) (ha : 0 < a) (n : ℕ) :
    ∃ P, IsPol n P ∧ ∀ t ∈ Set.Icc (-1 : ℝ) 1, |f t - P t| ≤ M * ap a (n + 1) := by
  obtain ⟨F, d, e, b⟩ := h
  --> F : ℂ → ℂ;  d : Differentiable ℂ F;  e : ∀ (t : ℝ), F ↑t = ↑(f t)
  --> b : ∀ (θ : ℝ), ‖F (Complex.cos (↑θ + ↑a * Complex.I))‖ ≤ M
  have : Fact (0 < 2 * π) := ⟨two_pi_pos⟩
  let g : C(AddCircle (2 * π), ℂ) := ⟨fun θ => F (Real.Angle.cos θ),
    d.continuous.comp (Complex.continuous_ofReal.comp Real.Angle.continuous_cos)⟩
  have hg : ∀ θ : ℝ, g θ = F (cos θ : ℝ) := fun _ => rfl
  have r1 : exp (-a) < 1 := by simpa
  have B : ∀ (i : ℤ) (c : ℝ), c = a ∨ c = -a → ‖fourierCoeff g i‖ ≤ M * exp (i * c) := by
    intro i c hc
    --> i : ℤ;  c : ℝ;  hc : c = a ∨ c = -a
    have k := contour (H := fun z => Complex.exp (-(i * z * Complex.I)) * F (Complex.cos z)) (by fun_prop) (fun z => by
      --> z : ℂ
      --> ⊢ Complex.exp (-(↑i * (z + 2 * ↑π) * Complex.I)) * F (Complex.cos (z + 2 * ↑π)) = Complex.exp (-(↑i * z * Complex.I)) * F (Complex.cos z)
      rw [Complex.cos_add_two_pi]; congr 1
      --> ⊢ Complex.exp (-(↑i * (z + 2 * ↑π) * Complex.I)) = Complex.exp (-(↑i * z * Complex.I))
      exact Complex.exp_eq_exp_iff_exists_int.2 ⟨-i, by push_cast; ring⟩) c
    --> k : ∫ (θ : ℝ) in 0..2 * π, Complex.exp (-(↑i * ↑θ * Complex.I)) * F (Complex.cos ↑θ) = ∫ (θ : ℝ) in 0..2 * π, Complex.exp (-(↑i * (↑θ + ↑c * Complex.I) * Complex.I)) * F (Complex.cos (↑θ + ↑c * Complex.I))
    have l : ∫ θ in (0)..2 * π, fourier (-i) (θ : AddCircle (2 * π)) • g θ = _ := Eq.trans (by
      --> ⊢ ∫ (θ : ℝ) in 0..2 * π, (fourier (-i)) ↑θ • g ↑θ = ∫ (θ : ℝ) in 0..2 * π, Complex.exp (-(↑i * ↑θ * Complex.I)) * F (Complex.cos ↑θ)
      congr 1; ext θ
      --> θ : ℝ  ⊢ (fourier (-i)) ↑θ • g ↑θ = Complex.exp (-(↑i * ↑θ * Complex.I)) * F (Complex.cos ↑θ)
      rw [fourier_coe_apply, hg, smul_eq_mul]; push_cast; congr 2; field_simp) k
    --> l : ∫ (θ : ℝ) in 0..2 * π, (fourier (-i)) ↑θ • g ↑θ = ∫ (θ : ℝ) in 0..2 * π, Complex.exp (-(↑i * (↑θ + ↑c * Complex.I) * Complex.I)) * F (Complex.cos (↑θ + ↑c * Complex.I))
    rw [fourierCoeff_eq_intervalIntegral _ _ 0, zero_add, l, norm_smul]
    --> ⊢ ‖1 / (2 * π)‖ * ‖∫ (θ : ℝ) in 0..2 * π, Complex.exp (-(↑i * (↑θ + ↑c * Complex.I) * Complex.I)) * F (Complex.cos (↑θ + ↑c * Complex.I))‖ ≤ M * rexp (↑i * c)
    refine (mul_le_mul_of_nonneg_left (intervalIntegral.norm_integral_le_of_norm_le_const (C := exp (i * c) * M)
      fun θ _ => norm_mul_le_of_le (by simp [Complex.norm_exp]) ?_) (norm_nonneg _)).trans_eq ?_
    --> θ : ℝ;  x✝ : θ ∈ Set.uIoc 0 (2 * π)  ⊢ ‖F (Complex.cos (↑θ + ↑c * Complex.I))‖ ≤ M
    · rcases hc with rfl | rfl
      --> ha : 0 < c;  b : ∀ (θ : ℝ), ‖F (Complex.cos (↑θ + ↑c * Complex.I))‖ ≤ M;  r1 : rexp (-c) < 1
      · exact b θ
      --> k : … = ∫ (θ : ℝ) in 0..2 * π, Complex.exp (-(↑i * (↑θ + ↑(-a) * Complex.I) * Complex.I)) * F (Complex.cos (↑θ + ↑(-a) * Complex.I))
      --> l : … = ∫ (θ : ℝ) in 0..2 * π, Complex.exp (-(↑i * (↑θ + ↑(-a) * Complex.I) * Complex.I)) * F (Complex.cos (↑θ + ↑(-a) * Complex.I))
      --> ⊢ ‖F (Complex.cos (↑θ + ↑(-a) * Complex.I))‖ ≤ M
      · rw [← Complex.cos_neg]; /-> ⊢ ‖F (Complex.cos (-(↑θ + ↑(-a) * Complex.I)))‖ ≤ M -/ exact le_of_eq_of_le (congrArg (fun z => ‖F (Complex.cos z)‖) (by push_cast; ring)) (b (-θ))
    --> ⊢ ‖1 / (2 * π)‖ * (rexp (↑i * c) * M * |2 * π - 0|) = M * rexp (↑i * c)
    · rw [sub_zero, abs_of_pos two_pi_pos, norm_of_nonneg (by positivity)]; /-> ⊢ 1 / (2 * π) * (rexp (↑i * c) * M * (2 * π)) = M * rexp (↑i * c) -/ field_simp
  have B1 : ∀ i : ℕ, ‖fourierCoeff g i‖ ≤ M * exp (-a) ^ i := fun i => by simpa [← exp_nat_mul] using B i (-a) (.inr rfl)
  have B2 : ∀ i : ℕ, ‖fourierCoeff g (-i)‖ ≤ M * exp (-a) ^ i := fun i => by simpa [← exp_nat_mul] using B (-i) a (.inl rfl)
  have geo := (summable_geometric_of_lt_one (exp_nonneg _) r1).mul_left M
  --> geo : Summable fun i => M * rexp (-a) ^ i
  have S := has_pointwise_sum_fourier_series_of_summable (f := g) (.of_nat_of_neg (geo.of_norm_bounded B1) (geo.of_norm_bounded B2))
  --> S : ∀ (x : AddCircle (2 * π)), HasSum (fun i => fourierCoeff (⇑g) i • (fourier i) x) (g x)
  generalize fourierCoeff g = c at B1 B2 S
  --> c : ℤ → ℂ;  B1 : ∀ (i : ℕ), ‖c ↑i‖ ≤ M * rexp (-a) ^ i;  B2 : ∀ (i : ℕ), ‖c (-↑i)‖ ≤ M * rexp (-a) ^ i
  --> S : ∀ (x : AddCircle (2 * π)), HasSum (fun i => c i • (fourier i) x) (g x)
  refine ⟨fun t => ∑ i ∈ range (n + 1), ((c i).re + (c (-i)).re) * (Polynomial.Chebyshev.T ℝ i).eval t + -(c 0).re,
    (IsPol.sum _ fun i hi => IsPol.smul ⟨_, by simp; omega, fun _ => rfl⟩ _).add (.const _), fun t ht => ?_⟩
  --> t : ℝ;  ht : t ∈ Set.Icc (-1) 1
  --> ⊢ |f t - (fun t => ∑ i ∈ range (n + 1), ((c ↑i).re + (c (-↑i)).re) * Polynomial.eval t (Polynomial.Chebyshev.T ℝ ↑i) + -(c 0).re) t| ≤ M * ap a (n + 1)
  obtain ⟨θ, rfl⟩ : ∃ θ, cos θ = t := ⟨_, cos_arccos ht.1 ht.2⟩
  --> ⊢ |f (cos θ) - … (cos θ)| ≤ M * ap a (n + 1)
  have fo : ∀ (i : ℤ) (θ : ℝ), fourier i (θ : AddCircle (2 * π)) = Complex.exp ((i * θ : ℝ) * Complex.I) := fun i θ => by
    --> ht : cos θ✝ ∈ Set.Icc (-1) 1;  i : ℤ  ⊢ (fourier i) ↑θ = Complex.exp (↑(↑i * θ) * Complex.I)
    rw [fourier_coe_apply]; push_cast; congr 1; /-> ⊢ 2 * ↑π * Complex.I * ↑i * ↑θ / (2 * ↑π) = ↑i * ↑θ * Complex.I -/ field_simp
  have S2 : HasSum (fun i : ℤ => (c i).re * cos (i * θ)) (f (cos θ)) := by
    have := (Complex.hasSum_re ((S θ).add (S (-θ : ℝ)))).div_const 2
    --> this : HasSum (fun i => (c i • (fourier i) ↑θ + c i • (fourier i) ↑(-θ)).re / 2) ((g ↑θ + g ↑(-θ)).re / 2)
    simp only [hg, e, fo, smul_eq_mul, Complex.add_re, Complex.mul_re, Complex.exp_ofReal_mul_I_re, Complex.exp_ofReal_mul_I_im,
      Complex.ofReal_re, mul_neg, cos_neg, sin_neg] at this
    --> this : HasSum (fun i => ((c i).re * cos (↑i * θ) - (c i).im * sin (↑i * θ) + ((c i).re * cos (↑i * θ) - -((c i).im * sin (↑i * θ)))) / 2) ((f (cos θ) + f (cos θ)) / 2)
    convert! this using 1
    --> ⊢ (fun i => (c i).re * cos (↑i * θ)) = fun i => ((c i).re * cos (↑i * θ) - (c i).im * sin (↑i * θ) + ((c i).re * cos (↑i * θ) - -((c i).im * sin (↑i * θ)))) / 2
    · ext i; /-> i : ℤ  ⊢ (c i).re * cos (↑i * θ) = … -/ ring
    --> ⊢ f (cos θ) = (f (cos θ) + f (cos θ)) / 2
    · ring
  have := norm_sub_le_of_geometric_bound_of_hasSum (C := 2 * M) r1 (fun i => (norm_add_le_of_le
    (norm_mul_le_of_le ((Complex.abs_re_le_norm _).trans (B1 i)) (abs_cos_le_one _))
    (norm_mul_le_of_le ((Complex.abs_re_le_norm _).trans (B2 i)) (abs_cos_le_one _))).trans_eq (by ring)) S2.nat_add_neg (n + 1)
  --> this : ‖∑ x ∈ range (n + 1), ((c ↑x).re * cos (↑↑x * θ) + (c (-↑x)).re * cos (↑(-↑x) * θ)) - (f (cos θ) + (c 0).re * cos (↑0 * θ))‖ ≤ 2 * M * rexp (-a) ^ (n + 1) / (1 - rexp (-a))
  rw [norm_sub_rev, Real.norm_eq_abs] at this
  --> this : |f (cos θ) + (c 0).re * cos (↑0 * θ) - …| ≤ …
  refine le_trans (le_of_eq ?_) (this.trans_eq (by unfold ap; /-> ⊢ 2 * M * rexp (-a) ^ (n + 1) / (1 - rexp (-a)) = M * (2 * rexp (-a) ^ (n + 1) / (1 - rexp (-a))) -/ ring))
  --> ⊢ … = |f (cos θ) + (c 0).re * cos (↑0 * θ) - ∑ x ∈ range (n + 1), ((c ↑x).re * cos (↑↑x * θ) + (c (-↑x)).re * cos (↑(-↑x) * θ))|
  congr 1; simp [add_mul]; /-> ⊢ f (cos θ) - (∑ x ∈ range (n + 1), ((c ↑x).re * cos (↑x * θ) + (c (-↑x)).re * cos (↑x * θ)) + -(c 0).re) = f (cos θ) + (c 0).re - ∑ x ∈ range (n + 1), ((c ↑x).re * cos (↑x * θ) + (c (-↑x)).re * cos (↑x * θ)) -/ ring
end

/-- A quadrature rule that is exact, up to a relative error `δ`, below degree `2 G`. -/
structure Rule (G : ℕ) (x w : ℕ → ℝ) (δ : ℝ) : Prop where
  big : 4 ≤ G
  d0 : 0 ≤ δ
  d1 : δ ≤ 1 / 100
  mem : ∀ j, x j ∈ Set.Icc (-1 : ℝ) 1
  pos : ∀ j < G, 0 ≤ w j
  ex : ∀ P, IsPol (2 * G - 1) P → |(∫ t in (-1)..1, P t) - ∑ j ∈ range G, w j * P (x j)| ≤ δ * ∫ t in (-1)..1, |P t|

lemma sine_series {n P} (h : IsPol n P) : ∃ b : ℕ → ℝ, ∀ θ, P (cos θ) * sin θ = ∑ k ∈ range (n + 1), b k * sin ((k + 1) * θ) := by
  obtain ⟨Q, d, e⟩ := h
  --> Q : Polynomial ℝ;  d : Q.natDegree ≤ n;  e : ∀ (t : ℝ), P t = Polynomial.eval t Q
  let S : Polynomial.Sequence ℝ := ⟨fun k => Polynomial.Chebyshev.U ℝ k, fun k => by simp⟩
  have m : Q ∈ Polynomial.degreeLE ℝ n := Polynomial.mem_degreeLE.2 (Polynomial.degree_le_of_natDegree_le d)
  rw [← S.span_degreeLE fun i _ => by simp, show Set.Iic n = range (n + 1) by ext; /-> ⊢ x✝ ∈ Set.Iic n ↔ x✝ ∈ ↑(range (n + 1)) -/ simp,
    Submodule.mem_span_image_finset_iff_exists_fun'] at m
  --> m : ∃ c, ∑ i ∈ range (n + 1), c i • ↑S i = Q
  obtain ⟨b, rfl⟩ := m
  --> b : ℕ → ℝ;  d : (∑ i ∈ range (n + 1), b i • ↑S i).natDegree ≤ n
  --> e : ∀ (t : ℝ), P t = Polynomial.eval t (∑ i ∈ range (n + 1), b i • ↑S i)
  exact ⟨b, fun θ => by simp [e, Polynomial.eval_finsetSum, sum_mul, mul_assoc, S]⟩

lemma cos_subst {f : ℝ → ℝ} (c : Continuous f) : ∫ t in (-1)..1, f t = ∫ θ in (0)..π, f (cos θ) * sin θ := by
  have := intervalIntegral.integral_comp_mul_deriv (a := π) (b := 0) (fun x _ => hasDerivAt_cos x) (by fun_prop) c
  --> this : ∫ (x : ℝ) in π..0, (f ∘ cos) x * -sin x = ∫ (x : ℝ) in cos π..cos 0, f x
  rw [intervalIntegral.integral_symm] at this
  --> this : -∫ (x : ℝ) in 0..π, (f ∘ cos) x * -sin x = ∫ (x : ℝ) in cos π..cos 0, f x
  simpa using this.symm

lemma sin_orth (k l : ℕ) : ∫ θ in (0)..π, sin ((k + 1) * θ) * sin ((l + 1) * θ) = if k = l then π / 2 else 0 := by
  have c : ∀ n : ℤ, ∫ θ in (0)..π, cos (n * θ) = if n = 0 then π else 0 := fun n => by
    --> n : ℤ  ⊢ ∫ (θ : ℝ) in 0..π, cos (↑n * θ) = if n = 0 then π else 0
    by_cases h : n = 0 <;> simp [h, intervalIntegral.integral_comp_mul_left]
  have e : ∀ θ, sin ((k + 1) * θ) * sin ((l + 1) * θ) = 2⁻¹ * cos ((k - l : ℤ) * θ) + -2⁻¹ * cos ((k + l + 2 : ℤ) * θ) := fun θ => by
    --> θ : ℝ
    --> ⊢ sin ((↑k + 1) * θ) * sin ((↑l + 1) * θ) = 2⁻¹ * cos (↑(↑k - ↑l) * θ) + -2⁻¹ * cos (↑(↑k + ↑l + 2) * θ)
    push_cast
    --> ⊢ sin ((↑k + 1) * θ) * sin ((↑l + 1) * θ) = 2⁻¹ * cos ((↑k - ↑l) * θ) + -2⁻¹ * cos ((↑k + ↑l + 2) * θ)
    rw [show (k - l) * θ = (k + 1) * θ - (l + 1) * θ by ring, show (k + l + 2) * θ = (k + 1) * θ + (l + 1) * θ by ring, cos_sub, cos_add]
    --> ⊢ … = 2⁻¹ * (cos ((↑k + 1) * θ) * cos ((↑l + 1) * θ) + sin ((↑k + 1) * θ) * sin ((↑l + 1) * θ)) + -2⁻¹ * (cos ((↑k + 1) * θ) * cos ((↑l + 1) * θ) - sin ((↑k + 1) * θ) * sin ((↑l + 1) * θ))
    ring
  simp only [e]
  --> ⊢ ∫ (θ : ℝ) in 0..π, 2⁻¹ * cos (↑(↑k - ↑l) * θ) + -2⁻¹ * cos (↑(↑k + ↑l + 2) * θ) = if k = l then π / 2 else 0
  rw [iadd]
  --> ⊢ (∫ (r : ℝ) in 0..π, 2⁻¹ * cos (↑(↑k - ↑l) * r)) + ∫ (r : ℝ) in 0..π, -2⁻¹ * cos (↑(↑k + ↑l + 2) * r) = if k = l then π / 2 else 0
  simp only [intervalIntegral.integral_const_mul, c]
  --> ⊢ ((2⁻¹ * if ↑k - ↑l = 0 then π else 0) + -2⁻¹ * if ↑k + ↑l + 2 = 0 then π else 0) = if k = l then π / 2 else 0
  split_ifs <;> first | omega | ring

lemma rule_of {G : ℕ} {θ w : ℕ → ℝ} {δ : ℝ} (big : 4 ≤ G) (d1 : δ ≤ 1 / 100) (pos : ∀ j < G, 0 ≤ w j ∧ 0 < sin (θ j))
    (h : ∑ k ∈ range (2 * G), |(1 + (-1) ^ k) / (k + 1) - ∑ j ∈ range G, w j / sin (θ j) * sin ((k + 1) * θ j)| ≤ δ) :
    Rule G (fun j => cos (θ j)) w δ := by
  refine ⟨big, le_trans (by positivity) h, d1, fun j => cos_mem_Icc _, fun j hj => (pos j hj).1, fun P hP => ?_⟩
  --> P : ℝ → ℝ;  hP : IsPol (2 * G - 1) P
  --> ⊢ |(∫ (t : ℝ) in -1..1, P t) - ∑ j ∈ range G, w j * P (cos (θ j))| ≤ δ * ∫ (t : ℝ) in -1..1, |P t|
  obtain ⟨b, e⟩ := sine_series hP
  --> b : ℕ → ℝ;  e : ∀ (θ : ℝ), P (cos θ) * sin θ = ∑ k ∈ range (2 * G - 1 + 1), b k * sin ((↑k + 1) * θ)
  rw [show 2 * G - 1 + 1 = 2 * G by omega] at e
  --> e : ∀ (θ : ℝ), P (cos θ) * sin θ = ∑ k ∈ range (2 * G), b k * sin ((↑k + 1) * θ)
  have c := hP.cont
  --> c : Continuous P
  have B : ∀ l ∈ range (2 * G), |b l| ≤ ∫ t in (-1)..1, |P t| := fun l hl => by
    --> l : ℕ;  hl : l ∈ range (2 * G)  ⊢ |b l| ≤ ∫ (t : ℝ) in -1..1, |P t|
    have : ∫ θ in (0)..π, P (cos θ) * sin θ * sin ((l + 1) * θ) = b l * (π / 2) := by
      simp only [e, sum_mul]
      --> ⊢ ∫ (θ : ℝ) in 0..π, ∑ i ∈ range (2 * G), b i * sin ((↑i + 1) * θ) * sin ((↑l + 1) * θ) = b l * (π / 2)
      rw [intervalIntegral.integral_finsetSum fun _ _ => Continuous.intervalIntegrable (by fun_prop) _ _]
      --> ⊢ ∑ i ∈ range (2 * G), ∫ (x : ℝ) in 0..π, b i * sin ((↑i + 1) * x) * sin ((↑l + 1) * x) = b l * (π / 2)
      simp only [mul_assoc, intervalIntegral.integral_const_mul, sin_orth, mul_ite, mul_zero, sum_ite_eq', hl, if_true]
    calc |b l| ≤ |b l * (π / 2)| := by rw [abs_mul]; /-> ⊢ |b l| ≤ |b l| * |π / 2| -/ exact le_mul_of_one_le_right (abs_nonneg _) (one_le_pi_div_two.trans (le_abs_self _))
      _ ≤ _ := by
        rw [← this, cos_subst c.abs]
        --> ⊢ |∫ (θ : ℝ) in 0..π, P (cos θ) * sin θ * sin ((↑l + 1) * θ)| ≤ ∫ (θ : ℝ) in 0..π, |P (cos θ)| * sin θ
        refine intervalIntegral.norm_integral_le_of_norm_le (E := ℝ) pi_pos.le (.of_forall fun t ht => ?_) (Continuous.intervalIntegrable (by fun_prop) _ _)
        --> t : ℝ;  ht : t ∈ Set.Ioc 0 π  ⊢ ‖P (cos t) * sin t * sin ((↑l + 1) * t)‖ ≤ |P (cos t)| * sin t
        rw [Real.norm_eq_abs, abs_mul, abs_mul, abs_of_nonneg (sin_nonneg_of_mem_Icc ⟨ht.1.le, ht.2⟩)]
        --> ⊢ |P (cos t)| * sin t * |sin ((↑l + 1) * t)| ≤ |P (cos t)| * sin t
        exact mul_le_of_le_one_right (mul_nonneg (abs_nonneg _) (sin_nonneg_of_mem_Icc ⟨ht.1.le, ht.2⟩)) (abs_sin_le_one _)
  have I : ∫ t in (-1)..1, P t = ∑ k ∈ range (2 * G), b k * ((1 + (-1) ^ k) / (k + 1)) := by
    simp only [cos_subst c, e]
    --> ⊢ ∫ (θ : ℝ) in 0..π, ∑ k ∈ range (2 * G), b k * sin ((↑k + 1) * θ) = …
    rw [intervalIntegral.integral_finsetSum fun _ _ => Continuous.intervalIntegrable (by fun_prop) _ _]
    --> ⊢ ∑ i ∈ range (2 * G), ∫ (x : ℝ) in 0..π, b i * sin ((↑i + 1) * x) = …
    refine sum_congr rfl fun k _ => ?_
    --> k : ℕ;  x✝ : k ∈ range (2 * G)
    --> ⊢ ∫ (x : ℝ) in 0..π, b k * sin ((↑k + 1) * x) = b k * ((1 + (-1) ^ k) / (↑k + 1))
    rw [intervalIntegral.integral_const_mul, intervalIntegral.integral_comp_mul_left _ (by positivity)]
    --> ⊢ b k * (↑k + 1)⁻¹ • ∫ (x : ℝ) in (↑k + 1) * 0..(↑k + 1) * π, sin x = b k * ((1 + (-1) ^ k) / (↑k + 1))
    simp [add_mul, cos_nat_mul_pi, div_eq_inv_mul, -mul_eq_mul_left_iff]
  have Q : ∑ j ∈ range G, w j * P (cos (θ j)) = ∑ k ∈ range (2 * G), b k * ∑ j ∈ range G, w j / sin (θ j) * sin ((k + 1) * θ j) := by
    simp only [mul_sum]
    --> ⊢ ∑ j ∈ range G, w j * P (cos (θ j)) = ∑ x ∈ range (2 * G), ∑ i ∈ range G, b x * (w i / sin (θ i) * sin ((↑x + 1) * θ i))
    rw [sum_comm]
    --> ⊢ ∑ j ∈ range G, w j * P (cos (θ j)) = ∑ y ∈ range G, ∑ x ∈ range (2 * G), b x * (w y / sin (θ y) * sin ((↑x + 1) * θ y))
    refine sum_congr rfl fun j hj => ?_
    --> j : ℕ;  hj : j ∈ range G
    --> ⊢ w j * P (cos (θ j)) = ∑ x ∈ range (2 * G), b x * (w j / sin (θ j) * sin ((↑x + 1) * θ j))
    rw [eq_div_of_mul_eq (pos j (mem_range.1 hj)).2.ne' (e (θ j)), sum_div, mul_sum]
    --> ⊢ ∑ i ∈ range (2 * G), w j * (b i * sin ((↑i + 1) * θ j) / sin (θ j)) = …
    exact sum_congr rfl fun _ _ => by ring
  rw [I, Q, ← sum_sub_distrib]
  --> ⊢ |∑ x ∈ range (2 * G), (b x * ((1 + (-1) ^ x) / (↑x + 1)) - b x * ∑ j ∈ range G, w j / sin (θ j) * sin ((↑x + 1) * θ j))| ≤ δ * ∫ (t : ℝ) in -1..1, |P t|
  refine (abs_sum_le_sum_abs _ _).trans (le_trans ?_ (mul_le_mul_of_nonneg_right h
    (intervalIntegral.integral_nonneg (by norm_num) fun _ _ => abs_nonneg _)))
  --> ⊢ ∑ i ∈ range (2 * G), |b i * ((1 + (-1) ^ i) / (↑i + 1)) - b i * ∑ j ∈ range G, w j / sin (θ j) * sin ((↑i + 1) * θ j)| ≤ (∑ k ∈ range (2 * G), |(1 + (-1) ^ k) / (↑k + 1) - ∑ j ∈ range G, w j / sin (θ j) * sin ((↑k + 1) * θ j)|) * ∫ (t : ℝ) in -1..1, |P t|
  rw [sum_mul]
  --> ⊢ … ≤ ∑ i ∈ range (2 * G), |(1 + (-1) ^ i) / (↑i + 1) - ∑ j ∈ range G, w j / sin (θ j) * sin ((↑i + 1) * θ j)| * ∫ (t : ℝ) in -1..1, |P t|
  refine sum_le_sum fun k hk => ?_
  --> k : ℕ;  hk : k ∈ range (2 * G)
  --> ⊢ |b k * ((1 + (-1) ^ k) / (↑k + 1)) - b k * ∑ j ∈ range G, w j / sin (θ j) * sin ((↑k + 1) * θ j)| ≤ |(1 + (-1) ^ k) / (↑k + 1) - ∑ j ∈ range G, w j / sin (θ j) * sin ((↑k + 1) * θ j)| * ∫ (t : ℝ) in -1..1, |P t|
  rw [← mul_sub, abs_mul, mul_comm]; gcongr; /-> ⊢ |b k| ≤ ∫ (t : ℝ) in -1..1, |P t| -/ exact B k hk

/-- A positive linear functional of continuous functions, which sees only their values on `S`. -/
structure PosLin {α : Type} [TopologicalSpace α] (S : Set α) (I : (α → ℝ) → ℝ) : Prop where
  add' : ∀ f g, Continuous f → Continuous g → I (fun t => f t + g t) = I f + I g
  mul : ∀ c f, I (fun t => c * f t) = c * I f
  pos : ∀ f, (∀ t ∈ S, 0 ≤ f t) → 0 ≤ I f

lemma PosLin.add {α : Type} [TopologicalSpace α] {S : Set α} {I} (L : PosLin S I) {f g : α → ℝ}
    (hf : Continuous f := by fun_prop) (hg : Continuous g := by fun_prop) : I (fun t => f t + g t) = I f + I g := L.add' f g hf hg

lemma PosLin.le {α : Type} [TopologicalSpace α] {S : Set α} {I} (L : PosLin S I) {f g : α → ℝ} (h : ∀ t ∈ S, f t ≤ g t)
    (hf : Continuous f := by fun_prop) (hg : Continuous g := by fun_prop) : I f ≤ I g := by
  have := L.pos (fun t => g t + -1 * f t) fun t ht => by linarith [h t ht]
  --> this : 0 ≤ I fun t => g t + -1 * f t
  rw [L.add, L.mul] at this; /-> this : 0 ≤ I g + -1 * I f -/ linarith

lemma PosLin.le' {S : Set ℝ} {I} (L : PosLin S I) {f g : ℝ → ℝ} {k c m : ℝ} (m1 : I (fun _ => 1) ≤ m) (hc : 0 ≤ c)
    (h : ∀ t ∈ S, f t ≤ k * g t + c) (hf : Continuous f := by fun_prop) (hg : Continuous g := by fun_prop) :
    I f ≤ k * I g + c * m := by
  have := L.le (f := f) (g := fun t => k * g t + c * 1) (by simpa using h)
  --> this : I f ≤ I fun t => k * g t + c * 1
  rw [L.add, L.mul, L.mul] at this; /-> this : I f ≤ k * I g + c * I fun t => 1 -/ nlinarith

lemma posLin_int : PosLin (Set.Icc (-1 : ℝ) 1) fun f => ∫ t in (-1)..1, f t :=
  ⟨fun _ _ a b => iadd a b, fun _ _ => intervalIntegral.integral_const_mul _ _, fun _ => intervalIntegral.integral_nonneg (by norm_num)⟩

/-- The integrand whose integral is bounded from above: `ς` times the energy, and multiples of two squares. -/
def FF (ς l η o U N : ℝ) : ℝ := ς * (U * (N - o * U)) + l * N ^ 2 + η * U ^ 2

def tail (a : ℝ) (G m : ℕ) (l Mw MU MN : ℝ) : ℝ := Mw * (6 * MU * (MN + MU) * ap a (2 * G) + 600 * l * (MN * ap a (G - m - 3)) ^ 2)

lemma Rule.step {G x w δ} (R : Rule G x w δ) (m : ℕ) (hm : m + 4 ≤ G) {a ς l η l' η' Mw MU MN : ℝ} {wt U N0 N1 o : ℝ → ℝ} (ha : 0 < a) (hς : |ς| ≤ 1)
    (l0 : 0 ≤ l) (η0 : 0 ≤ η) (hl : 1.04 * (l + δ) ≤ l') (hη : 2 * (η + δ) ≤ η') (η1 : η' ≤ 1)
    (pw : IsPol (2 * m + 5) wt) (aw : An a wt Mw) (bw : ∀ t ∈ Set.Icc (-1 : ℝ) 1, 0 ≤ wt t ∧ wt t ≤ Mw ∧ o t ^ 2 ≤ 1 / 4)
    (p0 : IsPol (G - m - 4) N0) (p1 : IsPol (G - m - 4 + (G - m - 4)) fun t => U t * N0 t) (aU : An a U MU) (aN : An a N1 MN)
    (aM : An a (fun t => N1 t - o t * U t) MN) (co : Continuous o) :
    ∫ t in (-1)..1, wt t * FF ς l η (o t) (U t) (N0 t + N1 t) ≤
      ∑ j ∈ range G, w j * (wt (x j) * FF ς l' η' (o (x j)) (U (x j)) (N0 (x j) + N1 (x j))) + tail a G m l' Mw MU MN := by
  obtain ⟨big, d0, d1, mem, pos, ex⟩ := R
  --> big : 4 ≤ G;  d0 : 0 ≤ δ;  d1 : δ ≤ 1 / 100;  mem : ∀ (j : ℕ), x j ∈ Set.Icc (-1) 1
  --> pos : ∀ j < G, 0 ≤ w j
  --> ex : ∀ (P : ℝ → ℝ), IsPol (2 * G - 1) P → |(∫ (t : ℝ) in -1..1, P t) - ∑ j ∈ range G, w j * P (x j)| ≤ δ * ∫ (t : ℝ) in -1..1, |P t|
  obtain ⟨I, hI⟩ : ∃ I : (ℝ → ℝ) → ℝ, I = fun f => ∫ t in (-1)..1, f t := ⟨_, rfl⟩
  obtain ⟨Q, hQ⟩ : ∃ Q : (ℝ → ℝ) → ℝ, Q = fun f => ∑ j ∈ range G, w j * f (x j) := ⟨_, rfl⟩
  have LI : PosLin _ I := hI ▸ posLin_int
  --> LI : PosLin (Set.Icc (-1) 1) I
  have LQ : PosLin (Set.Icc (-1 : ℝ) 1) Q := hQ ▸ ⟨fun _ _ _ _ => by simp only [mul_add, sum_add_distrib],
    fun c _ => by simp only [mul_sum, mul_left_comm c], fun f h => sum_nonneg fun j hj => mul_nonneg (pos j (mem_range.1 hj)) (h _ (mem j))⟩
  replace ex : ∀ P, IsPol (2 * G - 1) P → |I P - Q P| ≤ δ * I fun t => |P t| := by rw [hI, hQ]; /-> ⊢ ∀ (P : ℝ → ℝ), IsPol (2 * G - 1) P → |(fun f => ∫ (t : ℝ) in -1..1, f t) P - (fun f => ∑ j ∈ range G, w j * f (x j)) P| ≤ δ * (fun f => ∫ (t : ℝ) in -1..1, f t) fun t => |P t| -/ exact ex
  have I1 : I (fun _ => 1) ≤ 2 := by norm_num [hI]
  --> I1 : (I fun x => 1) ≤ 2
  suffices I (fun t => wt t * FF ς l η (o t) (U t) (N0 t + N1 t)) ≤
    Q (fun t => wt t * FF ς l' η' (o t) (U t) (N0 t + N1 t)) + tail a G m l' Mw MU MN by rwa [hI, hQ] at this
  clear hI hQ
  have Q1 : Q (fun _ => 1) ≤ 3 := by have := (abs_le.1 (ex _ (.const 1))).1; rw [abs_one] at this; /-> this : -(δ * I fun t => 1) ≤ (I fun x => 1) - Q fun x => 1 -/ nlinarith
  --> Q1 : (Q fun x => 1) ≤ 3
  have cw := pw.cont; have c0 := p0.cont; have c1 := aN.cont; have cU := aU.cont
  --> cw : Continuous wt;  c0 : Continuous N0;  c1 : Continuous N1;  cU : Continuous U
  have nw := aw.nonneg; have nU := aU.nonneg; have nN := aN.nonneg; have na := ap_nonneg ha (2 * G)
  --> nw : 0 ≤ Mw;  nU : 0 ≤ MU;  nN : 0 ≤ MN;  na : 0 ≤ ap a (2 * G)
  have one : ∀ {p f : ℝ → ℝ} {M} (h g : ℝ → ℝ), IsPol (2 * G - 1) p → An a f M → (∀ t, h t = p t + f t) → Continuous g →
      (∀ t ∈ Set.Icc (-1 : ℝ) 1, |h t| ≤ g t) → I h ≤ Q h + δ * I g + 6 * (M * ap a (2 * G)) := by
    intro p f M h g pp af e cg hg
    --> p f : ℝ → ℝ;  M : ℝ;  h g : ℝ → ℝ;  pp : IsPol (2 * G - 1) p;  af : An a f M
    --> e : ∀ (t : ℝ), h t = p t + f t;  cg : Continuous g;  hg : ∀ t ∈ Set.Icc (-1) 1, |h t| ≤ g t
    obtain ⟨P, pP, near⟩ := af.approx ha (2 * G - 1)
    --> P : ℝ → ℝ;  pP : IsPol (2 * G - 1) P
    --> near : ∀ t ∈ Set.Icc (-1) 1, |f t - P t| ≤ M * ap a (2 * G - 1 + 1)
    rw [show 2 * G - 1 + 1 = 2 * G by omega] at near
    --> near : ∀ t ∈ Set.Icc (-1) 1, |f t - P t| ≤ M * ap a (2 * G)
    have t0 := mul_nonneg af.nonneg na
    --> t0 : 0 ≤ M * ap a (2 * G)
    generalize M * ap a (2 * G) = τ at near t0
    --> τ : ℝ;  near : ∀ t ∈ Set.Icc (-1) 1, |f t - P t| ≤ τ;  t0 : 0 ≤ τ  ⊢ I h ≤ Q h + δ * I g + 6 * τ
    have cp := pp.cont; have cP := pP.cont
    --> cp : Continuous p;  cP : Continuous P
    have ch : Continuous h := (cp.add af.cont).congr fun t => (e t).symm
    have a1 := LI.le' (f := h) (g := fun t => p t + P t) (k := 1) I1 t0 fun t ht => by linarith [(abs_le.1 (near t ht)).2, e t]
    --> a1 : I h ≤ (1 * I fun t => p t + P t) + τ * 2
    have a2 := LQ.le' (g := h) (f := fun t => p t + P t) (k := 1) Q1 t0 fun t ht => by linarith [(abs_le.1 (near t ht)).1, e t]
    --> a2 : (Q fun t => p t + P t) ≤ 1 * Q h + τ * 3
    have a3 := LI.le' (g := g) (f := fun t => |p t + P t|) (k := 1) I1 t0 fun t ht => by
      --> t : ℝ;  ht : t ∈ Set.Icc (-1) 1  ⊢ |p t + P t| ≤ 1 * g t + τ
      have := abs_sub (h t) (f t - P t)
      --> this : |h t - (f t - P t)| ≤ |h t| + |f t - P t|
      rw [show h t - (f t - P t) = p t + P t by rw [e]; ring] at this
      --> this : |p t + P t| ≤ |h t| + |f t - P t|
      linarith [near t ht, hg t ht]
    --> a3 : (I fun t => |p t + P t|) ≤ 1 * I g + τ * 2
    linarith [(abs_le.1 (ex _ (pp.add pP))).2, mul_le_mul_of_nonneg_left a3 d0, mul_le_mul_of_nonneg_left d1 t0]
  have h1 := one (fun t => wt t * (ς * (U t * (N0 t + N1 t - o t * U t)))) (fun t => wt t * (N0 t + N1 t) ^ 2 + wt t * U t ^ 2)
    (((pw.mul p1).smul ς).mono (by omega)) ((An.const hς).mul (aw.mul (aU.mul aM))) (fun t => by ring) (by fun_prop) fun t ht => by
      --> t : ℝ;  ht : t ∈ Set.Icc (-1) 1
      --> ⊢ |wt t * (ς * (U t * (N0 t + N1 t - o t * U t)))| ≤ wt t * (N0 t + N1 t) ^ 2 + wt t * U t ^ 2
      obtain ⟨w0, -, o2⟩ := bw t ht
      --> w0 : 0 ≤ wt t;  o2 : o t ^ 2 ≤ 1 / 4
      obtain ⟨o0, o1⟩ := abs_le_of_sq_le_sq' (show o t ^ 2 ≤ (1 / 2) ^ 2 by linarith) (by norm_num)
      --> o0 : -(1 / 2) ≤ o t;  o1 : o t ≤ 1 / 2
      rw [abs_mul, abs_of_nonneg w0, ← mul_add, abs_mul]
      --> ⊢ wt t * (|ς| * |U t * (N0 t + N1 t - o t * U t)|) ≤ wt t * ((N0 t + N1 t) ^ 2 + U t ^ 2)
      refine mul_le_mul_of_nonneg_left ((mul_le_of_le_one_left (abs_nonneg _) hς).trans (abs_le.2 ⟨?_, ?_⟩)) w0
      --> ⊢ -((N0 t + N1 t) ^ 2 + U t ^ 2) ≤ U t * (N0 t + N1 t - o t * U t)
      · linear_combination U t ^ 2 * o1 + (sq_nonneg (N0 t + N1 t + U t) + sq_nonneg (N0 t + N1 t)) / 2
      --> ⊢ U t * (N0 t + N1 t - o t * U t) ≤ (N0 t + N1 t) ^ 2 + U t ^ 2
      · linear_combination U t ^ 2 * o0 + (sq_nonneg (N0 t + N1 t - U t) + sq_nonneg (N0 t + N1 t)) / 2
  --> h1 : (I fun t => wt t * (ς * (U t * (N0 t + N1 t - o t * U t)))) ≤ ((Q fun t => wt t * (ς * (U t * (N0 t + N1 t - o t * U t)))) + δ * I fun t => wt t * (N0 t + N1 t) ^ 2 + wt t * U t ^ 2) + 6 * (1 * (Mw * (MU * MN)) * ap a (2 * G))
  have sqw : ∀ f : ℝ → ℝ, ∀ t ∈ Set.Icc (-1 : ℝ) 1, 0 ≤ wt t * f t ^ 2 := fun f t ht => mul_nonneg (bw t ht).1 (sq_nonneg _)
  have h2 := one (fun t => wt t * U t ^ 2) (fun t => wt t * U t ^ 2) (.const 0) (aw.mul (aU.pow 2)) (by simp) (by fun_prop)
    fun t ht => (abs_of_nonneg (sqw U t ht)).le
  --> h2 : (I fun t => wt t * U t ^ 2) ≤ ((Q fun t => wt t * U t ^ 2) + δ * I fun t => wt t * U t ^ 2) + 6 * (Mw * MU ^ 2 * ap a (2 * G))
  obtain ⟨P, pP, near⟩ := aN.approx ha (G - m - 4)
  --> P : ℝ → ℝ;  pP : IsPol (G - m - 4) P
  --> near : ∀ t ∈ Set.Icc (-1) 1, |N1 t - P t| ≤ MN * ap a (G - m - 4 + 1)
  rw [show G - m - 4 + 1 = G - m - 3 by omega] at near
  --> near : ∀ t ∈ Set.Icc (-1) 1, |N1 t - P t| ≤ MN * ap a (G - m - 3)
  unfold tail
  --> ⊢ … ≤ … + Mw * (6 * MU * (MN + MU) * ap a (2 * G) + 600 * l' * (MN * ap a (G - m - 3)) ^ 2)
  generalize MN * ap a (G - m - 3) = τ at near
  --> τ : ℝ;  near : ∀ t ∈ Set.Icc (-1) 1, |N1 t - P t| ≤ τ
  --> ⊢ … ≤ … + Mw * (6 * MU * (MN + MU) * ap a (2 * G) + 600 * l' * τ ^ 2)
  have cP := pP.cont
  --> cP : Continuous P
  have h3 := one (fun t => wt t * (N0 t + P t) ^ 2) (fun t => wt t * (N0 t + P t) ^ 2)
    ((pw.mul ((p0.add pP).mul (p0.add pP))).mono (by omega)) (An.pos le_rfl) (fun t => by ring) (by fun_prop)
    fun t ht => (abs_of_nonneg (sqw (fun t => N0 t + P t) t ht)).le
  --> h3 : (I fun t => wt t * (N0 t + P t) ^ 2) ≤ ((Q fun t => wt t * (N0 t + P t) ^ 2) + δ * I fun t => wt t * (N0 t + P t) ^ 2) + 6 * (0 * ap a (2 * G))
  have sp : ∀ t ∈ Set.Icc (-1 : ℝ) 1, ∀ u v, |u - v| ≤ τ → wt t * (N0 t + u) ^ 2 ≤ 1.01 * (wt t * (N0 t + v) ^ 2) + 101 * (Mw * τ ^ 2) := by
    intro t ht u v h
    --> t : ℝ;  ht : t ∈ Set.Icc (-1) 1;  u v : ℝ;  h : |u - v| ≤ τ
    linear_combination mul_nonneg (bw t ht).1 (sq_nonneg ((N0 t + v) / 10 - 10 * (u - v)))
      + 101 * mul_le_mul (bw t ht).2.1 (sq_le_sq' (abs_le.1 h).1 (abs_le.1 h).2) (sq_nonneg _) nw
  have t0 : 0 ≤ 101 * (Mw * τ ^ 2) := by positivity
  have h4 := LI.le' I1 t0 fun t ht => sp t ht _ _ (near t ht)
  --> h4 : (I fun t => wt t * (N0 t + N1 t) ^ 2) ≤ (1.01 * I fun t => wt t * (N0 t + P t) ^ 2) + 101 * (Mw * τ ^ 2) * 2
  have h5 := LQ.le' Q1 t0 fun t ht => sp t ht _ _ ((abs_sub_comm _ _).trans_le (near t ht))
  --> h5 : (Q fun t => wt t * (N0 t + P t) ^ 2) ≤ (1.01 * Q fun t => wt t * (N0 t + N1 t) ^ 2) + 101 * (Mw * τ ^ 2) * 3
  have n1 := LI.pos _ (sqw U); have n2 := LQ.pos _ (sqw U)
  --> n1 : 0 ≤ I fun t => wt t * U t ^ 2;  n2 : 0 ≤ Q fun t => wt t * U t ^ 2
  have n3 := LI.pos _ (sqw fun t => N0 t + P t); have n4 := LQ.pos _ (sqw fun t => N0 t + N1 t)
  --> n3 : 0 ≤ I fun t => wt t * (N0 t + P t) ^ 2;  n4 : 0 ≤ Q fun t => wt t * (N0 t + N1 t) ^ 2
  have e : ∀ l η t, wt t * FF ς l η (o t) (U t) (N0 t + N1 t) = wt t * (ς * (U t * (N0 t + N1 t - o t * U t)))
      + l * (wt t * (N0 t + N1 t) ^ 2) + η * (wt t * U t ^ 2) := by intros; unfold FF; /-> ⊢ wt t✝ * (ς * (U t✝ * (N0 t✝ + N1 t✝ - o t✝ * U t✝)) + l✝ * (N0 t✝ + N1 t✝) ^ 2 + η✝ * U t✝ ^ 2) = wt t✝ * (ς * (U t✝ * (N0 t✝ + N1 t✝ - o t✝ * U t✝))) + l✝ * (wt t✝ * (N0 t✝ + N1 t✝) ^ 2) + η✝ * (wt t✝ * U t✝ ^ 2) -/ ring
  simp only [e]
  --> ⊢ (I fun t => wt t * (ς * (U t * (N0 t + N1 t - o t * U t))) + l * (wt t * (N0 t + N1 t) ^ 2) + η * (wt t * U t ^ 2)) ≤ (Q fun t => wt t * (ς * (U t * (N0 t + N1 t - o t * U t))) + l' * (wt t * (N0 t + N1 t) ^ 2) + η' * (wt t * U t ^ 2)) + …
  rw [LI.add, LI.add, LQ.add, LQ.add, LI.mul, LI.mul, LQ.mul, LQ.mul]
  --> ⊢ (((I fun t => …) + l * I fun t => wt t * (N0 t + N1 t) ^ 2) + η * I fun t => wt t * U t ^ 2) ≤ (((Q fun t => …) + l' * Q fun t => wt t * (N0 t + N1 t) ^ 2) + η' * Q fun t => wt t * U t ^ 2) + …
  rw [LI.add] at h1
  --> h1 : … ≤ … + δ * ((I fun t => wt t * (N0 t + N1 t) ^ 2) + I fun t => wt t * U t ^ 2) + …
  have k1 : I (fun t => wt t * U t ^ 2) ≤ 2 * (Q (fun t => wt t * U t ^ 2) + 6 * (Mw * MU ^ 2 * ap a (2 * G))) := by
    linarith [mul_le_mul_of_nonneg_right d1 n1]
  have k2 : I (fun t => wt t * (N0 t + N1 t) ^ 2) ≤ 1.04 * (Q (fun t => wt t * (N0 t + N1 t) ^ 2) + 600 * (Mw * τ ^ 2)) := by
    linarith [mul_le_mul_of_nonneg_right d1 n3]
  linear_combination h1 + mul_le_mul_of_nonneg_left k1 (add_nonneg η0 d0) + mul_le_mul_of_nonneg_left k2 (add_nonneg l0 d0)
    + mul_le_mul_of_nonneg_right hη (add_nonneg n2 (show 0 ≤ 6 * (Mw * MU ^ 2 * ap a (2 * G)) by positivity))
    + mul_le_mul_of_nonneg_right η1 (show 0 ≤ 6 * (Mw * MU ^ 2 * ap a (2 * G)) by positivity)
    + mul_le_mul_of_nonneg_right hl (add_nonneg n4 (show 0 ≤ 600 * (Mw * τ ^ 2) by positivity))

lemma PosLin.sum {α ι : Type} [TopologicalSpace α] {S : Set α} {I} (L : PosLin S I) (s : Finset ι) {f : ι → α → ℝ}
    (c : ∀ i, Continuous (f i)) : I (fun t => ∑ i ∈ s, f i t) = ∑ i ∈ s, I (f i) := by
  classical
  induction s using Finset.induction_on with
  --> ⊢ (I fun t => ∑ i ∈ ∅, f i t) = ∑ i ∈ ∅, I (f i)
  | empty => simpa using L.mul 0 0
  --> i : ι;  hi : i ∉ s;  ih : (I fun t => ∑ i ∈ s, f i t) = ∑ i ∈ s, I (f i)
  --> ⊢ (I fun t => ∑ i ∈ insert i s, f i t) = ∑ i ∈ insert i s, I (f i)
  | insert i s hi ih => simp only [sum_insert hi]; /-> ⊢ (I fun t => f i t + ∑ i ∈ s, f i t) = I (f i) + ∑ i ∈ s, I (f i) -/ rw [L.add, ih]

lemma PosLin.parseval {α ι : Type} [TopologicalSpace α] [DecidableEq ι] {S : Set α} {I} (L : PosLin S I) (s : Finset ι)
    {e : ι → α → ℝ} {nr : ι → ℝ} (ce : ∀ i, Continuous (e i))
    (orth : ∀ i ∈ s, ∀ j ∈ s, I (fun t => e i t * e j t) = if i = j then nr i else 0) (a b : ι → ℝ) :
    I (fun t => (∑ i ∈ s, a i * e i t) * ∑ i ∈ s, b i * e i t) = ∑ i ∈ s, a i * b i * nr i := by
  simp only [sum_mul_sum, show ∀ i j t, a i * e i t * (b j * e j t) = a i * b j * (e i t * e j t) by intros; /-> i✝ j✝ : ι;  t✝ : α  ⊢ a i✝ * e i✝ t✝ * (b j✝ * e j✝ t✝) = a i✝ * b j✝ * (e i✝ t✝ * e j✝ t✝) -/ ring]
  --> ⊢ (I fun t => ∑ x ∈ s, ∑ x_1 ∈ s, a x * b x_1 * (e x t * e x_1 t)) = ∑ i ∈ s, a i * b i * nr i
  rw [L.sum _ fun _ => by fun_prop]
  --> ⊢ (∑ i ∈ s, I fun t => ∑ x ∈ s, a i * b x * (e i t * e x t)) = ∑ i ∈ s, a i * b i * nr i
  refine sum_congr rfl fun i hi => ?_
  --> i : ι;  hi : i ∈ s  ⊢ (I fun t => ∑ x ∈ s, a i * b x * (e i t * e x t)) = a i * b i * nr i
  rw [L.sum _ fun _ => by fun_prop, sum_congr rfl fun j hj => by rw [L.mul, orth i hi j hj]]
  --> ⊢ (∑ j ∈ s, a i * b j * if i = j then nr i else 0) = a i * b i * nr i
  simp [hi]

/-- Dropping small terms of an orthogonal series changes the energy only to second order. -/
lemma PosLin.trunc {α ι : Type} [TopologicalSpace α] [DecidableEq ι] {S : Set α} {I} (L : PosLin S I) (s : Finset ι)
    (keep : ι → Prop) [DecidablePred keep] {e : ι → α → ℝ} {nr : ι → ℝ} (ce : ∀ i, Continuous (e i))
    (orth : ∀ i ∈ s, ∀ j ∈ s, I (fun t => e i t * e j t) = if i = j then nr i else 0) (u n : ι → ℝ)
    {V o : α → ℝ} (cV : Continuous V) (co : Continuous o) {ς l η l' η' δ B c : ℝ} (hς : |ς| = 1) (l0 : 0 ≤ l) (η0 : 0 ≤ η)
    (hl : 1.5 * l + 0.001 ≤ l') (hη : 2 * η + δ ≤ η') (η1 : η' ≤ 1) (hc : 6 * l + 0.004 ≤ c) (b : ∀ t ∈ S, |V t| ≤ B ∧ o t ^ 2 ≤ 1 / 4 ∧ o t ^ 2 ≤ δ * ((B ^ 2 + 1) / 1000)) :
    I (fun t => FF ς l η (o t) (∑ i ∈ s, u i * e i t) (-∑ i ∈ s, n i * e i t + V t * ∑ i ∈ s, u i * e i t)) ≤
    I (fun t => FF ς l' η' (o t) (∑ i ∈ s, (if keep i then u i else 0) * e i t)
      (-∑ i ∈ s, (if keep i then n i else 0) * e i t + V t * ∑ i ∈ s, (if keep i then u i else 0) * e i t))
    + c * ∑ i ∈ s, if keep i then 0 else (n i ^ 2 + (B ^ 2 + 500000) * u i ^ 2) * nr i := by
  obtain ⟨E, hE⟩ : ∃ E : (ι → ℝ) → α → ℝ, ∀ a t, ∑ i ∈ s, a i * e i t = E a t := ⟨_, fun _ _ => rfl⟩
  have cE : ∀ a, Continuous (E a) := fun a => Continuous.congr (by fun_prop) (hE a)
  have ip : ∀ a b, I (fun t => E a t * E b t) = ∑ i ∈ s, a i * b i * nr i := fun a b => by
    --> a b : ι → ℝ  ⊢ (I fun t => E a t * E b t) = ∑ i ∈ s, a i * b i * nr i
    simpa only [hE] using L.parseval s ce orth a b
  have sp : ∀ a t, E a t = E (fun i => if keep i then a i else 0) t + E (fun i => if keep i then 0 else a i) t := fun a t => by
    --> a : ι → ℝ;  t : α
    --> ⊢ E a t = E (fun i => if keep i then a i else 0) t + E (fun i => if keep i then 0 else a i) t
    simp only [← hE, ← sum_add_distrib]; /-> ⊢ ∑ i ∈ s, a i * e i t = ∑ x ∈ s, ((if keep x then a x else 0) * e x t + (if keep x then 0 else a x) * e x t) -/ exact sum_congr rfl fun i _ => by split_ifs <;> simp
  simp only [hE, sp u, sp n]
  have z1 := (ip (fun i => if keep i then u i else 0) fun i => if keep i then 0 else n i).trans (sum_eq_zero fun i _ => by split_ifs <;> simp)
  --> z1 : (I fun t => E (fun i => if keep i then u i else 0) t * E (fun i => if keep i then 0 else n i) t) = 0
  --> ⊢ (long)
  have z2 := (ip (fun i => if keep i then n i else 0) fun i => if keep i then 0 else u i).trans (sum_eq_zero fun i _ => by split_ifs <;> simp)
  --> z2 : (I fun t => E (fun i => if keep i then n i else 0) t * E (fun i => if keep i then 0 else u i) t) = 0
  --> ⊢ (long)
  have z3 : (∑ i ∈ s, if keep i then 0 else (n i ^ 2 + (B ^ 2 + 500000) * u i ^ 2) * nr i)
      = I (fun t => E (fun i => if keep i then 0 else n i) t ^ 2) + (B ^ 2 + 500000) * I fun t => E (fun i => if keep i then 0 else u i) t ^ 2 := by
    simp only [pow_two, ip, mul_sum, ← sum_add_distrib]; /-> ⊢ (∑ x ∈ s, if keep x then 0 else (n x * n x + (B * B + 500000) * (u x * u x)) * nr x) = ∑ x ∈ s, (((if keep x then 0 else n x) * if keep x then 0 else n x) * nr x + (B * B + 500000) * (((if keep x then 0 else u x) * if keep x then 0 else u x) * nr x)) -/ exact sum_congr rfl fun i _ => by split_ifs <;> ring
  rw [z3]
  generalize (fun i => if keep i then u i else 0) = U at z1; generalize (fun i => if keep i then n i else 0) = N at z2
  --> U : ι → ℝ;  z1 : (I fun t => E U t * E (fun i => if keep i then 0 else n i) t) = 0;  N : ι → ℝ
  --> z2 : (I fun t => E N t * E (fun i => if keep i then 0 else u i) t) = 0
  --> ⊢ (I fun t => FF ς l η (o t) (E U t + E (fun i => if keep i then 0 else u i) t) (-(E N t + E (fun i => if keep i then 0 else n i) t) + V t * (E U t + E (fun i => if keep i then 0 else u i) t))) ≤ (I fun t => FF ς l' η' (o t) (E U t) (-E N t + V t * E U t)) + c * ((I fun t => E (fun i => if keep i then 0 else n i) t ^ 2) + (B ^ 2 + 500000) * I fun t => E (fun i => if keep i then 0 else u i) t ^ 2)
  generalize (fun i => if keep i then 0 else u i) = u' at z2; generalize (fun i => if keep i then 0 else n i) = n' at z1
  --> u' : ι → ℝ;  z2 : (I fun t => E N t * E u' t) = 0;  n' : ι → ℝ;  z1 : (I fun t => E U t * E n' t) = 0
  --> ⊢ (I fun t => FF ς l η (o t) (E U t + E u' t) (-(E N t + E n' t) + V t * (E U t + E u' t))) ≤ … + c * ((I fun t => E n' t ^ 2) + (B ^ 2 + 500000) * I fun t => E u' t ^ 2)
  have key := L.le (f := fun t => FF ς l η (o t) (E U t + E u' t) (-(E N t + E n' t) + V t * (E U t + E u' t)))
    (g := fun t => FF ς l' η' (o t) (E U t) (-E N t + V t * E U t) + (-ς * (E U t * E n' t) + ς * (E N t * E u' t)
      + c * E n' t ^ 2 + c * (B ^ 2 + 500000) * E u' t ^ 2)) (fun t ht => by
      --> t : α;  ht : t ∈ S
      --> ⊢ … ≤ … + (-ς * (E U t * E n' t) + ς * (E N t * E u' t) + c * E n' t ^ 2 + c * (B ^ 2 + 500000) * E u' t ^ 2)
      obtain ⟨b1, b2, b3⟩ := b t ht
      --> b1 : |V t| ≤ B;  b2 : o t ^ 2 ≤ 1 / 4;  b3 : o t ^ 2 ≤ δ * ((B ^ 2 + 1) / 1000)
      replace b1 := sq_le_sq' (abs_le.1 b1).1 (abs_le.1 b1).2
      --> b1 : V t ^ 2 ≤ B ^ 2
      generalize V t = V at b1; generalize o t = o at b2 b3
      --> cV : Continuous V✝;  co : Continuous o✝
      --> b : ∀ t ∈ S, |V✝ t| ≤ B ∧ o✝ t ^ 2 ≤ 1 / 4 ∧ o✝ t ^ 2 ≤ δ * ((B ^ 2 + 1) / 1000);  V : ℝ
      --> b1 : V ^ 2 ≤ B ^ 2;  o : ℝ;  b2 : o ^ 2 ≤ 1 / 4;  b3 : o ^ 2 ≤ δ * ((B ^ 2 + 1) / 1000)
      --> ⊢ FF ς l η o (E U t + E u' t) (-(E N t + E n' t) + V * (E U t + E u' t)) ≤ FF ς l' η' o (E U t) (-E N t + V * E U t) + …
      generalize E U t = U; generalize E N t = N; generalize E u' t = u; generalize E n' t = n
      --> z3 : (∑ i ∈ s, if keep i then 0 else (n✝ i ^ 2 + (B ^ 2 + 500000) * u✝ i ^ 2) * nr i) = (I fun t => E (fun i => if keep i then 0 else n✝ i) t ^ 2) + (B ^ 2 + 500000) * I fun t => E (fun i => if keep i then 0 else u✝ i) t ^ 2
      --> z2 : (I fun t => E N✝ t * E u' t) = 0;  z1 : (I fun t => E U✝ t * E n' t) = 0;  U N u n : ℝ
      --> ⊢ FF ς l η o (U + u) (-(N + n) + V * (U + u)) ≤ FF ς l' η' o U (-N + V * U) + (-ς * (U * n) + ς * (N * u) + c * n ^ 2 + c * (B ^ 2 + 500000) * u ^ 2)
      have d0 : 0 ≤ δ := nonneg_of_mul_nonneg_left ((sq_nonneg o).trans b3) (by positivity)
      have c1 : 6 * l + 0.002 ≤ c := by linarith
      have c2 : 1500.251 + o ^ 2 + 2 * η ≤ 500000 * c := by linarith
      have k : ς * (2 * u * (-N + V * U) - u * n + V * u ^ 2 - 2 * o * U * u - o * u ^ 2) - (B ^ 2 + 1) / 1000 * u ^ 2
          ≤ ((-N + V * U) ^ 2 + n ^ 2 + (V * u) ^ 2) / 1000 + δ * U ^ 2 + (o * u) ^ 2 + 1500.25 * u ^ 2 := by
        have : ς ^ 2 = 1 := by rw [← sq_abs, hς, one_pow]
        have m : -2 * ς * o * U * u ≤ δ * U ^ 2 + (B ^ 2 + 1) / 1000 * u ^ 2 := le_of_mul_le_mul_left (by
          --> ⊢ (B ^ 2 + 1) / 1000 * (-2 * ς * o * U * u) ≤ (B ^ 2 + 1) / 1000 * (δ * U ^ 2 + (B ^ 2 + 1) / 1000 * u ^ 2)
          linear_combination sq_nonneg (o * U + ς * (B ^ 2 + 1) / 1000 * u) + U ^ 2 * b3 + ((B ^ 2 + 1) / 1000 * u) ^ 2 * this)
          (show 0 < (B ^ 2 + 1) / 1000 by positivity)
        linear_combination (sq_nonneg (-N + V * U - 1000 * ς * u) + sq_nonneg (n + 500 * ς * u) + sq_nonneg (V * u - 500 * ς * u)) / 1000
          + m + sq_nonneg (o * u + ς * u / 2) + 1500.25 * u ^ 2 * this
      unfold FF
      --> ⊢ ς * ((U + u) * (-(N + n) + V * (U + u) - o * (U + u))) + l * (-(N + n) + V * (U + u)) ^ 2 + η * (U + u) ^ 2 ≤ ς * (U * (-N + V * U - o * U)) + l' * (-N + V * U) ^ 2 + η' * U ^ 2 + …
      linear_combination k + l * (sq_nonneg (-N + V * U - 2 * (V * u - n)) / 2 + 3 * sq_nonneg (V * u + n)) + η * sq_nonneg (U - u)
        + (-N + V * U) ^ 2 * hl + U ^ 2 * hη + (n ^ 2 + (B * u) ^ 2) * c1 + sq_nonneg n / 1000
        + ((6 * l + 0.001) * u ^ 2) * b1 + u ^ 2 * c2) (by unfold FF; fun_prop) (by unfold FF; /-> ⊢ Continuous fun t => ς * (E U t * (-E N t + V t * E U t - o t * E U t)) + l' * (-E N t + V t * E U t) ^ 2 + η' * E U t ^ 2 + (-ς * (E U t * E n' t) + ς * (E N t * E u' t) + c * E n' t ^ 2 + c * (B ^ 2 + 500000) * E u' t ^ 2) -/ fun_prop)
  --> key : (I fun t => FF ς l η (o t) (E U t + E u' t) (-(E N t + E n' t) + V t * (E U t + E u' t))) ≤ I fun t => FF ς l' η' (o t) (E U t) (-E N t + V t * E U t) + (-ς * (E U t * E n' t) + ς * (E N t * E u' t) + c * E n' t ^ 2 + c * (B ^ 2 + 500000) * E u' t ^ 2)
  rw [L.add (by unfold FF; fun_prop), L.add, L.add, L.add, L.mul, L.mul, L.mul, L.mul, z1, z2] at key
  --> key : … ≤ (I fun t => …) + ((-ς * 0 + ς * 0 + c * I fun t => E n' t ^ 2) + c * (B ^ 2 + 500000) * I fun t => E u' t ^ 2)
  linarith

end He
end

/-! ## Orthogonal polynomials on the triangle, and bounds on ellipses -/
noncomputable section
namespace He
open MeasureTheory Real Finset

lemma LD_cont (n) : Continuous (LD n) :=
  continuous_iff_continuousAt.2 fun y => (LP_der n y).2.elim fun _ h => h.1.continuousAt

lemma LP_orth (n m : ℕ) : ∫ y in (-1)..1, LP n y * LP m y = if n = m then 2 / (2 * (n : ℝ) + 1) else 0 := by
  have z : ∀ n m : ℕ, n ≠ m → ∫ y in (-1)..1, LP n y * LP m y = 0 := by
    intro n m h
    --> h : n ≠ m
    have := intervalIntegral.integral_eq_sub_of_hasDerivAt (a := -1) (b := 1)
      (f := fun y => (1 - y ^ 2) * (LP n y * LD m y - LP m y * LD n y))
      (f' := fun y => ((n : ℝ) - m) * (n + m + 1) * (LP n y * LP m y)) (fun y _ => by
        --> y : ℝ;  x✝ : y ∈ Set.uIcc (-1) 1
        --> ⊢ HasDerivAt (fun y => (1 - y ^ 2) * (LP n y * LD m y - LP m y * LD n y)) ((↑n - ↑m) * (↑n + ↑m + 1) * (LP n y * LP m y)) y
        obtain ⟨a, D, b, c⟩ := LP_der n y; obtain ⟨a', D', b', c'⟩ := LP_der m y
        --> a : HasDerivAt (LP n) (LD n y) y;  D : ℝ;  b : HasDerivAt (LD n) D y
        --> c : (1 - y ^ 2) * D = 2 * y * LD n y - ↑n * (↑n + 1) * LP n y;  a' : HasDerivAt (LP m) (LD m y) y
        --> D' : ℝ;  b' : HasDerivAt (LD m) D' y;  c' : (1 - y ^ 2) * D' = 2 * y * LD m y - ↑m * (↑m + 1) * LP m y
        refine ((((hasDerivAt_id' y).fun_pow 2).const_sub 1).fun_mul ((a.fun_mul b').fun_sub (a'.fun_mul b))).congr_deriv ?_
        --> ⊢ -(↑2 * y ^ (2 - 1) * 1) * (LP n y * LD m y - LP m y * LD n y) + (1 - y ^ 2) * (LD n y * LD m y + LP n y * D' - (LD m y * LD n y + LP m y * D)) = (↑n - ↑m) * (↑n + ↑m + 1) * (LP n y * LP m y)
        norm_num; linear_combination LP n y * c' - LP m y * c) (Continuous.intervalIntegrable (by fun_prop) _ _)
    --> this : ∫ (y : ℝ) in -1..1, (↑n - ↑m) * (↑n + ↑m + 1) * (LP n y * LP m y) = (1 - 1 ^ 2) * (LP n 1 * LD m 1 - LP m 1 * LD n 1) - (1 - (-1) ^ 2) * (LP n (-1) * LD m (-1) - LP m (-1) * LD n (-1))
    rw [intervalIntegral.integral_const_mul] at this
    --> this : (↑n - ↑m) * (↑n + ↑m + 1) * ∫ (x : ℝ) in -1..1, LP n x * LP m x = …
    exact (mul_eq_zero.1 (this.trans (by norm_num))).resolve_left (mul_ne_zero (sub_ne_zero.2 (by simpa)) (by positivity))
  split_ifs with h
  swap; /-> h : ¬n = m  ⊢ ∫ (y : ℝ) in -1..1, LP n y * LP m y = 0 -/ exact z n m h
  --> h : n = m  ⊢ ∫ (y : ℝ) in -1..1, LP n y * LP m y = 2 / (2 * ↑n + 1)
  subst h
  --> ⊢ ∫ (y : ℝ) in -1..1, LP n y * LP n y = 2 / (2 * ↑n + 1)
  have up : ∀ n : ℕ, (2 * n + 1) * ∫ y in (-1)..1, y * LP n y * LP (n + 1) y = (n + 1) * ∫ y in (-1)..1, LP (n + 1) y * LP (n + 1) y := by
    rintro (_ | n)
    --> ⊢ (2 * ↑0 + 1) * ∫ (y : ℝ) in -1..1, y * LP 0 y * LP (0 + 1) y = (↑0 + 1) * ∫ (y : ℝ) in -1..1, LP (0 + 1) y * LP (0 + 1) y
    · simp [LP_succ]
    --> ⊢ (2 * ↑(n + 1) + 1) * ∫ (y : ℝ) in -1..1, y * LP (n + 1) y * LP (n + 1 + 1) y = (↑(n + 1) + 1) * ∫ (y : ℝ) in -1..1, LP (n + 1 + 1) y * LP (n + 1 + 1) y
    have e : ∀ y, (2 * (n + 1 : ℕ) + 1) * (y * LP (n + 1) y * LP (n + 2) y)
        = ((n + 1 : ℕ) + 1) * (LP (n + 2) y * LP (n + 2) y) + (n + 1) * (LP n y * LP (n + 2) y) := fun y => by
      --> y : ℝ
      --> ⊢ (2 * ↑(n + 1) + 1) * (y * LP (n + 1) y * LP (n + 2) y) = (↑(n + 1) + 1) * (LP (n + 2) y * LP (n + 2) y) + (↑n + 1) * (LP n y * LP (n + 2) y)
      rw [LP_rec]; push_cast; field_simp; /-> ⊢ (2 * (↑n + 1) + 1) * y * LP (n + 1) y * (y * LP (n + 1) y * (2 * ↑n + 3) - (↑n + 1) * LP n y) * (↑n + 2) = (y * LP (n + 1) y * (2 * ↑n + 3) - (↑n + 1) * LP n y) * ((y * LP (n + 1) y * (2 * ↑n + 3) - (↑n + 1) * LP n y) * (↑n + 1 + 1) + (↑n + 1) * LP n y * (↑n + 2)) -/ ring
    rw [← intervalIntegral.integral_const_mul, funext e, iadd]
    --> ⊢ (∫ (r : ℝ) in -1..1, (↑(n + 1) + 1) * (LP (n + 2) r * LP (n + 2) r)) + ∫ (r : ℝ) in -1..1, (↑n + 1) * (LP n r * LP (n + 2) r) = …
    simp [z n (n + 2) (by omega)]
  induction n with
  --> ⊢ ∫ (y : ℝ) in -1..1, LP 0 y * LP 0 y = 2 / (2 * ↑0 + 1)
  | zero => norm_num
  | succ n ih =>
    --> ih : ∫ (y : ℝ) in -1..1, LP n y * LP n y = 2 / (2 * ↑n + 1)
    --> ⊢ ∫ (y : ℝ) in -1..1, LP (n + 1) y * LP (n + 1) y = 2 / (2 * ↑(n + 1) + 1)
    have e : ∀ y, (2 * n + 3) * (y * LP n y * LP (n + 1) y) = (n + 1) * (LP n y * LP n y) + (n + 2) * (LP n y * LP (n + 2) y) := fun y => by
      --> y : ℝ
      --> ⊢ (2 * ↑n + 3) * (y * LP n y * LP (n + 1) y) = (↑n + 1) * (LP n y * LP n y) + (↑n + 2) * (LP n y * LP (n + 2) y)
      rw [LP_rec]; field_simp; /-> ⊢ (2 * ↑n + 3) * y * LP n y * LP (n + 1) y = LP n y * (LP n y * (↑n + 1) + ((2 * ↑n + 3) * y * LP (n + 1) y - LP n y * (↑n + 1))) -/ ring
    have k := congrArg (fun f => ∫ y in (-1 : ℝ)..1, f y) (funext e)
    --> k : ∫ (y : ℝ) in -1..1, (fun x => (2 * ↑n + 3) * (x * LP n x * LP (n + 1) x)) y = ∫ (y : ℝ) in -1..1, (fun x => (↑n + 1) * (LP n x * LP n x) + (↑n + 2) * (LP n x * LP (n + 2) x)) y
    beta_reduce at k
    --> k : ∫ (y : ℝ) in -1..1, (2 * ↑n + 3) * (y * LP n y * LP (n + 1) y) = ∫ (y : ℝ) in -1..1, (↑n + 1) * (LP n y * LP n y) + (↑n + 2) * (LP n y * LP (n + 2) y)
    rw [iadd] at k
    --> k : … = (∫ (r : ℝ) in -1..1, (↑n + 1) * (LP n r * LP n r)) + ∫ (r : ℝ) in -1..1, (↑n + 2) * (LP n r * LP (n + 2) r)
    simp only [intervalIntegral.integral_const_mul, ih, z n (n + 2) (by omega), mul_zero, add_zero] at k
    --> k : (2 * ↑n + 3) * ∫ (x : ℝ) in -1..1, x * LP n x * LP (n + 1) x = (↑n + 1) * (2 / (2 * ↑n + 1))
    have u := up n
    --> u : (2 * ↑n + 1) * ∫ (y : ℝ) in -1..1, y * LP n y * LP (n + 1) y = (↑n + 1) * ∫ (y : ℝ) in -1..1, LP (n + 1) y * LP (n + 1) y
    generalize ∫ y in (-1 : ℝ)..1, y * LP n y * LP (n + 1) y = A at k u
    --> A : ℝ;  k : (2 * ↑n + 3) * A = (↑n + 1) * (2 / (2 * ↑n + 1))
    --> u : (2 * ↑n + 1) * A = (↑n + 1) * ∫ (y : ℝ) in -1..1, LP (n + 1) y * LP (n + 1) y
    generalize ∫ y in (-1 : ℝ)..1, LP (n + 1) y * LP (n + 1) y = B at u
    --> B : ℝ;  u : (2 * ↑n + 1) * A = (↑n + 1) * B  ⊢ B = 2 / (2 * ↑(n + 1) + 1)
    rw [eq_div_iff (by positivity)]
    --> ⊢ B * (2 * ↑(n + 1) + 1) = 2
    apply mul_left_cancel₀ (show (n : ℝ) + 1 ≠ 0 by positivity)
    --> ⊢ (↑n + 1) * (B * (2 * ↑(n + 1) + 1)) = (↑n + 1) * 2
    field_simp at k; push_cast
    --> k : (2 * ↑n + 3) * A * (2 * ↑n + 1) = 2 * (↑n + 1)
    --> ⊢ (↑n + 1) * (B * (2 * (↑n + 1) + 1)) = (↑n + 1) * 2
    linear_combination k - (2 * n + 3) * u

lemma An.leg {a : ℝ} (ha : 0 < a) (n : ℕ) : An a (LP n) (exp a ^ n) := by
  suffices ∃ F G : ℂ → ℂ, Differentiable ℂ F ∧ Differentiable ℂ G ∧ (∀ t : ℝ, F t = LP n t) ∧ (∀ t : ℝ, G t = LD n t) ∧
      ∀ z : ℂ, |z.im| ≤ a → ∀ σ : ℝ, σ ∈ Set.Icc (0 : ℝ) 1 →
      ‖F z.cos + σ * Complex.I * z.sin * G z.cos / (n + 1)‖ ≤ exp a ^ n by
    --> this : ∃ F G, Differentiable ℂ F ∧ Differentiable ℂ G ∧ (∀ (t : ℝ), F ↑t = ↑(LP n t)) ∧ (∀ (t : ℝ), G ↑t = ↑(LD n t)) ∧ ∀ (z : ℂ), |z.im| ≤ a → ∀ σ ∈ Set.Icc 0 1, ‖F (Complex.cos z) + ↑σ * Complex.I * Complex.sin z * G (Complex.cos z) / (↑n + 1)‖ ≤ rexp a ^ n
    obtain ⟨F, G, d, -, e, -, b⟩ := this
    --> F G : ℂ → ℂ;  d : Differentiable ℂ F;  e : ∀ (t : ℝ), F ↑t = ↑(LP n t)
    --> b : ∀ (z : ℂ), |z.im| ≤ a → ∀ σ ∈ Set.Icc 0 1, ‖F (Complex.cos z) + ↑σ * Complex.I * Complex.sin z * G (Complex.cos z) / (↑n + 1)‖ ≤ rexp a ^ n
    exact ⟨F, d, e, fun θ => by simpa using b (θ + a * Complex.I) (by simp [abs_of_pos ha]) 0 (by simp)⟩
  induction n with
  --> ⊢ ∃ F G, Differentiable ℂ F ∧ Differentiable ℂ G ∧ (∀ (t : ℝ), F ↑t = ↑(LP 0 t)) ∧ (∀ (t : ℝ), G ↑t = ↑(LD 0 t)) ∧ ∀ (z : ℂ), |z.im| ≤ a → ∀ σ ∈ Set.Icc 0 1, ‖F (Complex.cos z) + … / (↑0 + 1)‖ ≤ rexp a ^ 0
  | zero => exact ⟨fun _ => 1, fun _ => 0, by fun_prop, by fun_prop, by simp⟩
  | succ n ih =>
    --> ih : ∃ F G, Differentiable ℂ F ∧ Differentiable ℂ G ∧ (∀ (t : ℝ), F ↑t = ↑(LP n t)) ∧ (∀ (t : ℝ), G ↑t = ↑(LD n t)) ∧ ∀ (z : ℂ), |z.im| ≤ a → ∀ σ ∈ Set.Icc 0 1, ‖F (Complex.cos z) + ↑σ * Complex.I * Complex.sin z * G (Complex.cos z) / (↑n + 1)‖ ≤ rexp a ^ n
    --> ⊢ ∃ F G, Differentiable ℂ F ∧ Differentiable ℂ G ∧ (∀ (t : ℝ), F ↑t = ↑(LP (n + 1) t)) ∧ (∀ (t : ℝ), G ↑t = ↑(LD (n + 1) t)) ∧ ∀ (z : ℂ), |z.im| ≤ a → ∀ σ ∈ Set.Icc 0 1, ‖F (Complex.cos z) + … / (↑(n + 1) + 1)‖ ≤ rexp a ^ (n + 1)
    obtain ⟨F, G, d, d', e, e', b⟩ := ih
    --> F G : ℂ → ℂ;  d : Differentiable ℂ F;  d' : Differentiable ℂ G;  e : ∀ (t : ℝ), F ↑t = ↑(LP n t)
    --> e' : ∀ (t : ℝ), G ↑t = ↑(LD n t)
    --> b : ∀ (z : ℂ), |z.im| ≤ a → ∀ σ ∈ Set.Icc 0 1, ‖F (Complex.cos z) + ↑σ * Complex.I * Complex.sin z * G (Complex.cos z) / (↑n + 1)‖ ≤ rexp a ^ n
    refine ⟨fun y => y * F y - (1 - y ^ 2) * G y / (n + 1), fun y => (n + 1) * F y + y * G y, by fun_prop, by fun_prop,
      by simp [LP_succ, e, e'], by simp [LD_succ, e, e'], fun z hz σ ⟨s0, s1⟩ => ?_⟩
    --> z : ℂ;  hz : |z.im| ≤ a;  σ : ℝ;  x✝ : σ ∈ Set.Icc 0 1;  s0 : 0 ≤ σ;  s1 : σ ≤ 1
    --> ⊢ ‖(fun y => y * F y - (1 - y ^ 2) * G y / (↑n + 1)) (Complex.cos z) + ↑σ * Complex.I * Complex.sin z * (fun y => (↑n + 1) * F y + y * G y) (Complex.cos z) / (↑(n + 1) + 1)‖ ≤ rexp a ^ (n + 1)
    have rot : ∀ z : ℂ, |z.im| ≤ a → ∀ c : ℝ, 0 ≤ c →
        ‖c * ((F z.cos + Complex.I * z.sin * G z.cos / (n + 1)) * (z.cos + z.sin * Complex.I))‖ ≤ c * (exp a ^ n * exp a) :=
      fun z hz c hc => norm_mul_le_of_le (by simp [abs_of_nonneg hc]) (norm_mul_le_of_le (by simpa using b z hz 1 (by simp))
        (by rw [← Complex.exp_mul_I, Complex.norm_exp]; /-> hz✝ : |z✝.im| ≤ a;  c : ℝ;  hc : 0 ≤ c  ⊢ rexp (z * Complex.I).re ≤ rexp a -/ simpa using (neg_le_abs _).trans hz))
    have t1 : σ * (n + 1) / (n + 1 + 1) ≤ 1 := (div_le_one (by positivity)).2 (by nlinarith [n.cast_nonneg (α := ℝ)])
    refine le_trans (le_of_eq (congrArg _ ?_)) ((norm_add_le_of_le (rot z hz ((1 + σ * (n + 1) / (n + 1 + 1)) / 2) (by positivity))
      (rot (-z) (by simpa) ((1 - σ * (n + 1) / (n + 1 + 1)) / 2) (by linarith))).trans_eq (by ring))
    --> ⊢ … = ↑((1 + σ * (↑n + 1) / (↑n + 1 + 1)) / 2) * ((F (Complex.cos z) + Complex.I * Complex.sin z * G (Complex.cos z) / (↑n + 1)) * (Complex.cos z + Complex.sin z * Complex.I)) + ↑((1 - σ * (↑n + 1) / (↑n + 1 + 1)) / 2) * ((F (Complex.cos (-z)) + Complex.I * Complex.sin (-z) * G (Complex.cos (-z)) / (↑n + 1)) * (Complex.cos (-z) + Complex.sin (-z) * Complex.I))
    have : (n : ℂ) + 1 ≠ 0 := by norm_cast
    have : (n : ℂ) + 1 + 1 ≠ 0 := by norm_cast
    simp only [Complex.cos_neg, Complex.sin_neg, ← Complex.sin_sq]; push_cast
    --> ⊢ Complex.cos z * F (Complex.cos z) - Complex.sin z ^ 2 * G (Complex.cos z) / (↑n + 1) + ↑σ * Complex.I * Complex.sin z * ((↑n + 1) * F (Complex.cos z) + Complex.cos z * G (Complex.cos z)) / (↑n + 1 + 1) = (1 + ↑σ * (↑n + 1) / (↑n + 1 + 1)) / 2 * … + (1 - ↑σ * (↑n + 1) / (↑n + 1 + 1)) / 2 * ((F (Complex.cos z) + Complex.I * -Complex.sin z * G (Complex.cos z) / (↑n + 1)) * (Complex.cos z + -Complex.sin z * Complex.I))
    field_simp; ring_nf; simp only [Complex.I_sq]; ring

lemma An.cheb {a : ℝ} (n : ℕ) : An a (fun t => (Polynomial.Chebyshev.T ℝ n).eval t) (ch (n * a)) :=
  ⟨fun z => (Polynomial.Chebyshev.T ℂ n).eval z, Polynomial.differentiable _, by simp, fun θ => by
    --> ⊢ ‖(fun z => Polynomial.eval z (Polynomial.Chebyshev.T ℂ ↑n)) (Complex.cos (↑θ + ↑a * Complex.I))‖ ≤ ch (↑n * a)
    simpa using norm_cos_le (n * (θ + a * Complex.I))⟩

def Vb (Z E s x τ w : ℝ) : ℝ := s * ((1 + τ * τ) * (w + E * s * x) + 4 * Z * x * (1 + τ) * w)

lemma An.vf {a Z μ k E Eb g Ms Mx Mτ Mw : ℝ} {s x τ : ℝ → ℝ} (hZ : 0 ≤ Z) (hg : |g| ≤ 1) (hE : |E| ≤ Eb) (hs : An a s Ms) (hx : An a x Mx)
    (hτ : An a τ Mτ) (w0 : An a (fun t => scr μ k (s t * x t)) Mw) (w1 : An a (fun t => scr μ k (s t * ((1 + τ t) / 2))) Mw)
    (w2 : An a (fun t => scr μ k (s t * ((1 + -τ t) / 2))) Mw) :
    An a (fun t => Vf Z μ k E (g * scr μ k (s t * x t)) (s t) (x t) (τ t)) (Vb Z Eb Ms Mx Mτ Mw) :=
  have o : An a _ _ := An.pos zero_le_one
  (hs.mul (((o.sub (hτ.mul hτ)).mul (((An.const hg).mul w0).sub (((An.const hE).mul hs).mul hx))).sub
    ((((An.pos zero_le_two).mul (An.pos hZ)).mul hx).mul (((o.sub hτ).mul w1).add ((o.add hτ).mul w2))))).mono
    (le_of_eq (by unfold Vb; /-> ⊢ Ms * ((1 + Mτ * Mτ) * (1 * Mw + Eb * Ms * Mx) + 2 * Z * Mx * ((1 + Mτ) * Mw + (1 + Mτ) * Mw)) = Ms * ((1 + Mτ * Mτ) * (Mw + Eb * Ms * Mx) + 4 * Z * Mx * (1 + Mτ) * Mw) -/ ring))

lemma scr_one {μ k r : ℝ} (hμ : 0 ≤ μ) (hr : 0 ≤ r) : |scr μ k r| ≤ 1 := by simpa using scr_abs (k := k) hμ hr

lemma Vf_abs {Z μ k E Eb g s x τ : ℝ} (hZ : 0 ≤ Z) (hμ : 0 ≤ μ) (hg : |g| ≤ 1) (hE : |E| ≤ Eb) (hs : 0 ≤ s) (x0 : 0 ≤ x) (x1 : |x| ≤ 1)
    (hτ : |τ| ≤ 1) : |Vf Z μ k E (g * scr μ k (s * x)) s x τ| ≤ Vb Z Eb s 1 1 1 := by
  obtain ⟨a, b⟩ := abs_le.1 hτ
  --> a : -1 ≤ τ;  b : τ ≤ 1
  obtain ⟨F, -, e, h⟩ := An.vf (a := 0) (k := k) hZ hg hE (.pos hs) (.const x1) (.const hτ) (.const (scr_one hμ (mul_nonneg hs x0)))
    (.const (scr_one hμ (mul_nonneg hs (by linarith)))) (.const (scr_one hμ (mul_nonneg hs (by linarith))))
  --> F : ℂ → ℂ;  e : ∀ (t : ℝ), F ↑t = ↑((fun t => Vf Z μ k E (g * scr μ k (s * x)) s x τ) t)
  --> h : ∀ (θ : ℝ), ‖F (Complex.cos (↑θ + ↑0 * Complex.I))‖ ≤ Vb Z Eb s 1 1 1
  have := e 1
  --> this : F ↑1 = ↑((fun t => Vf Z μ k E (g * scr μ k (s * x)) s x τ) 1)
  rw [Complex.ofReal_one] at this
  --> this : F 1 = ↑((fun t => Vf Z μ k E (g * scr μ k (s * x)) s x τ) 1)
  simpa [this] using h 0

/-- One quadrature step, for the local energy of this Hamiltonian. -/
lemma Rule.along {G x w δ} (R : Rule G x w δ) (m : ℕ) (hm : m + 4 ≤ G) {a ς l η l' η' Mw MU MK MV Z μ k E γ : ℝ} {wt U K0 K1 W s X τ : ℝ → ℝ}
    (ha : 0 < a) (hς : |ς| ≤ 1) (hl : 0 ≤ l ∧ 0 ≤ η ∧ 1.04 * (l + δ) ≤ l' ∧ 2 * (η + δ) ≤ η' ∧ η' ≤ 1) (hγ : |γ| ≤ 1)
    (pw : IsPol (2 * m + 5) wt) (aw : An a wt Mw)
    (bw : ∀ t ∈ Set.Icc (-1 : ℝ) 1, 0 ≤ wt t ∧ wt t ≤ Mw ∧ (γ * (s t * s t * X t * (1 - τ t * τ t))) ^ 2 ≤ 1 / 4)
    (p0 : IsPol (G - m - 4) K0) (p1 : IsPol (G - m - 4 + (G - m - 4)) fun t => U t * K0 t) (aU : An a U MU) (aK : An a K1 MK)
    (aV : ∀ E', |E'| ≤ |E| + 1 → An a (fun t => Vf Z μ k E' (W t) (s t) (X t) (τ t)) MV)
    (cs : Continuous s) (cX : Continuous X) (cτ : Continuous τ) :
    ∫ t in (-1)..1, wt t * FF ς l η (γ * (s t * s t * X t * (1 - τ t * τ t))) (U t) (K0 t + (-K1 t + Vf Z μ k E (W t) (s t) (X t) (τ t) * U t)) ≤
    ∑ j ∈ range G, w j * (wt (x j) * FF ς l' η' (γ * (s (x j) * s (x j) * X (x j) * (1 - τ (x j) * τ (x j)))) (U (x j))
      (K0 (x j) + (-K1 (x j) + Vf Z μ k E (W (x j)) (s (x j)) (X (x j)) (τ (x j)) * U (x j)))) + tail a G m l' Mw MU (MK + MV * MU) :=
  R.step m hm ha hς hl.1 hl.2.1 hl.2.2.1 hl.2.2.2.1 hl.2.2.2.2 pw aw bw p0 p1 aU (aK.neg.add ((aV E (by simp)).mul aU))
    ((aK.neg.add ((aV (E + γ) ((abs_add_le _ _).trans (by linarith))).mul aU)).congr fun t => by unfold Vf; ring) (by fun_prop)

def Qp (L : ℕ) (q : ℕ → ℝ) (x : ℝ) : ℝ := ∑ m ∈ range L, q m * x ^ m
@[fun_prop] lemma Qp_cont (L q) : Continuous (Qp L q) := by unfold Qp; fun_prop

/-- The coefficients of `x^c P_(d - c)^(0, 2c + 1) (2x - 1)`. -/
structure Jac (L c d : ℕ) (q : ℕ → ℝ) : Prop where
  top : d < L
  sup : ∀ m, q m ≠ 0 → c ≤ m ∧ m ≤ d
  one : ∑ m ∈ range L, q m = 1
  ode : ∀ m < L, ((m + 1) * (m + 2) - c * (c + 1) : ℝ) * q (m + 1) = (m * (m + 2) - d * (d + 2) : ℝ) * q m

lemma Jac.moment {L c d q} (J : Jac L c d q) {i : ℕ} (h : c ≤ i) (hd : i < d) : ∑ m ∈ range L, q m / (m + i + 2) = 0 := by
  have key : ∀ i : ℕ, (i * (i + 1) - c * (c + 1) : ℝ) * ∑ m ∈ range L, q m / (m + i + 1)
      = (i - d) * (i + d + 2) * ∑ m ∈ range L, q m / (m + i + 2) := fun i => by
    --> h : c ≤ i✝;  hd : i✝ < d
    --> ⊢ (↑i * (↑i + 1) - ↑c * (↑c + 1)) * ∑ m ∈ range L, q m / (↑m + ↑i + 1) = (↑i - ↑d) * (↑i + ↑d + 2) * ∑ m ∈ range L, q m / (↑m + ↑i + 2)
    have t := sum_range_sub' (fun m : ℕ => (m * (m + 1) - c * (c + 1) : ℝ) * q m / (m + i + 1)) L
    --> t : ∑ i_1 ∈ range L, ((↑i_1 * (↑i_1 + 1) - ↑c * (↑c + 1)) * q i_1 / (↑i_1 + ↑i + 1) - (↑(i_1 + 1) * (↑(i_1 + 1) + 1) - ↑c * (↑c + 1)) * q (i_1 + 1) / (↑(i_1 + 1) + ↑i + 1)) = (↑0 * (↑0 + 1) - ↑c * (↑c + 1)) * q 0 / (↑0 + ↑i + 1) - (↑L * (↑L + 1) - ↑c * (↑c + 1)) * q L / (↑L + ↑i + 1)
    have qL : q L = 0 := by_contra fun h => (J.sup L h).2.not_gt J.top
    rw [← sub_eq_zero, mul_sum, mul_sum, ← sum_sub_distrib]
    --> ⊢ ∑ x ∈ range L, ((↑i * (↑i + 1) - ↑c * (↑c + 1)) * (q x / (↑x + ↑i + 1)) - (↑i - ↑d) * (↑i + ↑d + 2) * (q x / (↑x + ↑i + 2))) = 0
    refine Eq.trans (sum_congr rfl fun m hm => ?_) (t.trans ?_)
    --> m : ℕ;  hm : m ∈ range L
    --> ⊢ (↑i * (↑i + 1) - ↑c * (↑c + 1)) * (q m / (↑m + ↑i + 1)) - (↑i - ↑d) * (↑i + ↑d + 2) * (q m / (↑m + ↑i + 2)) = (↑m * (↑m + 1) - ↑c * (↑c + 1)) * q m / (↑m + ↑i + 1) - (↑(m + 1) * (↑(m + 1) + 1) - ↑c * (↑c + 1)) * q (m + 1) / (↑(m + 1) + ↑i + 1)
    · push_cast
      --> ⊢ … = … - ((↑m + 1) * (↑m + 1 + 1) - ↑c * (↑c + 1)) * q (m + 1) / (↑m + 1 + ↑i + 1)
      rw [show (m : ℝ) + 1 + 1 = m + 2 by ring, J.ode m (mem_range.1 hm)]; field_simp; /-> ⊢ q m * ((↑i * (↑i + 1) - ↑c * (↑c + 1)) * (↑m + ↑i + 2) - (↑m + ↑i + 1) * (↑i - ↑d) * (↑i + ↑d + 2)) * (↑m + 1 + ↑i + 1) = q m * (↑m + ↑i + 2) * ((↑m * (↑m + 1) - ↑c * (↑c + 1)) * (↑m + 1 + ↑i + 1) - (↑m + ↑i + 1) * (↑m * (↑m + 2) - ↑d * (↑d + 2))) -/ ring
    --> ⊢ (↑0 * (↑0 + 1) - ↑c * (↑c + 1)) * q 0 / (↑0 + ↑i + 1) - (↑L * (↑L + 1) - ↑c * (↑c + 1)) * q L / (↑L + ↑i + 1) = 0
    · by_cases h : q 0 = 0
      --> h : q 0 = 0
      · simp [h, qL]
      --> h : ¬q 0 = 0
      · simp [qL, Nat.le_zero.1 (J.sup 0 h).1]
  have nz : ∀ i < d, ((i : ℝ) - d) * (i + d + 2) ≠ 0 := fun i h => mul_ne_zero (sub_ne_zero.2 (by simpa using h.ne)) (by positivity)
  induction i, h using Nat.le_induction with
  --> hd : c < d  ⊢ ∑ m ∈ range L, q m / (↑m + ↑c + 2) = 0
  | base => exact (mul_eq_zero.1 ((key c).symm.trans (by simp))).resolve_left (nz _ hd)
  | succ i h ih =>
    --> ih : i < d → ∑ m ∈ range L, q m / (↑m + ↑i + 2) = 0;  hd : i + 1 < d
    --> ⊢ ∑ m ∈ range L, q m / (↑m + ↑(i + 1) + 2) = 0
    refine (mul_eq_zero.1 ((key _).symm.trans (mul_eq_zero_of_right _ ?_))).resolve_left (nz _ hd)
    --> ⊢ ∑ m ∈ range L, q m / (↑m + ↑(i + 1) + 1) = 0
    exact Eq.trans (sum_congr rfl fun m _ => by push_cast; ring) (ih (by omega))

lemma Jac.orth {L c d d' q q'} (J : Jac L c d q) (J' : Jac L c d' q') (h : d = d' → q = q') :
    ∫ x in (-1)..1, (1 + x) / 2 * (Qp L q ((1 + x) / 2) * Qp L q' ((1 + x) / 2)) = if d = d' then 1 / ((d : ℝ) + 1) else 0 := by
  have pw : ∀ n : ℕ, ∫ x in (-1 : ℝ)..1, ((1 + x) / 2) ^ n = 2 / (n + 1) := fun n => by
    --> n : ℕ  ⊢ ∫ (x : ℝ) in -1..1, ((1 + x) / 2) ^ n = 2 / (↑n + 1)
    rw [intervalIntegral.integral_comp_add_left (fun x => (x / 2) ^ n), intervalIntegral.integral_comp_div (· ^ n) two_ne_zero]
    --> ⊢ 2 • ∫ (x : ℝ) in (1 + -1) / 2..(1 + 1) / 2, x ^ n = 2 / (↑n + 1)
    simp [div_eq_mul_inv]; /-> ⊢ ((1 + 1) * 2⁻¹) ^ (n + 1) * (↑n + 1)⁻¹ = (↑n + 1)⁻¹ -/ norm_num
  obtain ⟨S, hS⟩ : ∃ S : (ℕ → ℝ) → (ℕ → ℝ) → ℝ, ∀ q q', S q q' = ∑ i ∈ range L, q' i * ∑ m ∈ range L, q m / (m + i + 2) := ⟨_, fun _ _ => rfl⟩
  have sy : ∀ q q', S q q' = S q' q := fun q q' => by
    --> J : Jac L c d q✝;  J' : Jac L c d' q'✝;  h : d = d' → q✝ = q'✝  ⊢ S q q' = S q' q
    simp only [hS, mul_sum]; rw [sum_comm]; /-> ⊢ ∑ y ∈ range L, ∑ x ∈ range L, q' x * (q y / (↑y + ↑x + 2)) = ∑ x ∈ range L, ∑ i ∈ range L, q x * (q' i / (↑i + ↑x + 2)) -/ exact sum_congr rfl fun _ _ => sum_congr rfl fun _ _ => by ring
  have z : ∀ {d d' q q'}, Jac L c d q → Jac L c d' q' → d' < d → S q q' = 0 := fun J J' h => by
    --> J : Jac L c d✝ q✝;  J' : Jac L c d'✝ q'✝;  h : d'✝ < d✝  ⊢ S q✝ q'✝ = 0
    rw [hS]
    --> ⊢ ∑ i ∈ range L, q'✝ i * ∑ m ∈ range L, q✝ m / (↑m + ↑i + 2) = 0
    exact sum_eq_zero fun i _ => mul_eq_zero_of_ne_zero_imp_eq_zero fun n => J.moment (J'.sup i n).1 ((J'.sup i n).2.trans_lt h)
  trans 2 * S q q'
  --> ⊢ ∫ (x : ℝ) in -1..1, (1 + x) / 2 * (Qp L q ((1 + x) / 2) * Qp L q' ((1 + x) / 2)) = 2 * S q q'
  · have e : ∀ x, x * (Qp L q x * Qp L q' x) = ∑ i ∈ range L, ∑ m ∈ range L, q' i * q m * x ^ (m + i + 1) := fun x => by
      --> x : ℝ  ⊢ x * (Qp L q x * Qp L q' x) = ∑ i ∈ range L, ∑ m ∈ range L, q' i * q m * x ^ (m + i + 1)
      rw [mul_comm (Qp _ _ _), Qp, Qp, sum_mul_sum]; simp only [mul_sum]
      --> ⊢ ∑ x_1 ∈ range L, ∑ i ∈ range L, x * (q' x_1 * x ^ x_1 * (q i * x ^ i)) = …
      exact sum_congr rfl fun _ _ => sum_congr rfl fun _ _ => by ring
    simp only [e, hS, mul_sum]
    --> ⊢ ∫ (x : ℝ) in -1..1, ∑ i ∈ range L, ∑ m ∈ range L, q' i * q m * ((1 + x) / 2) ^ (m + i + 1) = ∑ x ∈ range L, ∑ i ∈ range L, 2 * (q' x * (q i / (↑i + ↑x + 2)))
    rw [posLin_int.sum _ fun _ => by fun_prop]
    --> ⊢ ∑ i ∈ range L, ∫ (t : ℝ) in -1..1, ∑ m ∈ range L, q' i * q m * ((1 + t) / 2) ^ (m + i + 1) = …
    refine sum_congr rfl fun i _ => ?_
    --> i : ℕ;  x✝ : i ∈ range L  ⊢ … = ∑ i_1 ∈ range L, 2 * (q' i * (q i_1 / (↑i_1 + ↑i + 2)))
    rw [posLin_int.sum _ fun _ => by fun_prop]
    --> ⊢ ∑ i_1 ∈ range L, ∫ (t : ℝ) in -1..1, q' i * q i_1 * ((1 + t) / 2) ^ (i_1 + i + 1) = …
    exact sum_congr rfl fun m _ => by rw [intervalIntegral.integral_const_mul, pw]; push_cast; /-> m : ℕ;  x✝ : m ∈ range L  ⊢ q' i * q m * (2 / (↑m + ↑i + 1 + 1)) = 2 * (q' i * (q m / (↑m + ↑i + 2))) -/ ring
  --> ⊢ 2 * S q q' = if d = d' then 1 / (↑d + 1) else 0
  rcases lt_trichotomy d d' with l | e | l
  --> l : d < d'
  · rw [sy, z J' J l, if_neg l.ne, mul_zero]
  --> e : d = d'
  · rw [← h e, if_pos e, eq_div_iff (by positivity)]
    --> ⊢ 2 * S q q * (↑d + 1) = 1
    have a : S q (fun i => (i + 1) * q i) = (d + 1) * S q q := by
      rw [hS, hS, mul_sum]
      --> ⊢ ∑ i ∈ range L, (↑i + 1) * q i * ∑ m ∈ range L, q m / (↑m + ↑i + 2) = ∑ i ∈ range L, (↑d + 1) * (q i * ∑ m ∈ range L, q m / (↑m + ↑i + 2))
      refine sum_congr rfl fun i _ => ?_
      --> i : ℕ;  x✝ : i ∈ range L
      --> ⊢ (↑i + 1) * q i * ∑ m ∈ range L, q m / (↑m + ↑i + 2) = (↑d + 1) * (q i * ∑ m ∈ range L, q m / (↑m + ↑i + 2))
      by_cases n : q i = 0
      --> n : q i = 0
      · simp [n]
      --> n : ¬q i = 0
      rcases (J.sup i n).2.eq_or_lt with e | l
      --> e : i = d
      · rw [e]; /-> ⊢ (↑d + 1) * q d * ∑ m ∈ range L, q m / (↑m + ↑d + 2) = (↑d + 1) * (q d * ∑ m ∈ range L, q m / (↑m + ↑d + 2)) -/ ring
      --> l : i < d
      · simp [J.moment (J.sup i n).1 l]
    have b : S q (fun i => (i + 1) * q i) + S (fun i => (i + 1) * q i) q = (∑ m ∈ range L, q m) * ∑ m ∈ range L, q m := by
      rw [sum_mul_sum]; simp only [hS, mul_sum, ← sum_add_distrib]
      --> ⊢ ∑ x ∈ range L, ∑ x_1 ∈ range L, ((↑x + 1) * q x * (q x_1 / (↑x_1 + ↑x + 2)) + q x * ((↑x_1 + 1) * q x_1 / (↑x_1 + ↑x + 2))) = ∑ i ∈ range L, ∑ j ∈ range L, q i * q j
      exact sum_congr rfl fun _ _ => sum_congr rfl fun _ _ => by field_simp; /-> x✝² : x✝³ ∈ range L;  x✝ : x✝¹ ∈ range L  ⊢ q x✝³ * q x✝¹ * (↑x✝³ + 1 + (↑x✝¹ + 1)) = q x✝³ * q x✝¹ * (↑x✝¹ + ↑x✝³ + 2) -/ ring
    rw [sy _ q, a, J.one] at b; /-> b : (↑d + 1) * S q q + (↑d + 1) * S q q = 1 * 1 -/ linarith
  --> l : d' < d
  · rw [z J J' l, if_neg l.ne', mul_zero]

lemma Qp_rec {L : ℕ} {q0 q1 q2 : ℕ → ℝ} {A B C D : ℝ} (hA : 0 < A) (z : q1 (L - 1) = 0)
    (h : ∀ m < L, A * q2 m = (if m = 0 then 0 else B * q1 (m - 1)) - C * q1 m - D * q0 m) (x : ℝ) :
    ((B * x - C) * Qp L q1 x - D * Qp L q0 x) / A = Qp L q2 x := by
  have e : B * x * Qp L q1 x = Qp L (fun m => if m = 0 then 0 else B * q1 (m - 1)) x := by
    rcases L with _ | L
    --> z : q1 (0 - 1) = 0
    --> h : ∀ m < 0, A * q2 m = (if m = 0 then 0 else B * q1 (m - 1)) - C * q1 m - D * q0 m
    --> ⊢ B * x * Qp 0 q1 x = Qp 0 (fun m => if m = 0 then 0 else B * q1 (m - 1)) x
    · simp [Qp]
    --> z : q1 (L + 1 - 1) = 0
    --> h : ∀ m < L + 1, A * q2 m = (if m = 0 then 0 else B * q1 (m - 1)) - C * q1 m - D * q0 m
    --> ⊢ B * x * Qp (L + 1) q1 x = Qp (L + 1) (fun m => if m = 0 then 0 else B * q1 (m - 1)) x
    rw [Qp, Qp, sum_range_succ, sum_range_succ']
    --> ⊢ B * x * (∑ x_1 ∈ range L, q1 x_1 * x ^ x_1 + q1 L * x ^ L) = ∑ k ∈ range L, (if k + 1 = 0 then 0 else B * q1 (k + 1 - 1)) * x ^ (k + 1) + (if 0 = 0 then 0 else B * q1 (0 - 1)) * x ^ 0
    simp [show q1 L = 0 from z, mul_sum]; /-> ⊢ ∑ i ∈ range L, B * x * (q1 i * x ^ i) = ∑ x_1 ∈ range L, B * q1 x_1 * x ^ (x_1 + 1) -/ exact sum_congr rfl fun _ _ => by ring
  rw [div_eq_iff hA.ne', sub_mul, e]
  --> ⊢ Qp L (fun m => if m = 0 then 0 else B * q1 (m - 1)) x - C * Qp L q1 x - D * Qp L q0 x = Qp L q2 x * A
  simp only [Qp, mul_sum, sum_mul, ← sum_sub_distrib]
  --> ⊢ ∑ x_1 ∈ range L, ((if x_1 = 0 then 0 else B * q1 (x_1 - 1)) * x ^ x_1 - C * (q1 x_1 * x ^ x_1) - D * (q0 x_1 * x ^ x_1)) = ∑ i ∈ range L, q2 i * x ^ i * A
  exact sum_congr rfl fun m hm => by linear_combination -x ^ m * h m (mem_range.1 hm)

lemma shift_sum (U W a b : ℕ) (f : ℕ → ℕ → ℝ) :
    ∑ i ∈ range U, (if a ≤ i + b ∧ i + b - a < W then f i (i + b - a) else 0)
      = ∑ j ∈ range W, if b ≤ j + a ∧ j + a - b < U then f (j + a - b) j else 0 := by
  rw [← sum_filter, ← sum_filter]
  --> ⊢ ∑ a_1 ∈ range U with a ≤ a_1 + b ∧ a_1 + b - a < W, f a_1 (a_1 + b - a) = ∑ a_1 ∈ range W with b ≤ a_1 + a ∧ a_1 + a - b < U, f (a_1 + a - b) a_1
  refine sum_nbij' (· + b - a) (· + a - b) ?_ ?_ ?_ ?_ ?_ <;> simp only [mem_filter, mem_range] <;> intro i h <;> try omega
  --> i : ℕ;  h : i < U ∧ a ≤ i + b ∧ i + b - a < W  ⊢ f i (i + b - a) = f (i + b - a + a - b) (i + b - a)
  congr 1; /-> ⊢ i = i + b - a + a - b -/ omega

/-- The kinetic operator on the coefficients of the orthogonal polynomials. -/
lemma stencil_band {q : ℕ → ℕ → ℕ → ℝ} {X : ℕ → ℕ → ℕ → ℝ} {U : ℕ → ℕ} {κ : ℕ → ℕ → ℕ → ℕ → ℝ} {k m W : ℕ}
    (h : ∀ i < 3, ∀ j < (if i ≤ k + 1 then U (k + 1 - i) else 0), ∀ e < 3,
      ∑ n ∈ range 3, (if 2 * n ≤ m + 1 then co i n e (2 * (k + 1 - i : ℕ)) (m + 1 - 2 * n : ℕ) * q (k + 1 - i) j (m + 1 - 2 * n) else 0)
      = ∑ b ∈ range 7, if 2 * i + 1 ≤ j + b ∧ j + b - (2 * i + 1) < W then κ i j b e * q k (j + b - (2 * i + 1)) m else 0) :
    stencil (fun e k m => ∑ j ∈ range (U k), X e k j * q k j m) k m = ∑ j ∈ range W, (∑ i ∈ range 3, ∑ b ∈ range 7,
      if b ≤ j + (2 * i + 1) ∧ j + (2 * i + 1) - b < (if i ≤ k + 1 then U (k + 1 - i) else 0) then
        ∑ e ∈ range 3, κ i (j + (2 * i + 1) - b) b e * X e (k + 1 - i) (j + (2 * i + 1) - b) else 0) * q k j m := by
  simp only [sum_mul, ite_mul, zero_mul]
  --> ⊢ … = ∑ x ∈ range W, ∑ x_1 ∈ range 3, ∑ x_2 ∈ range 7, if x_2 ≤ x + (2 * x_1 + 1) ∧ x + (2 * x_1 + 1) - x_2 < if x_1 ≤ k + 1 then U (k + 1 - x_1) else 0 then ∑ i ∈ range 3, κ x_1 (x + (2 * x_1 + 1) - x_2) x_2 i * X i (k + 1 - x_1) (x + (2 * x_1 + 1) - x_2) * q k x m else 0
  rw [sum_comm]
  --> ⊢ … = ∑ y ∈ range 3, ∑ x ∈ range W, ∑ x_1 ∈ range 7, if x_1 ≤ x + (2 * y + 1) ∧ x + (2 * y + 1) - x_1 < if y ≤ k + 1 then U (k + 1 - y) else 0 then ∑ i ∈ range 3, κ y (x + (2 * y + 1) - x_1) x_1 i * X i (k + 1 - y) (x + (2 * y + 1) - x_1) * q k x m else 0
  refine sum_congr rfl fun i hi => ?_
  --> i : ℕ;  hi : i ∈ range 3
  --> ⊢ (∑ j ∈ range 3, if i ≤ k + 1 ∧ 2 * j ≤ m + 1 then ∑ e ∈ range 3, co i j e (2 * ↑(k + 1 - i)) ↑(m + 1 - 2 * j) * … e (k + 1 - i) (m + 1 - 2 * j) else 0) = ∑ x ∈ range W, ∑ x_1 ∈ range 7, if x_1 ≤ x + (2 * i + 1) ∧ x + (2 * i + 1) - x_1 < if i ≤ k + 1 then U (k + 1 - i) else 0 then ∑ i_1 ∈ range 3, κ i (x + (2 * i + 1) - x_1) x_1 i_1 * X i_1 (k + 1 - i) (x + (2 * i + 1) - x_1) * q k x m else 0
  replace h := h i (mem_range.1 hi)
  --> h : ∀ j < if i ≤ k + 1 then U (k + 1 - i) else 0, ∀ e < 3, (∑ n ∈ range 3, if 2 * n ≤ m + 1 then co i n e (2 * ↑(k + 1 - i)) ↑(m + 1 - 2 * n) * q (k + 1 - i) j (m + 1 - 2 * n) else 0) = ∑ b ∈ range 7, if 2 * i + 1 ≤ j + b ∧ j + b - (2 * i + 1) < W then κ i j b e * q k (j + b - (2 * i + 1)) m else 0
  rw [sum_comm]
  --> ⊢ … = ∑ y ∈ range 7, ∑ x ∈ range W, if y ≤ x + (2 * i + 1) ∧ x + (2 * i + 1) - y < … then ∑ i_1 ∈ range 3, κ i (x + (2 * i + 1) - y) y i_1 * X i_1 (k + 1 - i) (x + (2 * i + 1) - y) * q k x m else 0
  simp only [fun U b => (shift_sum U W (2 * i + 1) b fun u j => ∑ e ∈ range 3, κ i u b e * X e (k + 1 - i) u * q k j m).symm]
  by_cases c : i ≤ k + 1
  swap; /-> c : ¬i ≤ k + 1  ⊢ (long) -/ simp [c]
  --> c : i ≤ k + 1  ⊢ (long)
  simp only [c, if_true, true_and] at h ⊢
  --> h : ∀ j < U (k + 1 - i), …
  --> ⊢ (∑ x ∈ range 3, if 2 * x ≤ m + 1 then ∑ x_1 ∈ range 3, co i x x_1 (2 * ↑(k + 1 - i)) ↑(m + 1 - 2 * x) * ∑ j ∈ range (U (k + 1 - i)), X x_1 (k + 1 - i) j * q (k + 1 - i) j (m + 1 - 2 * x) else 0) = ∑ x ∈ range 7, ∑ x_1 ∈ range (U (k + 1 - i)), if 2 * i + 1 ≤ x_1 + x ∧ x_1 + x - (2 * i + 1) < W then ∑ e ∈ range 3, κ i x_1 x e * X e (k + 1 - i) x_1 * q k (x_1 + x - (2 * i + 1)) m else 0
  have := sum_congr (rfl : range (U (k + 1 - i)) = _) fun j hj => sum_congr (rfl : range 3 = _) fun e he =>
    congrArg (X e (k + 1 - i) j * ·) (h j (mem_range.1 hj) e (mem_range.1 he))
  --> this : (∑ j ∈ range (U (k + 1 - i)), ∑ e ∈ range 3, X e (k + 1 - i) j * ∑ n ∈ range 3, if 2 * n ≤ m + 1 then co i n e (2 * ↑(k + 1 - i)) ↑(m + 1 - 2 * n) * q (k + 1 - i) j (m + 1 - 2 * n) else 0) = ∑ j ∈ range (U (k + 1 - i)), ∑ e ∈ range 3, X e (k + 1 - i) j * ∑ b ∈ range 7, if 2 * i + 1 ≤ j + b ∧ j + b - (2 * i + 1) < W then κ i j b e * q k (j + b - (2 * i + 1)) m else 0
  simp only [mul_sum] at this ⊢
  --> this : (∑ x ∈ range (U (k + 1 - i)), ∑ x_1 ∈ range 3, ∑ i_1 ∈ range 3, X x_1 (k + 1 - i) x * if 2 * i_1 ≤ m + 1 then co i i_1 x_1 (2 * ↑(k + 1 - i)) ↑(m + 1 - 2 * i_1) * q (k + 1 - i) x (m + 1 - 2 * i_1) else 0) = ∑ x ∈ range (U (k + 1 - i)), ∑ x_1 ∈ range 3, ∑ i_1 ∈ range 7, X x_1 (k + 1 - i) x * if 2 * i + 1 ≤ x + i_1 ∧ x + i_1 - (2 * i + 1) < W then κ i x i_1 x_1 * q k (x + i_1 - (2 * i + 1)) m else 0
  --> ⊢ (∑ x ∈ range 3, if 2 * x ≤ m + 1 then ∑ x_1 ∈ range 3, ∑ i_1 ∈ range (U (k + 1 - i)), … * (X x_1 (k + 1 - i) i_1 * q (k + 1 - i) i_1 (m + 1 - 2 * x)) else 0) = …
  refine Eq.trans ?_ (this.trans ?_)
  --> ⊢ … = ∑ x ∈ range (U (k + 1 - i)), ∑ x_1 ∈ range 3, ∑ i_1 ∈ range 3, X x_1 (k + 1 - i) x * if 2 * i_1 ≤ m + 1 then co i i_1 x_1 (2 * ↑(k + 1 - i)) ↑(m + 1 - 2 * i_1) * q (k + 1 - i) x (m + 1 - 2 * i_1) else 0
  · symm
    --> ⊢ (∑ x ∈ range (U (k + 1 - i)), …) = ∑ x ∈ range 3, if 2 * x ≤ m + 1 then ∑ x_1 ∈ range 3, ∑ i_1 ∈ range (U (k + 1 - i)), co i x x_1 (2 * ↑(k + 1 - i)) ↑(m + 1 - 2 * x) * (X x_1 (k + 1 - i) i_1 * q (k + 1 - i) i_1 (m + 1 - 2 * x)) else 0
    rw [sum_congr rfl fun _ _ => sum_comm, sum_comm]
    --> ⊢ (∑ y ∈ range 3, ∑ x ∈ range (U (k + 1 - i)), ∑ x_1 ∈ range 3, X x_1 (k + 1 - i) x * if 2 * y ≤ m + 1 then co i y x_1 (2 * ↑(k + 1 - i)) ↑(m + 1 - 2 * y) * q (k + 1 - i) x (m + 1 - 2 * y) else 0) = …
    refine sum_congr rfl fun n _ => ?_
    --> n : ℕ;  x✝ : n ∈ range 3
    --> ⊢ (∑ x ∈ range (U (k + 1 - i)), ∑ x_1 ∈ range 3, X x_1 (k + 1 - i) x * if 2 * n ≤ m + 1 then co i n x_1 (2 * ↑(k + 1 - i)) ↑(m + 1 - 2 * n) * q (k + 1 - i) x (m + 1 - 2 * n) else 0) = if 2 * n ≤ m + 1 then ∑ x ∈ range 3, ∑ i_1 ∈ range (U (k + 1 - i)), co i n x (2 * ↑(k + 1 - i)) ↑(m + 1 - 2 * n) * (X x (k + 1 - i) i_1 * q (k + 1 - i) i_1 (m + 1 - 2 * n)) else 0
    split_ifs
    --> h✝ : 2 * n ≤ m + 1
    --> ⊢ ∑ x ∈ range (U (k + 1 - i)), ∑ x_1 ∈ range 3, X x_1 (k + 1 - i) x * (… * q (k + 1 - i) x (m + 1 - 2 * n)) = …
    · rw [sum_comm]; /-> ⊢ ∑ y ∈ range 3, ∑ x ∈ range (U (k + 1 - i)), X y (k + 1 - i) x * (co i n y (2 * ↑(k + 1 - i)) ↑(m + 1 - 2 * n) * q (k + 1 - i) x (m + 1 - 2 * n)) = … -/ exact sum_congr rfl fun _ _ => sum_congr rfl fun _ _ => by ring
    --> h✝ : ¬2 * n ≤ m + 1  ⊢ ∑ x ∈ range (U (k + 1 - i)), ∑ x_1 ∈ range 3, X x_1 (k + 1 - i) x * 0 = 0
    · simp
  --> ⊢ (∑ x ∈ range (U (k + 1 - i)), ∑ x_1 ∈ range 3, ∑ i_1 ∈ range 7, X x_1 (k + 1 - i) x * if 2 * i + 1 ≤ x + i_1 ∧ x + i_1 - (2 * i + 1) < W then κ i x i_1 x_1 * q k (x + i_1 - (2 * i + 1)) m else 0) = …
  · rw [sum_congr rfl fun _ _ => sum_comm, sum_comm]
    --> ⊢ (∑ y ∈ range 7, ∑ x ∈ range (U (k + 1 - i)), ∑ x_1 ∈ range 3, X x_1 (k + 1 - i) x * if 2 * i + 1 ≤ x + y ∧ x + y - (2 * i + 1) < W then κ i x y x_1 * q k (x + y - (2 * i + 1)) m else 0) = …
    refine sum_congr rfl fun n _ => sum_congr rfl fun j _ => ?_
    --> n : ℕ;  x✝¹ : n ∈ range 7;  j : ℕ;  x✝ : j ∈ range (U (k + 1 - i))
    --> ⊢ (∑ x ∈ range 3, X x (k + 1 - i) j * if 2 * i + 1 ≤ j + n ∧ j + n - (2 * i + 1) < W then κ i j n x * q k (j + n - (2 * i + 1)) m else 0) = if 2 * i + 1 ≤ j + n ∧ j + n - (2 * i + 1) < W then ∑ e ∈ range 3, κ i j n e * X e (k + 1 - i) j * q k (j + n - (2 * i + 1)) m else 0
    split_ifs
    --> h✝ : 2 * i + 1 ≤ j + n ∧ j + n - (2 * i + 1) < W
    --> ⊢ ∑ x ∈ range 3, X x (k + 1 - i) j * (κ i j n x * q k (j + n - (2 * i + 1)) m) = …
    · exact sum_congr rfl fun _ _ => by ring
    --> h✝ : ¬(2 * i + 1 ≤ j + n ∧ j + n - (2 * i + 1) < W)  ⊢ ∑ x ∈ range 3, X x (k + 1 - i) j * 0 = 0
    · simp

def I2 (f : ℝ × ℝ → ℝ) : ℝ := ∫ y in (-1)..1, ∫ x in (-1)..1, (1 + x) / 2 * f ((1 + x) / 2, y)

lemma inner_cont {f : ℝ × ℝ → ℝ} (c : Continuous f) : Continuous fun y => ∫ x in (-1)..1, (1 + x) / 2 * f ((1 + x) / 2, y) := by
  fun_prop

lemma half_mem {x : ℝ} (h : x ∈ Set.Icc (-1 : ℝ) 1) : (1 + x) / 2 ∈ Set.Icc (0 : ℝ) 1 := ⟨by linarith [h.1], by linarith [h.2]⟩

lemma posLin_I2 : PosLin (Set.Icc (0 : ℝ) 1 ×ˢ Set.Icc (-1 : ℝ) 1) I2 := by
  refine ⟨fun f g a b => ?_, fun c f => by simp only [I2, mul_left_comm _ c, intervalIntegral.integral_const_mul],
    fun f h => posLin_int.pos _ fun y hy => posLin_int.pos _ fun x hx => mul_nonneg (half_mem hx).1 (h _ ⟨half_mem hx, hy⟩)⟩
  --> f g : ℝ × ℝ → ℝ;  a : Continuous f;  b : Continuous g  ⊢ (I2 fun t => f t + g t) = I2 f + I2 g
  rw [I2, I2, I2, ← iadd (inner_cont a) (inner_cont b)]
  --> ⊢ ∫ (y : ℝ) (x : ℝ) in -1..1, (1 + x) / 2 * (f ((1 + x) / 2, y) + g ((1 + x) / 2, y)) = ∫ (r : ℝ) in -1..1, (∫ (x : ℝ) in -1..1, (1 + x) / 2 * f ((1 + x) / 2, r)) + ∫ (x : ℝ) in -1..1, (1 + x) / 2 * g ((1 + x) / 2, r)
  congr 1; ext y
  --> y : ℝ
  --> ⊢ ∫ (x : ℝ) in -1..1, … = (∫ (x : ℝ) in -1..1, (1 + x) / 2 * f ((1 + x) / 2, y)) + ∫ (x : ℝ) in -1..1, (1 + x) / 2 * g ((1 + x) / 2, y)
  rw [← iadd]; /-> ⊢ … = ∫ (r : ℝ) in -1..1, (1 + r) / 2 * f ((1 + r) / 2, y) + (1 + r) / 2 * g ((1 + r) / 2, y) -/ simp only [mul_add]

lemma sum_cut {n W : ℕ} (h : n ≤ W) (u e : ℕ → ℝ) : ∑ j ∈ range W, (if j < n then u j else 0) * e j = ∑ j ∈ range n, u j * e j := by
  simp only [ite_mul, zero_mul, ← sum_filter]
  congr 1; ext; simp; omega

lemma sum_pairs (H : ℕ) (f : ℕ → ℝ) : ∑ j ∈ range (2 * H), f j = ∑ l ∈ range H, (f (2 * l) + f (2 * l + 1)) := by
  induction H with
  | zero => simp
  | succ H ih => simp only [Nat.mul_succ, sum_range_succ, ih, add_assoc]

/-- The size of `s` and of the screening factor on an ellipse in `t`, from their values on a fine grid. -/
lemma RMap.ellipse (M : RMap) {a μ k Ms B : ℝ} {n : ℕ} (hn : 0 < n) (hB : 0 ≤ B) (h : ∀ j < n, ∃ w : ℂ,
    w = ((Complex.cos ((2 * π * j / n : ℝ) + a * Complex.I) - M.t0) ^ 3 + (1 + M.t0) ^ 3) / 3
      + M.g * (1 + Complex.cos ((2 * π * j / n : ℝ) + a * Complex.I)) ∧
    M.S * (‖w‖ + 4 * π * ch a / n * ((ch a + |M.t0|) ^ 2 + M.g)) ^ M.p ≤ Ms ∧ ∀ κ, κ = k ∨ κ = -k →
    M.S * ((⟨-μ, κ⟩ * w ^ M.p).re + √(μ * μ + k * k) * ((‖w‖ + 4 * π * ch a / n * ((ch a + |M.t0|) ^ 2 + M.g)) ^ M.p - ‖w‖ ^ M.p)) ≤ B) :
    An a M.s Ms ∧ ∀ ξ ∈ Set.Icc (0 : ℝ) 1, An a (fun t => scr μ k (M.s t * ξ)) (exp B) := by
  obtain ⟨ρ, hρ⟩ : ∃ ρ : ℂ → ℂ, ρ = fun z : ℂ => ((z - M.t0) ^ 3 + (1 + M.t0) ^ 3) / 3 + M.g * (1 + z) := ⟨_, rfl⟩
  have d : Differentiable ℂ ρ := by rw [hρ]; /-> ⊢ Differentiable ℂ fun z => ((z - ↑M.t0) ^ 3 + (1 + ↑M.t0) ^ 3) / 3 + ↑M.g * (1 + z) -/ fun_prop
  have e : ∀ t : ℝ, ρ t = M.r t := by simp [hρ, RMap.r, rho]
  have hS := M.hS
  --> hS : 0 < M.S
  have key : ∀ θ : ℝ, M.S * ‖ρ (Complex.cos (θ + a * Complex.I)) ^ M.p‖ ≤ Ms ∧
      ∀ κ, κ = k ∨ κ = -k → M.S * (⟨-μ, κ⟩ * ρ (Complex.cos (θ + a * Complex.I)) ^ M.p).re ≤ B := by
    intro θ0
    --> θ0 : ℝ
    --> ⊢ M.S * ‖ρ (Complex.cos (↑θ0 + ↑a * Complex.I)) ^ M.p‖ ≤ Ms ∧ ∀ (κ : ℝ), κ = k ∨ κ = -k → M.S * ({ re := -μ, im := κ } * ρ (Complex.cos (↑θ0 + ↑a * Complex.I)) ^ M.p).re ≤ B
    have per : Function.Periodic (fun θ : ℝ => Complex.cos (θ + a * Complex.I)) (2 * π) := fun θ => by
      --> θ : ℝ
      --> ⊢ (fun θ => Complex.cos (↑θ + ↑a * Complex.I)) (θ + 2 * π) = (fun θ => Complex.cos (↑θ + ↑a * Complex.I)) θ
      push_cast; /-> ⊢ Complex.cos (↑θ + 2 * ↑π + ↑a * Complex.I) = Complex.cos (↑θ + ↑a * Complex.I) -/ rw [add_right_comm, Complex.cos_add_two_pi]
    obtain ⟨θ, ⟨t0, t1⟩, eθ⟩ := per.exists_mem_Ico₀ two_pi_pos θ0
    --> θ : ℝ;  eθ : Complex.cos (↑θ0 + ↑a * Complex.I) = Complex.cos (↑θ + ↑a * Complex.I);  t0 : 0 ≤ θ
    --> t1 : θ < 2 * π
    rw [eθ]
    --> ⊢ M.S * ‖ρ (Complex.cos (↑θ + ↑a * Complex.I)) ^ M.p‖ ≤ Ms ∧ ∀ (κ : ℝ), κ = k ∨ κ = -k → M.S * ({ re := -μ, im := κ } * ρ (Complex.cos (↑θ + ↑a * Complex.I)) ^ M.p).re ≤ B
    obtain ⟨j, hj, near⟩ : ∃ j < n, |θ - 2 * π * j / n| ≤ 2 * π / n := by
      have p : 0 ≤ θ * n / (2 * π) := by positivity
      refine ⟨⌊θ * n / (2 * π)⌋₊, (Nat.floor_lt p).2 (by field_simp; linarith), ?_⟩
      --> ⊢ |θ - 2 * π * ↑⌊θ * ↑n / (2 * π)⌋₊ / ↑n| ≤ 2 * π / ↑n
      have := mul_le_mul_of_nonneg_left (Nat.abs_sub_floor_le p) (abs_nonneg (2 * π / n))
      --> this : |2 * π / ↑n| * |θ * ↑n / (2 * π) - ↑⌊θ * ↑n / (2 * π)⌋₊| ≤ |2 * π / ↑n| * 1
      generalize ⌊θ * n / (2 * π)⌋₊ = j at this
      --> j : ℕ;  this : |2 * π / ↑n| * |θ * ↑n / (2 * π) - ↑j| ≤ |2 * π / ↑n| * 1
      --> ⊢ |θ - 2 * π * ↑j / ↑n| ≤ 2 * π / ↑n
      rw [← abs_mul, abs_of_pos (a := 2 * π / n) (by positivity), mul_one] at this
      --> this : |2 * π / ↑n * (θ * ↑n / (2 * π) - ↑j)| ≤ 2 * π / ↑n
      exact le_of_eq_of_le (congrArg _ (by field_simp)) this
    obtain ⟨w, ew, h1, h2⟩ := h j hj
    --> w : ℂ
    --> ew : w = ((Complex.cos (↑(2 * π * ↑j / ↑n) + ↑a * Complex.I) - ↑M.t0) ^ 3 + (1 + ↑M.t0) ^ 3) / 3 + ↑M.g * (1 + Complex.cos (↑(2 * π * ↑j / ↑n) + ↑a * Complex.I))
    --> h1 : M.S * (‖w‖ + 4 * π * ch a / ↑n * ((ch a + |M.t0|) ^ 2 + M.g)) ^ M.p ≤ Ms
    --> h2 : ∀ (κ : ℝ), κ = k ∨ κ = -k → M.S * (({ re := -μ, im := κ } * w ^ M.p).re + √(μ * μ + k * k) * ((‖w‖ + 4 * π * ch a / ↑n * ((ch a + |M.t0|) ^ 2 + M.g)) ^ M.p - ‖w‖ ^ M.p)) ≤ B
    generalize 2 * π * j / n = φ at near ew
    --> φ : ℝ;  near : |θ - φ| ≤ 2 * π / ↑n
    --> ew : w = ((Complex.cos (↑φ + ↑a * Complex.I) - ↑M.t0) ^ 3 + (1 + ↑M.t0) ^ 3) / 3 + ↑M.g * (1 + Complex.cos (↑φ + ↑a * Complex.I))
    have sz : ∀ θ : ℝ, ‖Complex.cos (θ + a * Complex.I) - M.t0‖ ≤ ch a + |M.t0| := fun θ =>
      norm_sub_le_of_le (by simpa using norm_cos_le (θ + a * Complex.I)) (by simp)
    have dz : ‖Complex.cos (θ + a * Complex.I) - Complex.cos (φ + a * Complex.I)‖ ≤ 4 * π * ch a / n := by
      rw [Complex.cos_sub_cos, ← Complex.cos_sub_pi_div_two, show (θ + a * Complex.I - (φ + a * Complex.I)) / 2 = ((θ - φ) / 2 : ℝ) by push_cast; /-> ⊢ (↑θ + ↑a * Complex.I - (↑φ + ↑a * Complex.I)) / 2 = (↑θ - ↑φ) / 2 -/ ring,
        ← Complex.ofReal_sin]
      --> ⊢ ‖-2 * Complex.cos ((↑θ + ↑a * Complex.I + (↑φ + ↑a * Complex.I)) / 2 - ↑π / 2) * ↑(sin ((θ - φ) / 2))‖ ≤ 4 * π * ch a / ↑n
      refine (norm_mul_le_of_le (r₂ := 2 * π / n) (norm_mul_le_of_le le_rfl (norm_cos_le _)) ?_).trans_eq (by simp; /-> ⊢ 2 * ch a * (2 * π / ↑n) = 4 * π * ch a / ↑n -/ ring)
      --> ⊢ ‖↑(sin ((θ - φ) / 2))‖ ≤ 2 * π / ↑n
      rw [Complex.norm_real]
      --> ⊢ ‖sin ((θ - φ) / 2)‖ ≤ 2 * π / ↑n
      exact abs_sin_le_abs.trans (by rw [abs_div, abs_two]; /-> ⊢ |θ - φ| / 2 ≤ 2 * π / ↑n -/ linarith [abs_nonneg (θ - φ)])
    have s1 := sz θ; have s2 := sz φ
    --> s1 : ‖Complex.cos (↑θ + ↑a * Complex.I) - ↑M.t0‖ ≤ ch a + |M.t0|
    --> s2 : ‖Complex.cos (↑φ + ↑a * Complex.I) - ↑M.t0‖ ≤ ch a + |M.t0|
    generalize Complex.cos (θ + a * Complex.I) = z at dz s1; generalize Complex.cos (φ + a * Complex.I) = z' at dz s2 ew
    --> z : ℂ;  s1 : ‖z - ↑M.t0‖ ≤ ch a + |M.t0|;  z' : ℂ;  dz : ‖z - z'‖ ≤ 4 * π * ch a / ↑n
    --> s2 : ‖z' - ↑M.t0‖ ≤ ch a + |M.t0|
    --> ew : w = ((z' - ↑M.t0) ^ 3 + (1 + ↑M.t0) ^ 3) / 3 + ↑M.g * (1 + z')
    --> ⊢ M.S * ‖ρ z ^ M.p‖ ≤ Ms ∧ ∀ (κ : ℝ), κ = k ∨ κ = -k → M.S * ({ re := -μ, im := κ } * ρ z ^ M.p).re ≤ B
    have dρ : ‖ρ z - w‖ ≤ 4 * π * ch a / n * ((ch a + |M.t0|) ^ 2 + M.g) := by
      have := norm_mul_le_of_le dz (norm_add_le_of_le (norm_mul_le_of_le (le_refl ‖(3⁻¹ : ℂ)‖) (norm_add_le_of_le (norm_add_le_of_le
        (norm_mul_le_of_le s1 s1) (norm_mul_le_of_le s1 s2)) (norm_mul_le_of_le s2 s2))) (le_refl ‖(M.g : ℂ)‖))
      --> this : ‖(z - z') * (3⁻¹ * ((z - ↑M.t0) * (z - ↑M.t0) + (z - ↑M.t0) * (z' - ↑M.t0) + (z' - ↑M.t0) * (z' - ↑M.t0)) + ↑M.g)‖ ≤ 4 * π * ch a / ↑n * (‖3⁻¹‖ * ((ch a + |M.t0|) * (ch a + |M.t0|) + (ch a + |M.t0|) * (ch a + |M.t0|) + (ch a + |M.t0|) * (ch a + |M.t0|)) + ‖↑M.g‖)
      refine le_of_eq_of_le (congrArg _ (by rw [hρ, ew]; ring)) (this.trans_eq ?_)
      --> ⊢ 4 * π * ch a / ↑n * (‖3⁻¹‖ * ((ch a + |M.t0|) * (ch a + |M.t0|) + (ch a + |M.t0|) * (ch a + |M.t0|) + (ch a + |M.t0|) * (ch a + |M.t0|)) + ‖↑M.g‖) = …
      congr 1; simp [abs_of_pos M.hg]; /-> ⊢ 3⁻¹ * … = (ch a + |M.t0|) ^ 2 -/ ring
    generalize 4 * π * ch a / n * ((ch a + |M.t0|) ^ 2 + M.g) = ε at dρ h1 h2
    --> ε : ℝ;  dρ : ‖ρ z - w‖ ≤ ε;  h1 : M.S * (‖w‖ + ε) ^ M.p ≤ Ms
    --> h2 : ∀ (κ : ℝ), κ = k ∨ κ = -k → M.S * (… + √(μ * μ + k * k) * ((‖w‖ + ε) ^ M.p - ‖w‖ ^ M.p)) ≤ B
    have dp : ∀ p : ℕ, ‖ρ z ^ p - w ^ p‖ ≤ (‖w‖ + ε) ^ p - ‖w‖ ^ p := fun p => by
      --> p : ℕ  ⊢ ‖ρ z ^ p - w ^ p‖ ≤ (‖w‖ + ε) ^ p - ‖w‖ ^ p
      induction p with
      --> ⊢ ‖ρ z ^ 0 - w ^ 0‖ ≤ (‖w‖ + ε) ^ 0 - ‖w‖ ^ 0
      | zero => simp
      | succ p ih =>
        --> ih : ‖ρ z ^ p - w ^ p‖ ≤ (‖w‖ + ε) ^ p - ‖w‖ ^ p
        --> ⊢ ‖ρ z ^ (p + 1) - w ^ (p + 1)‖ ≤ (‖w‖ + ε) ^ (p + 1) - ‖w‖ ^ (p + 1)
        exact le_of_eq_of_le (congrArg _ (by ring)) ((norm_add_le_of_le (norm_mul_le_of_le ih (norm_add_le_of_le (le_refl ‖w‖) dρ))
          (norm_mul_le_of_le (norm_pow w p).le dρ)).trans_eq (by ring))
    refine ⟨le_trans ?_ h1, fun κ hκ => le_trans ?_ (h2 κ hκ)⟩ <;> refine mul_le_mul_of_nonneg_left ?_ hS.le
    --> ⊢ ‖ρ z ^ M.p‖ ≤ (‖w‖ + ε) ^ M.p
    · linarith [dp M.p, norm_sub_norm_le (ρ z ^ M.p) (w ^ M.p), norm_pow w M.p]
    --> κ : ℝ;  hκ : κ = k ∨ κ = -k
    --> ⊢ … ≤ ({ re := -μ, im := κ } * w ^ M.p).re + √(μ * μ + k * k) * ((‖w‖ + ε) ^ M.p - ‖w‖ ^ M.p)
    · have n : ‖(⟨-μ, κ⟩ : ℂ)‖ = √(μ * μ + k * k) := by rcases hκ with rfl | rfl <;> simp [Complex.norm_def]
      have := (Complex.re_le_norm _).trans (norm_mul_le_of_le n.le (dp M.p))
      --> this : ({ re := -μ, im := κ } * (ρ z ^ M.p - w ^ M.p)).re ≤ √(μ * μ + k * k) * ((‖w‖ + ε) ^ M.p - ‖w‖ ^ M.p)
      rw [mul_sub, Complex.sub_re] at this; /-> this : ({ re := -μ, im := κ } * ρ z ^ M.p).re - ({ re := -μ, im := κ } * w ^ M.p).re ≤ … -/ linarith
  refine ⟨⟨fun z => M.S * ρ z ^ M.p, by fun_prop, by simp [e, RMap.s], fun θ => by simpa [abs_of_pos hS] using (key θ).1⟩,
    fun ξ hξ => .of_scr (F := fun z => (ξ * M.S : ℝ) * ρ z ^ M.p) (by fun_prop) (fun t => by simp [e, RMap.s]; ring) fun θ κ hκ => ?_⟩
  --> ξ : ℝ;  hξ : ξ ∈ Set.Icc 0 1;  θ κ : ℝ;  hκ : κ = k ∨ κ = -k
  --> ⊢ ({ re := -μ, im := κ } * (↑(ξ * M.S) * ρ (Complex.cos (↑θ + ↑a * Complex.I)) ^ M.p)).re ≤ B
  rw [mul_left_comm, Complex.re_ofReal_mul, mul_assoc]
  --> ⊢ ξ * (M.S * ({ re := -μ, im := κ } * ρ (Complex.cos (↑θ + ↑a * Complex.I)) ^ M.p).re) ≤ B
  exact (mul_le_mul_of_nonneg_left ((key θ).2 κ hκ) hξ.1).trans (mul_le_of_le_one_left hB hξ.2)

lemma RMap.polys (M : RMap) : IsPol 3 M.r ∧ IsPol 2 M.d := by
  have t : IsPol 1 fun t => t + -M.t0 := IsPol.id.add (.const _)
  exact ⟨(((((t.mul t).mul t).add (.const ((1 + M.t0) ^ 3))).smul 3⁻¹).add ((((IsPol.const 1).add .id).smul M.g).mono (by simp))).congr
    fun t => by unfold RMap.r rho; ring, ((t.mul t).add (.const M.g)).congr fun t => by unfold RMap.d slo; /-> t : ℝ  ⊢ (t + -M.t0) * (t + -M.t0) + M.g = (t - M.t0) ^ 2 + M.g -/ ring⟩

lemma IsPol.sub {n f g} (h : IsPol n f) (k : IsPol n g) : IsPol n fun t => f t - g t :=
  (h.add (k.smul (-1))).congr fun t => by ring

lemma RMap.F_poly (M : RMap) (e : ℕ) {G : Polynomial ℝ} {n : ℕ} (h : G.natDegree ≤ n) : IsPol (n + 12) (M.F e G) := by
  obtain ⟨r, d⟩ := M.polys
  --> r : IsPol 3 M.r;  d : IsPol 2 M.d
  have D : ∀ {G : Polynomial ℝ}, G.natDegree ≤ n → G.derivative.natDegree ≤ n := fun h =>
    (Polynomial.natDegree_derivative_le _).trans (by omega)
  have G0 : IsPol n fun t => G.eval t := ⟨_, h, fun _ => rfl⟩
  have G1 : IsPol n fun t => G.derivative.eval t := ⟨_, D h, fun _ => rfl⟩
  have G2 : IsPol n fun t => G.derivative.derivative.eval t := ⟨_, D (D h), fun _ => rfl⟩
  have o : IsPol 1 fun t => 1 - t := (IsPol.const 1).sub .id
  have d1 : IsPol 1 fun t => 2 * (t - M.t0) := (IsPol.id.sub (.const _)).smul 2
  have g0 := (o.mul o).mul G0
  --> g0 : IsPol (1 + 1 + n) fun t => (1 - t) * (1 - t) * Polynomial.eval t G
  have g1 := o.mul ((o.mul G1).sub ((G0.smul 2).mono (by omega)))
  --> g1 : IsPol (1 + (1 + n)) fun t => (1 - t) * ((1 - t) * Polynomial.eval t (Polynomial.derivative G) - 2 * Polynomial.eval t G)
  have g2 := (o.mul ((o.mul G2).sub ((G1.smul 4).mono (by omega)))).add ((G0.smul 2).mono (by omega))
  --> g2 : IsPol (1 + (1 + n)) fun t => (1 - t) * ((1 - t) * Polynomial.eval t (Polynomial.derivative (Polynomial.derivative G)) - 4 * Polynomial.eval t (Polynomial.derivative G)) + 2 * Polynomial.eval t G
  replace r : IsPol 3 fun t => M.r t / M.p := (r.smul (M.p : ℝ)⁻¹).congr fun t => by ring
  have d4 : IsPol 8 fun t => M.d t ^ 4 := ((d.mul d).mul (d.mul d)).congr fun t => by ring
  have f0 := (d4.mul g0).mono (m := n + 12) (by omega)
  --> f0 : IsPol (n + 12) fun t => M.d t ^ 4 * ((1 - t) * (1 - t) * Polynomial.eval t G)
  have f1 := (((r.mul d).mul d).mul ((((d1.smul 4).mul g0).mono (m := n + 4) (by omega)).add ((d.mul g1).mono (by omega)))).mono
    (m := n + 12) (by omega)
  --> f1 : IsPol (n + 12) fun t => M.r t / ↑M.p * M.d t * M.d t * (4 * (2 * (t - M.t0)) * ((1 - t) * (1 - t) * Polynomial.eval t G) + M.d t * ((1 - t) * ((1 - t) * Polynomial.eval t (Polynomial.derivative G) - 2 * Polynomial.eval t G)))
  have f2 := ((r.mul r).mul (((((((d1.mul d1).add d).smul 8).mul g0).mono (m := n + 6) (by omega)).add
    ((((d.smul 7).mul d1).mul g1).mono (by omega))).add (((d.mul d).mul g2).mono (by omega)))).mono (m := n + 12) (by omega)
  unfold RMap.F Fe; dsimp only
  split_ifs
  --> h✝ : e = 0  ⊢ IsPol (n + 12) fun t => slo M.t0 M.g t ^ 4 * ((1 - t) * (1 - t) * Polynomial.eval t G)
  exacts [f0, (f0.smul _).add f1, ((f0.smul _).add (f1.smul _)).add f2]

lemma cheb_vals (l : ℕ) {θ : ℝ} (h : sin θ ≠ 0) : (Polynomial.Chebyshev.T ℝ l).eval (cos θ) = cos (l * θ) ∧
    (Polynomial.Chebyshev.T ℝ l).derivative.eval (cos θ) = l * sin (l * θ) / sin θ ∧
    (Polynomial.Chebyshev.T ℝ l).derivative.derivative.eval (cos θ) = (cos θ * (l * sin (l * θ) / sin θ) - l * (l * cos (l * θ))) / sin θ ^ 2 := by
  have a : (Polynomial.Chebyshev.T ℝ l).derivative.eval (cos θ) = l * sin (l * θ) / sin θ := by
    rw [eq_div_iff h]; /-> ⊢ Polynomial.eval (cos θ) (Polynomial.derivative (Polynomial.Chebyshev.T ℝ ↑l)) * sin θ = ↑l * sin (↑l * θ) -/ simp [Polynomial.Chebyshev.T_derivative_eq_U, mul_assoc]
  refine ⟨by simp, a, ?_⟩
  --> ⊢ Polynomial.eval (cos θ) (Polynomial.derivative (Polynomial.derivative (Polynomial.Chebyshev.T ℝ ↑l))) = (cos θ * (↑l * sin (↑l * θ) / sin θ) - ↑l * (↑l * cos (↑l * θ))) / sin θ ^ 2
  have := congrArg (Polynomial.eval (cos θ)) (Polynomial.Chebyshev.one_sub_X_sq_mul_derivative_derivative_T_eq_poly_in_T (R := ℝ) l)
  --> this : Polynomial.eval (cos θ) ((1 - Polynomial.X ^ 2) * (⇑Polynomial.derivative)^[2] (Polynomial.Chebyshev.T ℝ ↑l)) = Polynomial.eval (cos θ) (Polynomial.X * Polynomial.derivative (Polynomial.Chebyshev.T ℝ ↑l) - ↑↑l ^ 2 * Polynomial.Chebyshev.T ℝ ↑l)
  simp [a] at this
  --> this : (1 - cos θ ^ 2) * Polynomial.eval (cos θ) (Polynomial.derivative (Polynomial.derivative (Polynomial.Chebyshev.T ℝ ↑l))) = cos θ * (↑l * sin (↑l * θ) / sin θ) - ↑l ^ 2 * cos (↑l * θ)
  rw [eq_div_iff (pow_ne_zero 2 h), sin_sq]; /-> ⊢ … * (1 - cos θ ^ 2) = cos θ * (↑l * sin (↑l * θ) / sin θ) - ↑l * (↑l * cos (↑l * θ)) -/ linear_combination this

end He
end

/-! ## What the numerical facts say about one electron -/
namespace Numerics
open He MeasureTheory

lemma cert (F : Facts) :
    RadCert Zc mu kw level1 spacing ramp (reach + bend * reach) shape cells knot grid ground excited excited_end rotating := by
  obtain ⟨a, ⟨b, c⟩, ⟨-, ⟨l, t0, t1⟩, -⟩, -⟩ := F
  --> a : 0 ≤ Zc ∧ 0 ≤ mu ∧ 0 ≤ kw ∧ 0 ≤ spacing ∧ 0 ≤ ramp ∧ grid 0 = 0 ∧ 0 ≤ excited cells
  --> c : riccati_end (grid cells) (ground cells) 0 (2 * (level1 + ramp * (reach + bend * reach))) (2 * Zc * Real.exp (-mu * grid cells)) ≤ 0 ∧ riccati_end (grid cells) (excited cells) (ground cells) (2 * spacing) 0 ≤ 0 ∧ riccati_end (grid cells) (rotating cells) (ground cells) (2 * spacing) 0 ≤ 0
  --> l : 0 < reach;  t0 : 0 ≤ bend;  t1 : bend ≤ 1
  exact ⟨ramp_of l t0 t1, a, fun i h => ⟨(b i h).1, (em _).imp_right fun n => if_neg n, (b i h).2⟩, c⟩

lemma floor (F : Facts) (r : ℝ) (hr : 0 ≤ r) : vmin ≤ scr mu kw r / r := by
  obtain ⟨-, -, a, b, -⟩ := F.2.2.1
  --> a : ∀ i < cells, max (lowered vmin 0 i * grid i) (lowered vmin 0 i * grid (i + 1)) ≤ 1 * least i
  --> b : lowered vmin 0 cells ≤ 0 ∧ lowered vmin 0 cells * grid cells ≤ 1 * -Real.exp (-mu * grid cells)
  rcases hr.eq_or_lt with rfl | p
  --> hr : 0 ≤ 0  ⊢ vmin ≤ scr mu kw 0 / 0
  · simpa [lowered] using b.1
  --> p : 0 < r
  · simpa using (cert F).floor (v := vmin) zero_le_one le_rfl a b r p

/-- On the complement of one function, the energy is at least `separation`. -/
lemma separated (F : Facts) (E R : ℝ) : ∃ G : Cfg → ℝ, Continuous G ∧ ∀ f, Test f → (∀ x, R < ‖x‖ → f x = 0) →
    (separation - E) * (∫ x, f x ^ 2) - 2 * spacing * (∫ x, f x * G x) ^ 2 ≤ Form (pot Zc mu kw coupling E) f f := by
  obtain ⟨g, -, -, -, a, b⟩ := F.2.2.1
  --> g : 0 ≤ coupling
  --> a : ∀ i < cells, max (lowered vtop ramp i * grid i) (lowered vtop ramp i * grid (i + 1)) ≤ coupling * least i
  --> b : lowered vtop ramp cells ≤ 0 ∧ lowered vtop ramp cells * grid cells ≤ coupling * -Real.exp (-mu * grid cells)
  obtain ⟨-, hμ, -, hδ, hσ, -⟩ := F.1
  --> hμ : 0 ≤ mu;  hδ : 0 ≤ spacing;  hσ : 0 ≤ ramp
  exact two_gap hμ hδ hσ (cert F).ramp ((cert F).floor (v := vtop) g hσ a b) (cert F).gap R

lemma same : charge = Zc ∧ screening = mu ∧ wavenumber = kw := by
  norm_num [charge, screening, wavenumber, Zc, mu, kw]

/-- The bound that needs no trial function. -/
lemma crude (F : Facts) {E : ℝ} (h : coupling = 1 ∧ spacing = 0 ∧ E ≤ separation) : Claim E := by
  rw [claim_iff (same.2.1 ▸ F.1.2.1), same.1, same.2.1, same.2.2]
  --> ⊢ ∀ (f : Cfg → ℝ), Test f → 0 ≤ Form (pot Zc mu kw 1 E) f f
  intro f t
  --> f : Cfg → ℝ;  t : Test f
  obtain ⟨R, -, hR⟩ := t.ball
  --> R : ℝ;  hR : ∀ (x : Cfg), R < ‖x‖ → f x = 0
  obtain ⟨G, -, g⟩ := separated F E R
  --> G : Cfg → ℝ
  --> g : ∀ (f : Cfg → ℝ), Test f → (∀ (x : Cfg), R < ‖x‖ → f x = 0) → ((separation - E) * ∫ (x : Cfg), f x ^ 2) - 2 * spacing * (∫ (x : Cfg), f x * G x) ^ 2 ≤ Form (pot Zc mu kw coupling E) f f
  rw [h.1, h.2.1] at g
  --> g : ∀ (f : Cfg → ℝ), Test f → (∀ (x : Cfg), R < ‖x‖ → f x = 0) → … - 2 * 0 * (∫ (x : Cfg), f x * G x) ^ 2 ≤ Form (pot Zc mu kw 1 E) f f
  linarith [g f t hR, mul_le_mul_of_nonneg_right h.2.2 (integral_nonneg (μ := volume) fun x => sq_nonneg (f x))]

end Numerics

/-! ## What the numerical facts say about the trial function -/
noncomputable section
namespace Numerics
open He MeasureTheory Real Finset

@[simp] lemma short_eq (x b) : short x b = x := by simp [short]

lemma fine_rule (F : Facts) {r} (h : r ≤ nrules) :
    Rule (2 * half r) (fun j => node (2 * offset r + j)) (fun j => weight (2 * offset r + j)) inexact := by
  obtain ⟨-, -, -, ⟨d, H⟩, -⟩ := F
  --> d : inexact ≤ 1 / 100
  --> H : ∀ r < nrules + 1, 4 ≤ 2 * half r ∧ (∀ j < 2 * half r, 0 ≤ weight (2 * offset r + j) ∧ 0 < sin (angle (2 * offset r + j))) ∧ ∑ k ∈ range (2 * (2 * half r)), |(1 + (-1) ^ k) / (↑k + 1) - ∑ j ∈ range (2 * half r), density (2 * offset r + j) * sin ((↑k + 1) * angle (2 * offset r + j))| ≤ inexact
  obtain ⟨a, b, c⟩ := H r (by omega)
  --> a : 4 ≤ 2 * half r
  --> b : ∀ j < 2 * half r, 0 ≤ weight (2 * offset r + j) ∧ 0 < sin (angle (2 * offset r + j))
  --> c : ∑ k ∈ range (2 * (2 * half r)), |(1 + (-1) ^ k) / (↑k + 1) - ∑ j ∈ range (2 * half r), density (2 * offset r + j) * sin ((↑k + 1) * angle (2 * offset r + j))| ≤ inexact
  exact rule_of a d b c

lemma penalty_anti (F : Facts) {t u : ℝ} (h : t ≤ u) (hu : u ≤ 1) : penalty_at u ≤ penalty_at t :=
  sum_le_sum fun j hj => mul_le_mul_of_nonneg_left (pow_le_pow_left₀ (by linarith) (by linarith) _)
    (F.2.2.2.2.2.2.2.2.2.2.1.2.2.1.2.2.2 j (mem_range.1 hj))

lemma penalty_ge (F : Facts) {t : ℝ} (h : t ≤ 1) : 0.01 ≤ penalty_at t :=
  F.2.2.2.2.2.2.2.2.2.2.1.2.2.1.1.trans (penalty_anti F h le_rfl)

lemma inexact_le (F : Facts) {t : ℝ} (h : t ∈ Set.Icc (-1 : ℝ) 1) : inexact * (1 + penalty_at t) ≤ slack :=
  le_trans (mul_le_mul_of_nonneg_left (by linarith [penalty_anti F h.1 h.2]) (fine_rule F le_rfl).d0) F.2.2.2.2.2.2.2.2.2.2.1.2.2.1.2.2.1

lemma inexact_slack (F : Facts) : inexact ≤ slack := by
  nlinarith [inexact_le F (t := 1) (by simp), penalty_ge F le_rfl, (fine_rule F le_rfl).d0]

lemma rule (F : Facts) {r} (h : r ≤ nrules) :
    Rule (2 * half r) (fun j => node (2 * offset r + j)) (fun j => weight (2 * offset r + j)) slack :=
  have R := fine_rule F h
  ⟨R.big, R.d0.trans (inexact_slack F), by linarith [F.2.2.2.2.2.2.2.2.2.2.1.2.2.1.2.1], R.mem, R.pos, fun P p =>
    (R.ex P p).trans (mul_le_mul_of_nonneg_right (inexact_slack F) (posLin_int.pos _ fun _ _ => abs_nonneg _))⟩

lemma ell_pos (F : Facts) {e} (h : e ≤ nell) : 0 < ellipse e := F.2.2.2.2.2.2.2.1 e (by omega)

lemma jacobi_sup {k j m} (h : jacobi k j m ≠ 0) : 2 * k ≤ m ∧ m ≤ 2 * k + j := by_contra fun n => h (if_neg n)

lemma jac (F : Facts) {k j} (hk : k < nk) (hj : j < wide k) : Jac nm (2 * k) (2 * k + j) (jacobi k j) := by
  obtain ⟨-, -, a, b, c, -⟩ := F.2.2.2.2.1 k hk j hj
  --> a : 2 * k + j + 3 < nm;  b : ∑ m ∈ range nm, jacobi k j m = 1
  --> c : ∀ m < nm, (↑((m + 1) * (m + 2)) - ↑(2 * k * (2 * k + 1))) * jacobi k j (m + 1) = (↑(m * (m + 2)) - ↑((2 * k + j) * (2 * k + j + 2))) * jacobi k j m
  exact ⟨by omega, fun _ => jacobi_sup, b, fun m hm => by have := c m hm; push_cast at this ⊢; /-> m : ℕ;  hm : m < nm;  this : ((↑m + 1) * (↑m + 2) - 2 * ↑k * (2 * ↑k + 1)) * jacobi k j (m + 1) = (↑m * (↑m + 2) - (2 * ↑k + ↑j) * (2 * ↑k + ↑j + 2)) * jacobi k j m  ⊢ ((↑m + 1) * (↑m + 2) - 2 * ↑k * (2 * ↑k + 1)) * jacobi k j (m + 1) = (↑m * (↑m + 2) - (2 * ↑k + ↑j) * (2 * ↑k + ↑j + 2)) * jacobi k j m -/ exact this⟩

lemma x_value_eq (F : Facts) {n k} (hk : k < nk) (j) : j < wide k → 2 * k + j < cap n →
    x_value n (row k + j) = Qp nm (jacobi k j) (x_node n) := by
  induction j using Nat.strong_induction_on with | _ j ih => ?_
  --> ih : ∀ m < j, m < wide k → 2 * k + m < cap n → x_value n (row k + m) = Qp nm (jacobi k m) (x_node n)
  intro hj hc
  --> hj : j < wide k;  hc : 2 * k + j < cap n
  obtain ⟨e1, e2, a, -, -, c⟩ := F.2.2.2.2.1 k hk j hj
  --> e1 : row_k (row k + j) = k;  e2 : row_j (row k + j) = j;  a : 2 * k + j + 3 < nm
  --> c : j = 0 ∨ 0 < recurrence 0 k j ∧ ∀ m < nm, recurrence 0 k j * jacobi k j m = (if m = 0 then 0 else recurrence 1 k j * jacobi k (j - 1) (m - 1)) - recurrence 2 k j * jacobi k (j - 1) m - recurrence 3 k j * jacobi k (j - 2) m
  rw [x_value]
  simp only [e1, e2, hc.not_ge, if_false]
  --> ⊢ (if row k + j = 0 ∨ j = 0 then x_node n ^ (2 * k) else ((recurrence 1 k j * x_node n - recurrence 2 k j) * x_value n (row k + j - 1) - recurrence 3 k j * x_value n (row k + j - 1 - min 1 (j - 1))) / recurrence 0 k j) = Qp nm (jacobi k j) (x_node n)
  by_cases z : j = 0
  --> z : j = 0
  · subst z
    --> ih : ∀ m < 0, m < wide k → 2 * k + m < cap n → x_value n (row k + m) = Qp nm (jacobi k m) (x_node n)
    --> hj : 0 < wide k;  hc : 2 * k + 0 < cap n;  e1 : row_k (row k + 0) = k;  e2 : row_j (row k + 0) = 0
    --> a : 2 * k + 0 + 3 < nm
    --> c : 0 = 0 ∨ 0 < recurrence 0 k 0 ∧ ∀ m < nm, recurrence 0 k 0 * jacobi k 0 m = (if m = 0 then 0 else recurrence 1 k 0 * jacobi k (0 - 1) (m - 1)) - recurrence 2 k 0 * jacobi k (0 - 1) m - recurrence 3 k 0 * jacobi k (0 - 2) m
    --> ⊢ (if row k + 0 = 0 ∨ 0 = 0 then x_node n ^ (2 * k) else ((recurrence 1 k 0 * x_node n - recurrence 2 k 0) * x_value n (row k + 0 - 1) - recurrence 3 k 0 * x_value n (row k + 0 - 1 - min 1 (0 - 1))) / recurrence 0 k 0) = Qp nm (jacobi k 0) (x_node n)
    rw [if_pos (.inr rfl), Qp, sum_eq_single_of_mem (2 * k) (mem_range.2 (by omega))
      fun m _ h => mul_eq_zero_of_left (by_contra fun n => by have := jacobi_sup n; omega) _]
    --> ⊢ x_node n ^ (2 * k) = jacobi k 0 (2 * k) * x_node n ^ (2 * k)
    have : ∀ n, pascal n 0 = 1 := fun n => by rw [pascal]; /-> ih : ∀ m < 0, m < wide k → 2 * k + m < cap n✝ → x_value n✝ (row k + m) = Qp nm (jacobi k m) (x_node n✝);  hc : 2 * k + 0 < cap n✝  ⊢ (if 0 = 0 then 1 else if n = 0 then 0 else pascal (n - 1) (0 - 1) + pascal (n - 1) 0) = 1 -/ simp
    simp [jacobi, hj, this]
  --> z : ¬j = 0
  obtain ⟨p, c⟩ := c.resolve_left z
  --> p : 0 < recurrence 0 k j
  --> c : ∀ m < nm, recurrence 0 k j * jacobi k j m = (if m = 0 then 0 else recurrence 1 k j * jacobi k (j - 1) (m - 1)) - recurrence 2 k j * jacobi k (j - 1) m - recurrence 3 k j * jacobi k (j - 2) m
  rw [if_neg (by omega), show row k + j - 1 - min 1 (j - 1) = row k + (j - 2) by omega, show row k + j - 1 = row k + (j - 1) by omega,
    ih (j - 1) (by omega) (by omega) (by omega), ih (j - 2) (by omega) (by omega) (by omega)]
  --> ⊢ (… * Qp nm (jacobi k (j - 1)) (x_node n) - recurrence 3 k j * Qp nm (jacobi k (j - 2)) (x_node n)) / recurrence 0 k j = Qp nm (jacobi k j) (x_node n)
  exact Qp_rec p (by_contra fun n => by have := jacobi_sup n; omega) c _

lemma y_value_eq (h k) : y_value h k = LP (2 * k) (node (2 * h)) := by
  rw [y_value, short_eq]
  --> ⊢ legendre h (2 * k) = LP (2 * k) (node (2 * h))
  induction 2 * k using Nat.twoStepInduction with
  --> ⊢ legendre h 0 = LP 0 (node (2 * h))
  | zero => rw [legendre]; /-> ⊢ (if 0 = 0 then 1 else if 0 = 1 then node (2 * h) else ((2 * ↑0 - 1) * node (2 * h) * legendre h (0 - 1) - (↑0 - 1) * legendre h (0 - 2)) / ↑0) = LP 0 (node (2 * h)) -/ simp
  --> ⊢ legendre h 1 = LP 1 (node (2 * h))
  | one => rw [legendre]; /-> ⊢ (if 1 = 0 then 1 else if 1 = 1 then node (2 * h) else ((2 * ↑1 - 1) * node (2 * h) * legendre h (1 - 1) - (↑1 - 1) * legendre h (1 - 2)) / ↑1) = LP 1 (node (2 * h)) -/ simp [LP_succ]
  --> n : ℕ;  a : legendre h n = LP n (node (2 * h));  b : legendre h (n + 1) = LP (n + 1) (node (2 * h))
  --> ⊢ legendre h (n + 2) = LP (n + 2) (node (2 * h))
  | more n a b => rw [legendre, LP_rec]; simp [a, b]; /-> ⊢ ((2 * (↑n + 2) - 1) * node (2 * h) * LP (n + 1) (node (2 * h)) - (↑n + 2 - 1) * LP n (node (2 * h))) / (↑n + 2) = ((2 * ↑n + 3) * node (2 * h) * LP (n + 1) (node (2 * h)) - (↑n + 1) * LP n (node (2 * h))) / (↑n + 2) -/ ring

lemma y_den_ne (k : ℕ) : 2 * (2 * (k : ℝ)) - 1 ≠ 0 := sub_ne_zero.2 (by norm_cast; /-> ⊢ ¬2 * (2 * k) = 1 -/ omega)

lemma monomials_eq (k i e j m) : monomials k i e j m = y_denominator (2 * k) * co i j e (2 * k) m := by
  have a := y_den_ne k
  --> a : 2 * (2 * ↑k) - 1 ≠ 0
  have p : 0 ≤ 2 * (k : ℝ) := by positivity
  unfold monomials
  --> ⊢ monomial i j e (2 * ↑k) ↑m = y_denominator (2 * ↑k) * co i j e (2 * ↑k) ↑m
  generalize 2 * (k : ℝ) = c at a p
  --> c : ℝ;  a : 2 * c - 1 ≠ 0;  p : 0 ≤ c  ⊢ monomial i j e c ↑m = y_denominator c * co i j e c ↑m
  have y : (if i = 0 then c * (c - 1) * (2 * c + 3) else if i = 1 then (2 * c * (c + 1) - 1) * (2 * c + 1) else (c + 1) * (c + 2) * (2 * c - 1))
      = y_denominator c * Y2 i c := by
    unfold Y2 y_denominator; generalize 2 * c - 1 = u at a; /-> u : ℝ;  a : u ≠ 0  ⊢ (if i = 0 then c * (c - 1) * (2 * c + 3) else if i = 1 then (2 * c * (c + 1) - 1) * (2 * c + 1) else (c + 1) * (c + 2) * u) = u * (2 * c + 1) * (2 * c + 3) * if i = 0 then c * (c - 1) / ((2 * c + 1) * u) else if i = 1 then (2 * c * (c + 1) - 1) / (u * (2 * c + 3)) else (c + 1) * (c + 2) / ((2 * c + 1) * (2 * c + 3)) -/ split_ifs <;> field_simp
  have g : (if i = 0 then (c + 1) * (y_denominator c * Y2 i c) else if i = 1 then c * (c + 1) * (2 * c + 1) else -c * (y_denominator c * Y2 i c))
      = y_denominator c * GD i c := by
    unfold GD; split_ifs with h h'
    --> h : i = 0  ⊢ (c + 1) * (y_denominator c * Y2 i c) = y_denominator c * ((c + 1) * Y2 0 c)
    · rw [h]; /-> ⊢ (c + 1) * (y_denominator c * Y2 0 c) = y_denominator c * ((c + 1) * Y2 0 c) -/ ring
    --> h : ¬i = 0;  h' : i = 1
    --> ⊢ c * (c + 1) * (2 * c + 1) = y_denominator c * (c * (c + 1) / ((2 * c - 1) * (2 * c + 3)))
    · unfold y_denominator; generalize 2 * c - 1 = u at a; /-> u : ℝ;  a : u ≠ 0  ⊢ c * (c + 1) * (2 * c + 1) = u * (2 * c + 1) * (2 * c + 3) * (c * (c + 1) / (u * (2 * c + 3))) -/ field_simp
    --> h : ¬i = 0;  h' : ¬i = 1  ⊢ -c * (y_denominator c * Y2 i c) = y_denominator c * (-c * Y2 2 c)
    · rw [show Y2 i c = Y2 2 c by simp [Y2, h, h']]; /-> ⊢ -c * (y_denominator c * Y2 2 c) = y_denominator c * (-c * Y2 2 c) -/ ring
  simp only [monomial, co, y, g]
  split_ifs <;> ring

lemma used_le (k) : used k ≤ wide k := by unfold used; /-> ⊢ (if k + 1 < nk then min (narrow k) (wide k) else 0) ≤ wide k -/ split_ifs <;> simp
lemma used_lt {k j} (h : j < used k) : k + 1 < nk := by_contra fun n => by simp [used, n] at h

def Ga (a : ℕ) : Polynomial ℝ := ∑ l ∈ range nl, cheb a l • Polynomial.Chebyshev.T ℝ l
def Gp (k m : ℕ) : Polynomial ℝ := ∑ j ∈ range (used k), jacobi k j m • ∑ a ∈ range na, coef (row k + j) a • Ga a

lemma Gp_sup (F : Facts) (k m) (h : Gp k m ≠ 0) : k + 1 < nk ∧ m + 3 < nm ∧ 2 * k ≤ m := by
  obtain ⟨j, hj, n⟩ := exists_ne_zero_of_sum_ne_zero h
  --> j : ℕ;  hj : j ∈ range (used k);  n : jacobi k j m • ∑ a ∈ range na, coef (row k + j) a • Ga a ≠ 0
  rw [mem_range] at hj
  --> hj : j < used k
  have := used_lt hj
  --> this : k + 1 < nk
  have := jacobi_sup (left_ne_zero_of_smul n)
  --> this : 2 * k ≤ m ∧ m ≤ 2 * k + j
  have := (F.2.2.2.2.1 k (by omega) j (hj.trans_le (used_le k))).2.2.1
  --> this : 2 * k + j + 3 < nm
  omega

lemma F_sum (M : RMap) (e n : ℕ) (c : ℕ → ℝ) (G : ℕ → Polynomial ℝ) (t) :
    M.F e (∑ i ∈ range n, c i • G i) t = ∑ i ∈ range n, c i * M.F e (G i) t := by
  induction n with
  --> ⊢ M.F e (∑ i ∈ range 0, c i • G i) t = ∑ i ∈ range 0, c i * M.F e (G i) t
  | zero => simp [RMap.F, Fe]
  | succ n ih =>
    --> ih : M.F e (∑ i ∈ range n, c i • G i) t = ∑ i ∈ range n, c i * M.F e (G i) t
    --> ⊢ M.F e (∑ i ∈ range (n + 1), c i • G i) t = ∑ i ∈ range (n + 1), c i * M.F e (G i) t
    rw [sum_range_succ, sum_range_succ, ← ih]
    --> ⊢ M.F e (∑ x ∈ range n, c x • G x + c n • G n) t = M.F e (∑ i ∈ range n, c i • G i) t + c n * M.F e (G n) t
    simp only [RMap.F, Fe, map_add, map_smul, Polynomial.eval_add, Polynomial.eval_smul, smul_eq_mul]
    split_ifs <;> ring

def Xc (M : RMap) (t : ℝ) (e k j : ℕ) : ℝ := if j < used k then ∑ a ∈ range na, coef (row k + j) a * M.F e (Ga a) t else 0
def Kc (M : RMap) (t : ℝ) (k j : ℕ) : ℝ := ∑ i ∈ range 3, ∑ b ∈ range 7,
  if b ≤ j + (2 * i + 1) ∧ j + (2 * i + 1) - b < source k i then
    ∑ e ∈ range 3, band k i (j + (2 * i + 1) - b) b e * Xc M t e (k + 1 - i) (j + (2 * i + 1) - b) else 0
def dub (W : ℕ → ℕ) (c : ℕ → ℕ → ℝ) (x y : ℝ) : ℝ :=
  ∑ k ∈ range nk, (∑ j ∈ range (W k), c k j * Qp nm (jacobi k j) x) * LP (2 * k) y

lemma ang_dub {W c g} (h : ∀ k < nk, ∀ m < nm, g k m = ∑ j ∈ range (W k), c k j * jacobi k j m) (x y) :
    ang nk nm g x y = dub W c x y := by
  refine sum_congr rfl fun k hk => ?_
  --> k : ℕ;  hk : k ∈ range nk
  --> ⊢ ∑ m ∈ range nm, g k m * x ^ m * LP (2 * k) y = (∑ j ∈ range (W k), c k j * Qp nm (jacobi k j) x) * LP (2 * k) y
  simp only [Qp, mul_sum, sum_mul]
  --> ⊢ … = ∑ x_1 ∈ range (W k), ∑ i ∈ range nm, c k x_1 * (jacobi k x_1 i * x ^ i) * LP (2 * k) y
  rw [sum_comm]
  --> ⊢ … = ∑ y_1 ∈ range nm, ∑ x_1 ∈ range (W k), c k x_1 * (jacobi k x_1 y_1 * x ^ y_1) * LP (2 * k) y
  refine sum_congr rfl fun m hm => ?_
  --> m : ℕ;  hm : m ∈ range nm
  --> ⊢ g k m * x ^ m * LP (2 * k) y = ∑ x_1 ∈ range (W k), c k x_1 * (jacobi k x_1 m * x ^ m) * LP (2 * k) y
  simp only [h k (mem_range.1 hk) m (mem_range.1 hm), sum_mul, mul_assoc]

lemma F_Gp (M : RMap) (e k m t) : M.F e (Gp k m) t = ∑ j ∈ range (used k), Xc M t e k j * jacobi k j m := by
  simp only [Gp, F_sum]
  --> ⊢ ∑ x ∈ range (used k), jacobi k x m * ∑ i ∈ range na, coef (row k + x) i * M.F e (Ga i) t = …
  exact sum_congr rfl fun j hj => by rw [Xc, if_pos (mem_range.1 hj), mul_comm]

lemma U_eq (M : RMap) (t x y) : M.U nk nm Gp t x y = dub wide (Xc M t 0) x y := ang_dub (fun k _ m _ => by
  --> ⊢ M.F 0 (Gp k m) t = ∑ j ∈ range (wide k), Xc M t 0 k j * jacobi k j m
  rw [F_Gp, ← sum_cut (used_le k)]
  --> ⊢ ∑ j ∈ range (wide k), (if j < used k then Xc M t 0 k j else 0) * jacobi k j m = …
  exact sum_congr rfl fun j _ => by unfold Xc; split_ifs <;> rfl) x y

lemma Kn_eq (F : Facts) (M : RMap) (t x y) : M.Kn nk nm Gp t x y = dub wide (Kc M t) x y := ang_dub (fun k hk m hm => by
  --> ⊢ stencil (fun e k m => M.F e (Gp k m) t) k m = ∑ j ∈ range (wide k), Kc M t k j * jacobi k j m
  simp only [F_Gp]
  --> ⊢ stencil (fun e k m => ∑ j ∈ range (used k), Xc M t e k j * jacobi k j m) k m = …
  refine stencil_band (κ := band k) fun i hi j hj e he => ?_
  --> i : ℕ;  hi : i < 3;  j : ℕ;  hj : j < if i ≤ k + 1 then used (k + 1 - i) else 0;  e : ℕ;  he : e < 3
  --> ⊢ (∑ n ∈ range 3, if 2 * n ≤ m + 1 then co i n e (2 * ↑(k + 1 - i)) ↑(m + 1 - 2 * n) * jacobi (k + 1 - i) j (m + 1 - 2 * n) else 0) = ∑ b ∈ range 7, if 2 * i + 1 ≤ j + b ∧ j + b - (2 * i + 1) < wide k then band k i j b e * jacobi k (j + b - (2 * i + 1)) m else 0
  have H := F.2.2.2.2.2.1 k hk i hi j hj e he m hm
  --> H : x_denominator (2 * (k + 1 - i) + j) * mapped k i j e m = ∑ b ∈ range 7, if 2 * i + 1 ≤ j + b ∧ j + b - (2 * i + 1) < wide k then numerator k i j b e * jacobi k (j + b - (2 * i + 1)) m else 0
  have a : x_denominator (2 * (k + 1 - i) + j) ≠ 0 := by unfold x_denominator; /-> ⊢ ∏ t ∈ range 13, ↑(2 * (2 * (k + 1 - i) + j) + t - 5 + 1) ≠ 0 -/ positivity
  have b : y_denominator (2 * (k + 1 - i : ℕ)) ≠ 0 := by have := y_den_ne (k + 1 - i); unfold y_denominator; /-> this : 2 * (2 * ↑(k + 1 - i)) - 1 ≠ 0  ⊢ (2 * (2 * ↑(k + 1 - i)) - 1) * (2 * (2 * ↑(k + 1 - i)) + 1) * (2 * (2 * ↑(k + 1 - i)) + 3) ≠ 0 -/ positivity
  refine mul_left_cancel₀ (mul_ne_zero a b) (Eq.trans ?_ (H.trans ?_))
  --> ⊢ (x_denominator (2 * (k + 1 - i) + j) * y_denominator (2 * ↑(k + 1 - i)) * ∑ n ∈ range 3, …) = x_denominator (2 * (k + 1 - i) + j) * mapped k i j e m
  · rw [mapped, mul_sum, mul_sum]
    --> ⊢ (∑ i_1 ∈ range 3, … * if 2 * i_1 ≤ m + 1 then co i i_1 e (2 * ↑(k + 1 - i)) ↑(m + 1 - 2 * i_1) * jacobi (k + 1 - i) j (m + 1 - 2 * i_1) else 0) = ∑ i_1 ∈ range 3, x_denominator (2 * (k + 1 - i) + j) * if 2 * i_1 ≤ m + 1 then monomials (k + 1 - i) i e i_1 (m + 1 - 2 * i_1) * jacobi (k + 1 - i) j (m + 1 - 2 * i_1) else 0
    exact sum_congr rfl fun n _ => by rw [monomials_eq]; /-> n : ℕ;  x✝ : n ∈ range 3  ⊢ (… * if 2 * n ≤ m + 1 then co i n e (2 * ↑(k + 1 - i)) ↑(m + 1 - 2 * n) * jacobi (k + 1 - i) j (m + 1 - 2 * n) else 0) = x_denominator (2 * (k + 1 - i) + j) * if 2 * n ≤ m + 1 then y_denominator (2 * ↑(k + 1 - i)) * co i n e (2 * ↑(k + 1 - i)) ↑(m + 1 - 2 * n) * jacobi (k + 1 - i) j (m + 1 - 2 * n) else 0 -/ split_ifs <;> ring
  --> ⊢ (∑ b ∈ range 7, if … then numerator k i j b e * jacobi k (j + b - (2 * i + 1)) m else 0) = x_denominator (2 * (k + 1 - i) + j) * y_denominator (2 * ↑(k + 1 - i)) * ∑ b ∈ range 7, if 2 * i + 1 ≤ j + b ∧ j + b - (2 * i + 1) < wide k then … else 0
  · rw [mul_sum]
    --> ⊢ … = ∑ i_1 ∈ range 7, … * if 2 * i + 1 ≤ j + i_1 ∧ j + i_1 - (2 * i + 1) < wide k then band k i j i_1 e * jacobi k (j + i_1 - (2 * i + 1)) m else 0
    refine sum_congr rfl fun n _ => ?_
    --> n : ℕ;  x✝ : n ∈ range 7
    --> ⊢ (if 2 * i + 1 ≤ j + n ∧ j + n - (2 * i + 1) < wide k then numerator k i j n e * jacobi k (j + n - (2 * i + 1)) m else 0) = … * if 2 * i + 1 ≤ j + n ∧ j + n - (2 * i + 1) < wide k then band k i j n e * jacobi k (j + n - (2 * i + 1)) m else 0
    split_ifs
    --> h✝ : 2 * i + 1 ≤ j + n ∧ j + n - (2 * i + 1) < wide k
    --> ⊢ … = … * (band k i j n e * jacobi k (j + n - (2 * i + 1)) m)
    · rw [band, ← mul_assoc, mul_div_cancel₀ _ (mul_ne_zero a b)]
    --> h✝ : ¬(2 * i + 1 ≤ j + n ∧ j + n - (2 * i + 1) < wide k)
    --> ⊢ 0 = x_denominator (2 * (k + 1 - i) + j) * y_denominator (2 * ↑(k + 1 - i)) * 0
    · simp) x y

def rows : Finset (Σ _ : ℕ, ℕ) := (range nk).sigma fun k => range (wide k)
def basis (p : Σ _ : ℕ, ℕ) (q : ℝ × ℝ) : ℝ := Qp nm (jacobi p.1 p.2) q.1 * LP (2 * p.1) q.2
@[fun_prop] lemma basis_cont (p) : Continuous (basis p) := by unfold basis; /-> ⊢ Continuous fun q => Qp nm (jacobi p.fst p.snd) q.1 * LP (2 * p.fst) q.2 -/ fun_prop

lemma rows_sum (c : (Σ _ : ℕ, ℕ) → ℝ) (q) : ∑ p ∈ rows, c p * basis p q = dub wide (fun k j => c ⟨k, j⟩) q.1 q.2 := by
  simp only [rows, sum_sigma, dub, basis, sum_mul, mul_assoc]

lemma orth (F : Facts) : ∀ p ∈ rows, ∀ p' ∈ rows, I2 (fun q => basis p q * basis p' q)
    = if p = p' then 1 / (((2 * p.1 + p.2 : ℕ) : ℝ) + 1) * (2 / (2 * ((2 * p.1 : ℕ) : ℝ) + 1)) else 0 := by
  rintro ⟨k, j⟩ h ⟨k', j'⟩ h'
  --> k j : ℕ;  h : ⟨k, j⟩ ∈ rows;  k' j' : ℕ;  h' : ⟨k', j'⟩ ∈ rows
  --> ⊢ (I2 fun q => basis ⟨k, j⟩ q * basis ⟨k', j'⟩ q) = if ⟨k, j⟩ = ⟨k', j'⟩ then 1 / (↑(2 * ⟨k, j⟩.fst + ⟨k, j⟩.snd) + 1) * (2 / (2 * ↑(2 * ⟨k, j⟩.fst) + 1)) else 0
  simp only [rows, mem_sigma, mem_range] at h h'
  --> h : k < nk ∧ j < wide k;  h' : k' < nk ∧ j' < wide k'
  simp only [I2, basis, show ∀ x a b c d : ℝ, x * (a * b * (c * d)) = x * (a * c) * (b * d) by intros; /-> x✝ a✝ b✝ c✝ d✝ : ℝ  ⊢ x✝ * (a✝ * b✝ * (c✝ * d✝)) = x✝ * (a✝ * c✝) * (b✝ * d✝) -/ ring,
    intervalIntegral.integral_mul_const, intervalIntegral.integral_const_mul, LP_orth]
  --> ⊢ ((∫ (x : ℝ) in -1..1, (1 + x) / 2 * (Qp nm (jacobi k j) ((1 + x) / 2) * Qp nm (jacobi k' j') ((1 + x) / 2))) * if 2 * k = 2 * k' then 2 / (2 * ↑(2 * k) + 1) else 0) = if ⟨k, j⟩ = ⟨k', j'⟩ then 1 / (↑(2 * k + j) + 1) * (2 / (2 * ↑(2 * k) + 1)) else 0
  by_cases e : k = k'
  --> e : k = k'
  · subst e
    --> h' : k < nk ∧ j' < wide k
    --> ⊢ ((∫ (x : ℝ) in -1..1, (1 + x) / 2 * (Qp nm (jacobi k j) ((1 + x) / 2) * Qp nm (jacobi k j') ((1 + x) / 2))) * if 2 * k = 2 * k then 2 / (2 * ↑(2 * k) + 1) else 0) = if ⟨k, j⟩ = ⟨k, j'⟩ then … else 0
    rw [(jac F h.1 h.2).orth (jac F h'.1 h'.2) fun e => by rw [Nat.add_left_cancel e]]
    --> ⊢ ((if 2 * k + j = 2 * k + j' then 1 / (↑(2 * k + j) + 1) else 0) * …) = …
    simp
  --> e : ¬k = k'
  · simp [e]

/-- The integrand at one point, from the trial function `u` and its Laplacian `n` there. -/
def LF (ς γ penalty l η s x y u n : ℝ) : ℝ := FF ς (l * penalty) (η * slack) (γ * (s * s * x * (1 - x * y * (x * y)))) u
  (-n + Vf Zc mu kw energy (coupling * scr mu kw (s * x)) s x (x * y) * u)

structure Setting (ς γ : ℝ) : Prop where
  hς : |ς| = 1
  hγ : |γ| ≤ 1
  hZ : 0 ≤ Zc
  hμ : 0 ≤ mu
  hg : |coupling| ≤ 1
  d0 : 0 ≤ slack
  d1 : slack ≤ 0.00001
  fine : inexact ≤ slack
  small : ∀ s ∈ Set.Icc 0 (radius 1), ∀ x ∈ Set.Icc (0 : ℝ) 1, ∀ y ∈ Set.Icc (-1 : ℝ) 1,
    (γ * (s * s * x * (1 - x * y * (x * y)))) ^ 2 ≤ 1 / 4 ∧
    (γ * (s * s * x * (1 - x * y * (x * y)))) ^ 2 ≤ slack * ((potential_size s 1 1 1 ^ 2 + 1) / 1000)

lemma abs_xy {x y : ℝ} (hx : x ∈ Set.Icc (0 : ℝ) 1) (hy : y ∈ Set.Icc (-1 : ℝ) 1) : |x| ≤ 1 ∧ |x * y| ≤ 1 := by
  rw [abs_mul, abs_of_nonneg hx.1]; /-> ⊢ x ≤ 1 ∧ x * |y| ≤ 1 -/ exact ⟨hx.2, mul_le_one₀ hx.2 (abs_nonneg _) (abs_le.2 hy)⟩

lemma setting (F : Facts) {ς γ : ℝ} (h : ς = -1 ∧ γ = 0 ∨ ς = 1 ∧ γ = width) : Setting ς γ := by
  have R := rule F le_rfl
  --> R : Rule (2 * half nrules) (fun j => node (2 * offset nrules + j)) (fun j => weight (2 * offset nrules + j)) slack
  obtain ⟨⟨hZ, hμ, -⟩, -, -, -, -, -, -, -, -, -, ⟨g0, g1, hl, w0, w1, sm⟩, -⟩ := id F
  --> hZ : 0 ≤ Zc;  hμ : 0 ≤ mu;  g0 : 0 ≤ coupling;  g1 : coupling ≤ 1
  --> hl : 1e-2 ≤ penalty_at 1 ∧ slack ≤ 1e-5 ∧ inexact * (1 + penalty_at (-1)) ≤ slack ∧ ∀ j < 2 * penalty_half + 1, 0 ≤ penalty_term j
  --> w0 : 0 ≤ width;  w1 : width ≤ 1;  sm : (width * radius 1 ^ 2) ^ 2 ≤ 1 / 4 ∧ 1000 * width ^ 2 ≤ slack
  obtain ⟨a, b, c⟩ : |ς| = 1 ∧ 0 ≤ γ ∧ γ ≤ width := by rcases h with ⟨rfl, rfl⟩ | ⟨rfl, rfl⟩ <;> simp [w0]
  refine ⟨a, abs_le.2 ⟨by linarith, by linarith⟩, hZ, hμ, abs_le.2 ⟨by linarith, g1⟩, R.d0, hl.2.1, inexact_slack F,
    fun s ⟨s0, s1⟩ x hx y hy => ?_⟩
  --> s : ℝ;  x✝ : s ∈ Set.Icc 0 (radius 1);  x : ℝ;  hx : x ∈ Set.Icc 0 1;  y : ℝ;  hy : y ∈ Set.Icc (-1) 1
  --> s0 : 0 ≤ s;  s1 : s ≤ radius 1
  --> ⊢ (γ * (s * s * x * (1 - x * y * (x * y)))) ^ 2 ≤ 1 / 4 ∧ (γ * (s * s * x * (1 - x * y * (x * y)))) ^ 2 ≤ slack * ((potential_size s 1 1 1 ^ 2 + 1) / 1000)
  have t := sub_nonneg.2 (abs_le_one_iff_mul_self_le_one.1 (abs_xy hx hy).2)
  --> t : 0 ≤ 1 - x * y * (x * y)
  obtain ⟨x0, x1⟩ := hx
  --> x0 : 0 ≤ x;  x1 : x ≤ 1
  have key : ∀ B, s * s ≤ B → (γ * (s * s * x * (1 - x * y * (x * y)))) ^ 2 ≤ (width * (B * 1 * 1)) ^ 2 := fun B h => by
    --> B : ℝ;  h : s * s ≤ B  ⊢ (γ * (s * s * x * (1 - x * y * (x * y)))) ^ 2 ≤ (width * (B * 1 * 1)) ^ 2
    have := (mul_self_nonneg s).trans h
    --> this : 0 ≤ B
    gcongr; /-> ⊢ 1 - x * y * (x * y) ≤ 1 -/ exact sub_le_self _ (mul_self_nonneg _)
  refine ⟨by linarith [key (radius 1 ^ 2) (by nlinarith), sm.1], ?_⟩
  --> ⊢ (γ * (s * s * x * (1 - x * y * (x * y)))) ^ 2 ≤ slack * ((potential_size s 1 1 1 ^ 2 + 1) / 1000)
  have k := key (potential_size s 1 1 1) (by rw [← sub_nonneg, potential_size]; ring_nf; /-> ⊢ 0 ≤ s * 2 + s * Zc * 8 + s ^ 2 + s ^ 2 * |energy| * 2 -/ positivity)
  --> k : (γ * (s * s * x * (1 - x * y * (x * y)))) ^ 2 ≤ (width * (potential_size s 1 1 1 * 1 * 1)) ^ 2
  linear_combination k + potential_size s 1 1 1 ^ 2 * sm.2 / 1000 + R.d0 / 1000

variable {ς γ : ℝ}

lemma Setting.bound (S : Setting ς γ) {s x y : ℝ} (hs : 0 ≤ s) (hx : x ∈ Set.Icc (0 : ℝ) 1) (hy : y ∈ Set.Icc (-1 : ℝ) 1) :
    |Vf Zc mu kw energy (coupling * scr mu kw (s * x)) s x (x * y)| ≤ potential_size s 1 1 1 :=
  Vf_abs S.hZ S.hμ S.hg (by simp) hs hx.1 (abs_xy hx hy).1 (abs_xy hx hy).2

lemma y_level (F : Facts) (S : Setting ς γ) {s x penalty : ℝ} (hl : 0.01 ≤ penalty) (hs : s ∈ Set.Icc 0 (radius 1)) (hx : x ∈ Set.Icc (0 : ℝ) 1)
    (u n : ℕ → ℝ) {kc r e : ℕ} (hk : kc ≤ nk) (hr : r ≤ nrules) (he : e ≤ nell) :
    ∫ y in (-1)..1, LF ς γ penalty 1.8 12 s x y (∑ k ∈ range nk, u k * LP (2 * k) y) (∑ k ∈ range nk, n k * LP (2 * k) y) ≤
    ∑ l ∈ range (half r), 2 * root_weight (offset r + l) * LF ς γ penalty 3 52 s x (node (2 * (offset r + l)))
      (∑ k ∈ range kc, u k * y_value (offset r + l) k) (∑ k ∈ range kc, n k * y_value (offset r + l) k)
    + (error (ellipse e) (2 * half r) 0 (3 * penalty) 1 (∑ k ∈ range kc, |u k| * y_size e k) (∑ k ∈ range kc, |n k| * y_size e k
      + potential_size s 1 (x * cosh (ellipse e)) (max 1 (screen_size s (x * cosh (ellipse e)))) * ∑ k ∈ range kc, |u k| * y_size e k)
    + 11.2 * penalty * ∑ k ∈ range nk, if k < kc then 0 else
      (n k ^ 2 + (potential_size s 1 1 1 ^ 2 + 500000) * u k ^ 2) * (2 / (2 * ((2 * k : ℕ) : ℝ) + 1))) := by
  have d0 := S.d0; have d1 := S.d1
  --> d0 : 0 ≤ slack;  d1 : slack ≤ 1e-5
  have T := posLin_int.trunc (range nk) (· < kc) (e := fun k => LP (2 * k)) (nr := fun k => 2 / (2 * ((2 * k : ℕ) : ℝ) + 1))
    (fun _ => LP_cont _) (fun i _ j _ => by simp [LP_orth]) u n
    (V := fun y => Vf Zc mu kw energy (coupling * scr mu kw (s * x)) s x (x * y)) (o := fun y => γ * (s * s * x * (1 - x * y * (x * y))))
    (by unfold Vf; fun_prop) (by fun_prop) (l := 1.8 * penalty) (η := 12 * slack) (l' := 2.8 * penalty) (η' := 25 * slack) (δ := slack)
    (c := 11.2 * penalty) S.hς (by linarith) (by linarith) (by linarith) (by linarith) (by linarith) (by linarith)
    fun y hy => ⟨S.bound hs.1 hx hy, S.small s hs x hx y hy⟩
  simp only [sum_cut hk] at T
  rw [← add_assoc]
  refine le_trans T (add_le_add ?_ le_rfl)
  --> ⊢ ∫ (t : ℝ) in -1..1, FF ς (2.8 * penalty) (25 * slack) (γ * (s * s * x * (1 - x * t * (x * t)))) (∑ j ∈ range kc, u j * LP (2 * j) t) (-∑ j ∈ range kc, n j * LP (2 * j) t + Vf Zc mu kw energy (coupling * scr mu kw (s * x)) s x (x * t) * ∑ j ∈ range kc, u j * LP (2 * j) t) ≤ … + …
  have ha := ell_pos F he
  --> ha : 0 < ellipse e
  have A : ∀ u : ℕ → ℝ, An (ellipse e) (fun y => ∑ k ∈ range kc, u k * LP (2 * k) y) (∑ k ∈ range kc, |u k| * y_size e k) :=
    fun u => An.sum _ fun k => (An.const le_rfl).mul (An.leg ha _)
  have τ : An (ellipse e) (fun y => x * y) _ := (An.pos hx.1).mul .id
  --> τ : An (ellipse e) (fun y => x * y) (x * ch (ellipse e))
  have Q := (rule F hr).along 0 (rule F hr).big (l := 2.8 * penalty) (η := 25 * slack) (l' := 3 * penalty) (η' := 52 * slack) (E := energy)
    (s := fun _ => s) (X := fun _ => x) (τ := fun y => x * y) ha S.hς.le
    ⟨by linarith, by linarith, by linarith, by linarith, by linarith⟩ S.hγ (.const 1) (.pos zero_le_one)
    (fun y hy => ⟨zero_le_one, le_rfl, (S.small s hs x hx y hy).1⟩) (.const 0) ((IsPol.const 0).congr (by simp)) (A u) (A n)
    (fun E hE => An.vf S.hZ S.hg hE (.pos hs.1) ((An.pos hx.1).mono hx.2) τ
      (.const ((scr_one (k := kw) S.hμ (mul_nonneg hs.1 hx.1)).trans (le_max_left _ _)))
      ((τ.screen mu kw hs.1).mono (le_max_right 1 _)) ((τ.neg.screen mu kw hs.1).mono (le_max_right 1 _))) (by fun_prop) (by fun_prop) (by fun_prop)
  simp only [one_mul, zero_add] at Q
  refine le_trans Q (add_le_add (le_of_eq ?_) le_rfl)
  rw [sum_pairs]
  refine sum_congr rfl fun l _ => ?_
  --> l : ℕ;  x✝ : l ∈ range (half r)  ⊢ (long)
  rw [← add_assoc, ← mul_add]
  generalize offset r + l = h
  --> h : ℕ  ⊢ (long)
  have e1 : (2 * h + 1) / 2 = h := by omega
  have e2 : node (2 * h + 1) = -node (2 * h) := by simp [node, angle, e1]
  simp only [weight, e1, e2, show 2 * h / 2 = h by omega, LP_even, y_value_eq, LF, FF, Vf, mul_neg, neg_neg]
  ring

lemma one_le_ch (a) : 1 ≤ ch a := (Real.one_le_cosh a).trans_eq (Real.cosh_eq a)

lemma x_level (F : Facts) (S : Setting ς γ) {s penalty : ℝ} (hl : 0.01 ≤ penalty) (hs : s ∈ Set.Icc 0 (radius 1)) (u n : ℕ → ℕ → ℝ)
    {W : ℕ → ℕ} {r e : ℕ} (hW : ∀ k, W k ≤ wide k) (hr : r ≤ nrules) (he : e ≤ nell) :
    I2 (fun q => LF ς γ penalty 1.05 2 s q.1 q.2 (dub wide u q.1 q.2) (dub wide n q.1 q.2)) ≤
    ∑ i ∈ range (2 * half r), weight (2 * offset r + i) * x_node (2 * offset r + i) * (∫ y in (-1)..1,
      LF ς γ penalty 1.8 12 s (x_node (2 * offset r + i)) y (dub W u (x_node (2 * offset r + i)) y) (dub W n (x_node (2 * offset r + i)) y))
    + (2 * error (ellipse e) (2 * half r) 0 (1.8 * penalty) ((1 + cosh (ellipse e)) / 2) (∑ k ∈ range nk, ∑ j ∈ range (W k), |u k j| * x_size e k j)
      (∑ k ∈ range nk, ∑ j ∈ range (W k), |n k j| * x_size e k j + potential_size s (cosh (ellipse e)) (cosh (ellipse e))
        (screen_size s (cosh (ellipse e))) * ∑ k ∈ range nk, ∑ j ∈ range (W k), |u k j| * x_size e k j)
    + 6.7 * penalty * ∑ k ∈ range nk, ∑ j ∈ range (wide k), if j < W k then 0 else
      (n k j ^ 2 + (potential_size s 1 1 1 ^ 2 + 500000) * u k j ^ 2) * (1 / (((2 * k + j : ℕ) : ℝ) + 1) * (2 / (2 * ((2 * k : ℕ) : ℝ) + 1)))) := by
  have d0 := S.d0; have d1 := S.d1
  --> d0 : 0 ≤ slack;  d1 : slack ≤ 1e-5
  have T := posLin_I2.trunc rows (fun p => p.2 < W p.1) basis_cont (orth F) (fun p => u p.1 p.2) (fun p => n p.1 p.2)
    (V := fun q => Vf Zc mu kw energy (coupling * scr mu kw (s * q.1)) s q.1 (q.1 * q.2))
    (o := fun q => γ * (s * s * q.1 * (1 - q.1 * q.2 * (q.1 * q.2))))
    (by unfold Vf; fun_prop) (by fun_prop) (l := 1.05 * penalty) (η := 2 * slack) (l' := 1.7 * penalty) (η' := 5 * slack) (δ := slack)
    (c := 6.7 * penalty) S.hς (by linarith) (by linarith) (by linarith) (by linarith) (by linarith) (by linarith)
    fun q hq => ⟨S.bound hs.1 hq.1 hq.2, S.small s hs _ hq.1 _ hq.2⟩
  have cut : ∀ u : ℕ → ℕ → ℝ, dub wide (fun k j => if j < W k then u k j else 0) = dub W u := fun u => by
    --> ⊢ (dub wide fun k j => if j < W k then u k j else 0) = dub W u
    ext x y; /-> x y : ℝ  ⊢ dub wide (fun k j => if j < W k then u k j else 0) x y = dub W u x y -/ simp only [dub, fun k => sum_cut (hW k)]
  simp only [rows_sum, cut] at T
  rw [rows, sum_sigma] at T
  rw [← add_assoc]
  refine le_trans T (add_le_add ?_ le_rfl)
  --> ⊢ (I2 fun t => FF ς (1.7 * penalty) (5 * slack) (γ * (s * s * t.1 * (1 - t.1 * t.2 * (t.1 * t.2)))) (dub W u t.1 t.2) (-dub W n t.1 t.2 + Vf Zc mu kw energy (coupling * scr mu kw (s * t.1)) s t.1 (t.1 * t.2) * dub W u t.1 t.2)) ≤ … + …
  have ha := ell_pos F he
  --> ha : 0 < ellipse e
  have c1 := one_le_ch (ellipse e)
  --> c1 : 1 ≤ ch (ellipse e)
  have X : An (ellipse e) (fun t => (1 + t) / 2) ((1 + ch (ellipse e)) / 2) :=
    ((An.pos zero_le_one).add .id).mul (.pos (c := 2⁻¹) (by norm_num))
  have X' := X.mono (N := ch (ellipse e)) (by linarith)
  --> X' : An (ellipse e) (fun t => (1 + t) / 2) (ch (ellipse e))
  simp only [← intervalIntegral.integral_const_mul]
  --> ⊢ … ≤ (∑ x ∈ range (2 * half r), ∫ (x_1 : ℝ) in -1..1, weight (2 * offset r + x) * x_node (2 * offset r + x) * LF ς γ penalty 1.8 12 s (x_node (2 * offset r + x)) x_1 (dub W u (x_node (2 * offset r + x)) x_1) (dub W n (x_node (2 * offset r + x)) x_1)) + …
  rw [← posLin_int.sum _ fun _ => by unfold LF FF Vf dub; fun_prop,
    show ∀ c : ℝ, 2 * c = ∫ _ in (-1 : ℝ)..1, c by norm_num, ← iadd (by unfold LF FF Vf dub; fun_prop)]
  --> ⊢ … ≤ ∫ (r_1 : ℝ) in -1..1, ∑ i ∈ range (2 * half r), weight (2 * offset r + i) * x_node (2 * offset r + i) * LF ς γ penalty 1.8 12 s (x_node (2 * offset r + i)) r_1 (dub W u (x_node (2 * offset r + i)) r_1) (dub W n (x_node (2 * offset r + i)) r_1) + …
  refine posLin_int.le (fun y hy => ?_) (by unfold FF Vf dub; fun_prop) (by unfold LF FF Vf dub; fun_prop)
  --> y : ℝ;  hy : y ∈ Set.Icc (-1) 1
  --> ⊢ ∫ (x : ℝ) in -1..1, (1 + x) / 2 * (fun t => …) ((1 + x) / 2, y) ≤ ∑ i ∈ range (2 * half r), … * LF ς γ penalty 1.8 12 s (x_node (2 * offset r + i)) y (dub W u (x_node (2 * offset r + i)) y) (dub W n (x_node (2 * offset r + i)) y) + …
  have A : ∀ u : ℕ → ℕ → ℝ, An (ellipse e) (fun t => dub W u ((1 + t) / 2) y) (∑ k ∈ range nk, ∑ j ∈ range (W k), |u k j| * x_size e k j) :=
    fun u => An.sum _ fun k => ((An.sum _ fun j => (An.const le_rfl).mul (An.sum nm fun m => (An.const le_rfl).mul (X.pow m))).mul
      (.const (LP_abs _ (abs_le.2 hy)))).mono (mul_one _).le
  have τ := (X'.mul (.const (abs_le.2 hy))).mono (mul_one _).le
  --> τ : An (ellipse e) (fun t => (1 + t) / 2 * y) (ch (ellipse e))
  have Q := (rule F hr).along 0 (rule F hr).big (l := 1.7 * penalty) (η := 5 * slack) (l' := 1.8 * penalty) (η' := 12 * slack) (E := energy)
    (s := fun _ => s) (X := fun t => (1 + t) / 2) (τ := fun t => (1 + t) / 2 * y) ha S.hς.le
    ⟨by linarith, by linarith, by linarith, by linarith, by linarith⟩ S.hγ
    (((((IsPol.const 1).add .id).smul 2⁻¹).mono (by simp)).congr fun t => by ring) X
    (fun t ht => ⟨(half_mem ht).1, by linarith [ht.2], (S.small s hs _ (half_mem ht) y hy).1⟩) (.const 0) ((IsPol.const 0).congr (by simp)) (A u) (A n)
    (fun E hE => An.vf S.hZ S.hg hE (.pos hs.1) X' τ (An.id.screen mu kw hs.1) (τ.screen mu kw hs.1) (τ.neg.screen mu kw hs.1))
    (by fun_prop) (by fun_prop) (by fun_prop)
  simp only [zero_add] at Q
  exact le_trans Q (add_le_add (le_of_eq (sum_congr rfl fun _ _ => (mul_assoc _ _ _).symm)) le_rfl)

def rmap (F : Facts) : RMap :=
  have h := F.2.2.2.2.2.2.2.2.2.1
  ⟨power, centre, flatness, scale, h.1, h.2.1, h.2.2.1⟩

lemma radius_mem (F : Facts) {t} (h : t ∈ Set.Icc (-1 : ℝ) 1) : radius t ∈ Set.Icc 0 (radius 1) :=
  have p := (rmap F).r_nonneg h.1
  ⟨mul_nonneg (rmap F).hS.le (pow_nonneg p _),
    mul_le_mul_of_nonneg_left (pow_le_pow_left₀ p ((rmap F).r_mono.monotone h.2) _) (rmap F).hS.le⟩

lemma radial_eq (F : Facts) {i} (hi : i < nt) (e a) : radial e i a = (rmap F).F e (Ga a) (node (2 * offset nrules + i)) := by
  have h : sin (t_angle i) ≠ 0 := ((F.2.2.2.1.2 nrules (by omega)).2.1 i hi).2.ne'
  rw [radial, short_eq, RMap.F]
  --> ⊢ euler e (node (2 * offset nrules + i)) (series 0 i a) (series 1 i a) (series 2 i a) = Fe (↑(rmap F).p) (rmap F).t0 (rmap F).g e (node (2 * offset nrules + i)) (Polynomial.eval (node (2 * offset nrules + i)) (Ga a)) (Polynomial.eval (node (2 * offset nrules + i)) (Polynomial.derivative (Ga a))) (Polynomial.eval (node (2 * offset nrules + i)) (Polynomial.derivative (Polynomial.derivative (Ga a))))
  change Fe power centre flatness _ _ _ _ _ = Fe power centre flatness _ _ _ _ _
  --> ⊢ Fe (↑power) centre flatness e (node (2 * offset nrules + i)) (series 0 i a) (series 1 i a) (series 2 i a) = Fe (↑power) centre flatness e (node (2 * offset nrules + i)) … … …
  rw [show node (2 * offset nrules + i) = cos (t_angle i) from rfl]
  --> ⊢ Fe (↑power) centre flatness e (cos (t_angle i)) (series 0 i a) (series 1 i a) (series 2 i a) = Fe (↑power) centre flatness e (cos (t_angle i)) (Polynomial.eval (cos (t_angle i)) (Ga a)) (Polynomial.eval (cos (t_angle i)) (Polynomial.derivative (Ga a))) (Polynomial.eval (cos (t_angle i)) …)
  simp only [Ga, map_sum, map_smul, Polynomial.eval_finsetSum, Polynomial.eval_smul, smul_eq_mul,
    fun l => (cheb_vals l h).1, fun l => (cheb_vals l h).2.1, fun l => (cheb_vals l h).2.2]
  --> ⊢ … = Fe (↑power) centre flatness e (cos (t_angle i)) (∑ x ∈ range nl, cheb a x * cos (↑x * t_angle i)) (∑ x ∈ range nl, cheb a x * (↑x * sin (↑x * t_angle i) / sin (t_angle i))) (∑ x ∈ range nl, cheb a x * ((cos (t_angle i) * (↑x * sin (↑x * t_angle i) / sin (t_angle i)) - ↑x * (↑x * cos (↑x * t_angle i))) / sin (t_angle i) ^ 2))
  rfl

lemma shell_le (F : Facts) (h : ς = -1 ∧ γ = 0 ∨ ς = 1 ∧ γ = width) {i} (hi : i < nt) :
    I2 (fun q => LF ς γ (penalty_at (node (2 * offset nrules + i))) 1.05 2 (radius (node (2 * offset nrules + i))) q.1 q.2
      (dub wide (Xc (rmap F) (node (2 * offset nrules + i)) 0) q.1 q.2) (dub wide (Kc (rmap F) (node (2 * offset nrules + i))) q.1 q.2))
    ≤ ς * (expected i - γ * expected_norm i) + shell i := by
  have S := setting F h
  --> S : Setting ς γ
  unfold shell
  extract_lets s penalty big x0 G X C g w tau value U N yb xb gain ye integrand integral Rx xe miss
  --> s penalty big : ℝ;  x0 G : ℕ;  X C g : ℕ → ℕ → ℕ → ℝ;  w : ℕ → ℝ;  tau : ℕ → ℕ → ℝ
  --> value : ℕ → ℕ → ℕ → ℝ;  U N yb : ℕ → ℕ → ℝ;  xb : ℕ → ℝ;  gain : ℝ;  ye : ℕ → ℝ
  --> integrand : ℕ → ℕ → ℕ → ℝ;  integral : ℕ → ℝ;  Rx xe miss : ℝ
  --> ⊢ … ≤ … + (max (-miss) (miss + width * (expected_norm i - integral 1)) + integral 2 + ∑ n ∈ range G, weight (x0 + n) * x_node (x0 + n) * ye n + xe)
  have hp : 0.01 ≤ penalty := penalty_ge F (cos_le_one _)
  have hs : s ∈ Set.Icc 0 (radius 1) := radius_mem F (cos_mem_Icc _)
  have hx : ∀ n, x_node n ∈ Set.Icc (0 : ℝ) 1 := fun n => half_mem (cos_mem_Icc _)
  have hX : ∀ k j e, X k j e = Xc (rmap F) (node (2 * offset nrules + i)) e k j := by simp only [X, radial_eq F hi, Xc, implies_true]
  have C0 : C 0 = Xc (rmap F) (node (2 * offset nrules + i)) 0 := by simp only [C, short_eq, if_true, hX]
  have C1 : C 1 = Kc (rmap F) (node (2 * offset nrules + i)) := by simp only [C, short_eq, one_ne_zero, if_false, hX]; /-> ⊢ (fun k j => ∑ x ∈ range 3, ∑ x_1 ∈ range 7, if x_1 ≤ j + (2 * x + 1) ∧ j + (2 * x + 1) - x_1 < source k x then ∑ x_2 ∈ range 3, band k x (j + (2 * x + 1) - x_1) x_1 x_2 * Xc (rmap F) (node (2 * offset nrules + i)) x_2 (k + 1 - x) (j + (2 * x + 1) - x_1) else 0) = … -/ rfl
  rw [← C0, ← C1]
  --> ⊢ (I2 fun q => LF ς γ … 1.05 2 … q.1 q.2 (dub wide (C 0) q.1 q.2) (dub wide (C 1) q.1 q.2)) ≤ …
  have hr : x_rule i ≤ nrules := min_le_right _ _
  have a : _ ≤ _ + xe := x_level F S hp hs (C 0) (C 1) (W := keep i) (e := x_ellipse i) (fun _ => min_le_right _ _) hr (min_le_right _ _)
  have b : ∀ n ∈ range G, weight (x0 + n) * x_node (x0 + n) * (∫ y in (-1)..1,
      LF ς γ penalty 1.8 12 s (x_node (x0 + n)) y (dub (keep i) (C 0) (x_node (x0 + n)) y) (dub (keep i) (C 1) (x_node (x0 + n)) y)) ≤
      weight (x0 + n) * x_node (x0 + n) * (∑ l ∈ range (half (y_rule i n)), 2 * root_weight (offset (y_rule i n) + l)
        * (ς * integrand 0 n l + -(ς * γ) * integrand 1 n l + integrand 2 n l) + ye n) := by
    intro n hn
    --> n : ℕ;  hn : n ∈ range G
    rw [mem_range] at hn
    --> hn : n < G
    refine mul_le_mul_of_nonneg_left ?_ (mul_nonneg ((rule F hr).pos n hn) (hx _).1)
    --> ⊢ ∫ (y : ℝ) in -1..1, LF ς γ penalty 1.8 12 s (x_node (x0 + n)) y (dub (keep i) (C 0) (x_node (x0 + n)) y) (dub (keep i) (C 1) (x_node (x0 + n)) y) ≤ ∑ l ∈ range (half (y_rule i n)), 2 * root_weight (offset (y_rule i n) + l) * (ς * integrand 0 n l + -(ς * γ) * integrand 1 n l + integrand 2 n l) + ye n
    have e : ∀ c y, dub (keep i) (C c) (x_node (x0 + n)) y = ∑ k ∈ range nk, g n k c * LP (2 * k) y := fun c y => by
      --> c : ℕ;  y : ℝ  ⊢ dub (keep i) (C c) (x_node (x0 + n)) y = ∑ k ∈ range nk, g n k c * LP (2 * k) y
      refine sum_congr rfl fun k hk => ?_
      --> k : ℕ;  hk : k ∈ range nk
      --> ⊢ (∑ j ∈ range (keep i k), C c k j * Qp nm (jacobi k j) (x_node (x0 + n))) * LP (2 * k) y = g n k c * LP (2 * k) y
      simp only [g, short_eq]
      --> ⊢ … = (∑ j ∈ range (keep i k), C c k j * x_value (x0 + n) (row k + j)) * LP (2 * k) y
      refine congrArg (· * _) (sum_congr rfl fun j hj => ?_)
      --> j : ℕ;  hj : j ∈ range (keep i k)
      --> ⊢ C c k j * Qp nm (jacobi k j) (x_node (x0 + n)) = C c k j * x_value (x0 + n) (row k + j)
      have : _ ≤ cap (x0 + n) := F.2.2.2.2.2.2.1 i hi n hn
      --> this : cap (2 * offset (x_rule i)) ≤ cap (x0 + n)
      rw [mem_range, keep] at hj
      --> hj : j < min (min (x_keep k (x_plan i 2)) (cap (2 * offset (x_rule i)) - 2 * k)) (wide k)
      rw [x_value_eq F (mem_range.1 hk) j (by omega) (by omega)]
    simp only [e]
    --> ⊢ ∫ (y : ℝ) in -1..1, LF ς γ penalty 1.8 12 s (x_node (x0 + n)) y (∑ k ∈ range nk, g n k 0 * LP (2 * k) y) (∑ k ∈ range nk, g n k 1 * LP (2 * k) y) ≤ …
    have y : _ ≤ _ + ye n := y_level F S hp hs (hx (x0 + n)) (g n · 0) (g n · 1) (kc := y_keep i n) (r := y_rule i n) (e := y_ellipse i n)
      (min_le_right _ _) (min_le_right _ _) (min_le_right _ _)
    refine y.trans (add_le_add (le_of_eq (sum_congr rfl fun l hl => congrArg _ ?_)) le_rfl)
    --> l : ℕ;  hl : l ∈ range (half (y_rule i n))
    --> ⊢ LF ς γ penalty 3 52 s (x_node (x0 + n)) (node (2 * (offset (y_rule i n) + l))) (∑ k ∈ range (y_keep i n), g n k 0 * y_value (offset (y_rule i n) + l) k) (∑ k ∈ range (y_keep i n), g n k 1 * y_value (offset (y_rule i n) + l) k) = … + integrand 2 n l
    simp only [integrand, U, N, mem_range.1 hl, if_true, one_ne_zero, OfNat.ofNat_ne_zero, OfNat.ofNat_ne_one, if_false, value, tau, short_eq, w,
      LF, FF, show local_potential = Vf Zc mu kw energy from rfl, show screen = scr mu kw from rfl]
    ring
  refine a.trans ((add_le_add (sum_le_sum b) le_rfl).trans ?_)
  --> ⊢ ∑ i_1 ∈ range G, weight (x0 + i_1) * x_node (x0 + i_1) * (∑ l ∈ range (half (y_rule i i_1)), 2 * root_weight (offset (y_rule i i_1) + l) * (ς * integrand 0 i_1 l + -(ς * γ) * integrand 1 i_1 l + integrand 2 i_1 l) + ye i_1) + xe ≤ …
  have e : ∑ n ∈ range G, weight (x0 + n) * x_node (x0 + n) * (∑ l ∈ range (half (y_rule i n)), 2 * root_weight (offset (y_rule i n) + l)
        * (ς * integrand 0 n l + -(ς * γ) * integrand 1 n l + integrand 2 n l) + ye n)
      = ς * integral 0 + -(ς * γ) * integral 1 + integral 2 + ∑ n ∈ range G, weight (x0 + n) * x_node (x0 + n) * ye n := by
    simp only [integral, mul_add, sum_add_distrib, mul_left_comm _ ς, mul_left_comm _ (-(ς * γ)), ← mul_sum]
  rw [e]
  --> ⊢ ς * integral 0 + -(ς * γ) * integral 1 + integral 2 + … + xe ≤ ς * (expected i - γ * expected_norm i) + (max (-miss) (miss + width * (expected_norm i - integral 1)) + integral 2 + ∑ n ∈ range G, weight (x0 + n) * x_node (x0 + n) * ye n + xe)
  have m : miss = integral 0 - expected i := rfl
  clear_value miss integral xe ye
  have m1 := le_max_left (-miss) (miss + width * (expected_norm i - integral 1))
  --> m1 : -miss ≤ max (-miss) (miss + width * (expected_norm i - integral 1))
  have m2 := le_max_right (-miss) (miss + width * (expected_norm i - integral 1))
  --> m2 : miss + width * (expected_norm i - integral 1) ≤ max (-miss) (miss + width * (expected_norm i - integral 1))
  rcases h with ⟨rfl, rfl⟩ | ⟨rfl, rfl⟩ <;> linarith only [m, m1, m2]

lemma real_part_eq (n : ℕ) (x y : ℝ) : ∀ a b, real_part n a b x y = ((⟨a, b⟩ : ℂ) * ⟨x, y⟩ ^ n).re := by
  induction n with
  --> ⊢ ∀ (a b : ℝ), real_part 0 a b x y = ({ re := a, im := b } * { re := x, im := y } ^ 0).re
  | zero => intro a b; rw [real_part]; /-> a b : ℝ  ⊢ (if 0 = 0 then a else real_part (0 - 1) (a * x - b * y) (a * y + b * x) x y) = … -/ simp
  --> ih : ∀ (a b : ℝ), real_part n a b x y = ({ re := a, im := b } * { re := x, im := y } ^ n).re
  --> ⊢ ∀ (a b : ℝ), real_part (n + 1) a b x y = ({ re := a, im := b } * { re := x, im := y } ^ (n + 1)).re
  | succ n ih => intro a b; rw [real_part, if_neg (by omega), pow_succ', ← mul_assoc]; /-> a b : ℝ  ⊢ real_part (n + 1 - 1) (a * x - b * y) (a * y + b * x) x y = ({ re := a, im := b } * { re := x, im := y } * { re := x, im := y } ^ n).re -/ exact ih _ _

lemma on_ellipse (F : Facts) : An (ellipse nell) radius s_size ∧
    ∀ ξ ∈ Set.Icc (0 : ℝ) 1, An (ellipse nell) (fun t => scr mu kw (radius t * ξ)) (exp growth) := by
  obtain ⟨a, b, c⟩ := F.2.2.2.2.2.2.2.2.1
  --> a : 0 < ngrid;  b : 0 ≤ growth;  c : ∀ j < ngrid, excess_at (2 * π * ↑j / ↑ngrid) ≤ 0
  refine (rmap F).ellipse a b fun j hj => ?_
  --> j : ℕ;  hj : j < ngrid  ⊢ (long)
  have h := c j hj
  --> h : excess_at (2 * π * ↑j / ↑ngrid) ≤ 0  ⊢ (long)
  generalize 2 * π * j / ngrid = θ at h
  --> θ : ℝ;  h : excess_at θ ≤ 0  ⊢ (long)
  unfold excess_at at h
  --> h : (have x := cos θ * t_cosh - centre; have y := -sin θ * t_sinh; excess ((x ^ 3 + (1 + centre) ^ 3) / 3 - x * y * y + flatness * (1 + centre + x)) (x * x * y - y ^ 3 / 3 + flatness * y)) ≤ 0
  --> ⊢ (long)
  extract_lets x y at h
  --> x y : ℝ
  --> h : excess ((x ^ 3 + (1 + centre) ^ 3) / 3 - x * y * y + flatness * (1 + centre + x)) (x * x * y - y ^ 3 / 3 + flatness * y) ≤ 0
  --> ⊢ (long)
  obtain ⟨h1, h2⟩ := max_le_iff.1 h
  --> h1 : scale * (√(((x ^ 3 + (1 + centre) ^ 3) / 3 - x * y * y + flatness * (1 + centre + x)) * ((x ^ 3 + (1 + centre) ^ 3) / 3 - x * y * y + flatness * (1 + centre + x)) + (x * x * y - y ^ 3 / 3 + flatness * y) * (x * x * y - y ^ 3 / 3 + flatness * y)) + 4 * π * t_cosh / ↑ngrid * d_size) ^ power - s_size ≤ 0
  --> ⊢ (long)
  rw [sub_nonpos] at h1 h2
  --> h1 : … ≤ s_size  ⊢ (long)
  refine ⟨⟨(x ^ 3 + (1 + centre) ^ 3) / 3 - x * y * y + flatness * (1 + centre + x), x * x * y - y ^ 3 / 3 + flatness * y⟩, ?_, h1,
    fun κ hκ => le_trans (mul_le_mul_of_nonneg_left (add_le_add ?_ le_rfl) (rmap F).hS.le) h2⟩
  --> ⊢ { re := (x ^ 3 + (1 + centre) ^ 3) / 3 - x * y * y + flatness * (1 + centre + x), im := x * x * y - y ^ 3 / 3 + flatness * y } = ((Complex.cos (↑θ + ↑(ellipse nell) * Complex.I) - ↑(rmap F).t0) ^ 3 + (1 + ↑(rmap F).t0) ^ 3) / 3 + ↑(rmap F).g * (1 + Complex.cos (↑θ + ↑(ellipse nell) * Complex.I))
  · have e : Complex.cos (θ + ellipse nell * Complex.I) = x + centre + y * Complex.I := by
      rw [Complex.cos_add_mul_I]; simp only [x, y, t_cosh, t_sinh, cosh, Complex.cosh, Complex.sinh]; push_cast; /-> ⊢ Complex.cos ↑θ * ((Complex.exp ↑(ellipse nell) + Complex.exp (-↑(ellipse nell))) / 2) - Complex.sin ↑θ * ((Complex.exp ↑(ellipse nell) - Complex.exp (-↑(ellipse nell))) / 2) * Complex.I = Complex.cos ↑θ * ((Complex.exp ↑(ellipse nell) + Complex.exp (-↑(ellipse nell))) / 2) - ↑centre + ↑centre + -Complex.sin ↑θ * ((Complex.exp ↑(ellipse nell) - Complex.exp (-↑(ellipse nell))) / 2) * Complex.I -/ ring
    rw [e, Complex.mk_eq_add_mul_I]; simp only [rmap]; push_cast
    --> ⊢ (↑x ^ 3 + (1 + ↑centre) ^ 3) / 3 - ↑x * ↑y * ↑y + ↑flatness * (1 + ↑centre + ↑x) + (↑x * ↑x * ↑y - ↑y ^ 3 / 3 + ↑flatness * ↑y) * Complex.I = ((↑x + ↑centre + ↑y * Complex.I - ↑centre) ^ 3 + (1 + ↑centre) ^ 3) / 3 + ↑flatness * (1 + (↑x + ↑centre + ↑y * Complex.I))
    linear_combination -(x * y ^ 2 + y ^ 3 * Complex.I / 3) * Complex.I_sq
  --> κ : ℝ;  hκ : κ = kw ∨ κ = -kw  ⊢ (long)
  · rw [← real_part_eq]; rcases hκ with rfl | rfl
    exacts [le_max_left _ _, le_max_right _ _]

@[fun_prop] lemma penalty_cont : Continuous penalty_at := by unfold penalty_at; /-> ⊢ Continuous fun t => ∑ j ∈ range (2 * penalty_half + 1), penalty_term j * ((1 - t) / 2) ^ j -/ fun_prop

lemma total (F : Facts) (h : ς = -1 ∧ γ = 0 ∨ ς = 1 ∧ γ = width) :
    (rmap F).I3 (fun t x y => LF ς γ (penalty_at t) 1 0 (radius t) x y ((rmap F).U nk nm Gp t x y) ((rmap F).Kn nk nm Gp t x y))
      ≤ ς * (mean - γ * norm) + spread := by
  have S := setting F h
  --> S : Setting ς γ
  have d0 := S.d0; have d1 := S.d1
  --> d0 : 0 ≤ slack;  d1 : slack ≤ 1e-5
  have R := fine_rule F le_rfl
  --> R : Rule (2 * half nrules) (fun j => node (2 * offset nrules + j)) (fun j => weight (2 * offset nrules + j)) inexact
  have ha := ell_pos F le_rfl
  --> ha : 0 < ellipse nell
  obtain ⟨as, aw⟩ := on_ellipse F
  --> as : An (ellipse nell) radius s_size
  --> aw : ∀ ξ ∈ Set.Icc 0 1, An (ellipse nell) (fun t => scr mu kw (radius t * ξ)) (rexp growth)
  have deg : nl + penalty_half + 16 ≤ 2 * half nrules := F.2.2.2.2.2.2.2.2.2.1.2.2.2
  have sh := fun i => shell_le F h (i := i)
  --> sh : ∀ i < nt, (I2 fun q => LF ς γ (penalty_at (node (2 * offset nrules + i))) 1.05 2 (radius (node (2 * offset nrules + i))) q.1 q.2 (dub wide (Xc (rmap F) (node (2 * offset nrules + i)) 0) q.1 q.2) (dub wide (Kc (rmap F) (node (2 * offset nrules + i))) q.1 q.2)) ≤ ς * (expected i - γ * expected_norm i) + shell i
  set M := rmap F
  --> ⊢ (M.I3 fun t x y => LF ς γ (penalty_at t) 1 0 (radius t) x y (M.U nk nm Gp t x y) (M.Kn nk nm Gp t x y)) ≤ ς * (mean - γ * norm) + spread
  have cr : Continuous radius := M.s_cont
  have c1 := one_le_ch (ellipse nell)
  --> c1 : 1 ≤ ch (ellipse nell)
  have at0 : An (ellipse nell) (fun t => t - centre) _ := An.id.sub (.const le_rfl)
  --> at0 : An (ellipse nell) (fun t => t - centre) (ch (ellipse nell) + |centre|)
  have ad : An (ellipse nell) M.d d_size := (at0.pow 2).add (.pos M.hg.le)
  have ar : An (ellipse nell) (fun t => M.r t * M.d t) w_size := ((((at0.pow 3).add (.const le_rfl)).mul (.pos (c := 3⁻¹) (by norm_num))).add
    ((An.pos M.hg.le).mul ((An.pos zero_le_one).add .id))).mul ad
  have br : ∀ t ∈ Set.Icc (-1 : ℝ) 1, M.r t * M.d t ≤ w_size := fun t ht => by
    --> t : ℝ;  ht : t ∈ Set.Icc (-1) 1  ⊢ M.r t * M.d t ≤ w_size
    have g : 0 < flatness := M.hg
    have u : t ≤ t_cosh := ht.2.trans c1
    have v : |t - centre| ≤ t_cosh + |centre| := (abs_sub _ _).trans (add_le_add ((abs_le.2 ht).trans c1) le_rfl)
    have p : 0 < t_cosh := ch_pos _
    refine mul_le_mul (add_le_add (div_le_div_of_nonneg_right (add_le_add ?_ (le_abs_self _)) (by norm_num))
      (mul_le_mul_of_nonneg_left (by linarith) g.le)) (add_le_add (sq_le_sq' (abs_le.1 v).1 (abs_le.1 v).2) le_rfl) (M.d_pos t).le (by positivity)
    --> ⊢ (t - M.t0) ^ 3 ≤ (t_cosh + |centre|) ^ 3
    exact (Odd.strictMono_pow (by decide)).monotone (abs_le.1 v).2
  obtain ⟨Y, hY⟩ : ∃ Y : ℕ → ℝ × ℝ → ℝ, Y = fun a q => ∑ p ∈ rows, (if p.2 < used p.1 then coef (row p.1 + p.2) a else 0) * basis p q := ⟨_, rfl⟩
  have cY : ∀ a, Continuous (Y a) := fun a => by rw [hY]; /-> a : ℕ  ⊢ Continuous ((fun a q => ∑ p ∈ rows, (if p.snd < used p.fst then coef (row p.fst + p.snd) a else 0) * basis p q) a) -/ fun_prop
  have nY : ∀ a, I2 (fun q => Y a q ^ 2) = angular_norm a := fun a => by
    --> a : ℕ  ⊢ (I2 fun q => Y a q ^ 2) = angular_norm a
    simp only [pow_two, hY, posLin_I2.parseval rows basis_cont (orth F), angular_norm]; /-> ⊢ ∑ i ∈ rows, ((if i.snd < used i.fst then coef (row i.fst + i.snd) a else 0) * if i.snd < used i.fst then coef (row i.fst + i.snd) a else 0) * (1 / (↑(2 * i.fst + i.snd) + 1) * (2 / (2 * ↑(2 * i.fst) + 1))) = ∑ x ∈ range nk, ∑ x_1 ∈ range (wide x), ((if x_1 < used x then coef (row x + x_1) a else 0) * if x_1 < used x then coef (row x + x_1) a else 0) * (1 / (↑(2 * x + x_1) + 1) * (2 / (2 * ↑(2 * x) + 1))) -/ rw [rows, sum_sigma]
  have pX : ∀ e k j, IsPol (nl + 12) fun t => Xc M t e k j := fun e k j => by
    --> e k j : ℕ  ⊢ IsPol (nl + 12) fun t => Xc M t e k j
    unfold Xc; split_ifs
    --> h✝ : j < used k  ⊢ IsPol (nl + 12) fun t => ∑ a ∈ range na, coef (row k + j) a * M.F e (Ga a) t
    · exact .sum _ fun a _ => .smul (M.F_poly e (Polynomial.natDegree_sum_le_of_forall_le _ _ fun l hl =>
        (Polynomial.natDegree_smul_le _ _).trans (by simpa using (mem_range.1 hl).le))) _
    --> h✝ : ¬j < used k  ⊢ IsPol (nl + 12) fun t => 0
    · exact .const 0
  have pK : ∀ k j, IsPol (nl + 12) fun t => Kc M t k j := fun k j => .sum _ fun i _ => .sum _ fun b _ => by
    --> k j i : ℕ;  x✝¹ : i < 3;  b : ℕ;  x✝ : b < 7
    --> ⊢ IsPol (nl + 12) fun t => if b ≤ j + (2 * i + 1) ∧ j + (2 * i + 1) - b < source k i then ∑ e ∈ range 3, band k i (j + (2 * i + 1) - b) b e * Xc M t e (k + 1 - i) (j + (2 * i + 1) - b) else 0
    split_ifs
    --> h✝ : b ≤ j + (2 * i + 1) ∧ j + (2 * i + 1) - b < source k i  ⊢ IsPol (nl + 12) fun t => …
    exacts [.sum _ fun e _ => (pX _ _ _).smul _, .const 0]
  have pD : ∀ {c : ℝ → ℕ → ℕ → ℝ}, (∀ k j, IsPol (nl + 12) (c · k j)) → ∀ x y, IsPol (2 * half nrules - penalty_half - 4) fun t => dub wide (c t) x y :=
    fun h x y => .sum _ fun k _ => ((IsPol.sum _ fun j _ => (h k j).mul (.const (n := 0) _)).mul (.const (n := 0) _)).mono (by omega)
  obtain ⟨T, hT⟩ : ∃ T, T = t_factor := ⟨_, rfl⟩
  have pL : IsPol (2 * penalty_half) penalty_at := .sum _ fun j hj => .smul (.mono (n := j) (by
    --> j : ℕ;  hj : j < 2 * penalty_half + 1  ⊢ IsPol j fun t => ((1 - t) / 2) ^ j
    clear hj
    induction j with
    --> ⊢ IsPol 0 fun t => ((1 - t) / 2) ^ 0
    | zero => exact .const 1
    --> ih : IsPol j fun t => ((1 - t) / 2) ^ j  ⊢ IsPol (j + 1) fun t => ((1 - t) / 2) ^ (j + 1)
    | succ j ih => exact (ih.mul (((IsPol.const 1).sub .id).smul 2⁻¹)).congr fun t => by ring) (by omega)) _
  have aL : An (ellipse nell) penalty_at (penalty_at (-t_cosh)) :=
    (An.sum (2 * penalty_half + 1) fun j => (An.const (c := penalty_term j) le_rfl).mul
      ((((An.pos zero_le_one).sub .id).mul (.pos (c := 2⁻¹) (by norm_num))).pow j)).mono (sum_le_sum fun j hj => by
        --> j : ℕ;  hj : j ∈ range (2 * penalty_half + 1)
        --> ⊢ |penalty_term j| * ((1 + ch (ellipse nell)) * 2⁻¹) ^ j ≤ penalty_term j * ((1 - -t_cosh) / 2) ^ j
        rw [abs_of_nonneg (F.2.2.2.2.2.2.2.2.2.2.1.2.2.1.2.2.2 j (mem_range.1 hj)), sub_neg_eq_add]; /-> ⊢ penalty_term j * ((1 + ch (ellipse nell)) * 2⁻¹) ^ j ≤ penalty_term j * ((1 + t_cosh) / 2) ^ j -/ exact le_rfl)
  have key := posLin_I2.le
    (f := fun q => ∫ t in (-1)..1, M.r t * M.d t * LF ς γ (penalty_at t) 1 0 (radius t) q.1 q.2 (M.U nk nm Gp t q.1 q.2) (M.Kn nk nm Gp t q.1 q.2))
    (g := fun q => ∑ i ∈ range nt, t_weight i * LF ς γ (penalty_at (node (2 * offset nrules + i))) 1.05 2 (radius (node (2 * offset nrules + i))) q.1 q.2
      (dub wide (Xc M (node (2 * offset nrules + i)) 0) q.1 q.2) (dub wide (Kc M (node (2 * offset nrules + i))) q.1 q.2)
      + T * na * ∑ a ∈ range na, radial_size a ^ 2 * Y a q ^ 2) (by
      rintro ⟨x, y⟩ ⟨hx, hy⟩
      --> x y : ℝ;  hx : (x, y).1 ∈ Set.Icc 0 1;  hy : (x, y).2 ∈ Set.Icc (-1) 1  ⊢ (long)
      dsimp only at hx hy ⊢
      --> hx : x ∈ Set.Icc 0 1;  hy : y ∈ Set.Icc (-1) 1
      --> ⊢ ∫ (t : ℝ) in -1..1, M.r t * M.d t * … ≤ ∑ i ∈ range nt, t_weight i * LF ς γ (penalty_at (node (2 * offset nrules + i))) 1.05 2 (radius (node (2 * offset nrules + i))) x y (dub wide (Xc M (node (2 * offset nrules + i)) 0) x y) (dub wide (Kc M (node (2 * offset nrules + i))) x y) + T * ↑na * ∑ a ∈ range na, radial_size a ^ 2 * Y a (x, y) ^ 2
      have o : An (ellipse nell) (fun t => 1 - t) _ := (An.pos zero_le_one).sub .id
      --> o : An (ellipse nell) (fun t => 1 - t) (1 + ch (ellipse nell))
      have aF : ∀ a, An (ellipse nell) (M.F 0 (Ga a)) (radial_size a) := fun a =>
        ((ad.pow 4).mul ((o.mul o).mul (An.sum nl fun l => (An.const (c := cheb a l) le_rfl).mul (An.cheb l)))).congr fun t => by
          --> a : ℕ;  t : ℝ
          --> ⊢ M.d t ^ 4 * ((1 - t) * (1 - t) * ∑ i ∈ range nl, cheb a i * Polynomial.eval t (Polynomial.Chebyshev.T ℝ ↑i)) = M.F 0 (Ga a) t
          simp only [M.F_zero, Ga, Polynomial.eval_finsetSum, Polynomial.eval_smul, smul_eq_mul]
      have aU : An (ellipse nell) (fun t => dub wide (Xc M t 0) x y) (∑ a ∈ range na, |Y a (x, y)| * radial_size a) :=
        (An.sum na fun a => (An.const le_rfl).mul (aF a)).congr fun t => by
          --> t : ℝ  ⊢ ∑ i ∈ range na, Y i (x, y) * M.F 0 (Ga i) t = dub wide (Xc M t 0) x y
          refine Eq.trans ?_ (rows_sum (fun p => Xc M t 0 p.1 p.2) (x, y))
          --> ⊢ ∑ i ∈ range na, Y i (x, y) * M.F 0 (Ga i) t = ∑ p ∈ rows, Xc M t 0 p.fst p.snd * basis p (x, y)
          simp only [hY, sum_mul, Xc]; rw [sum_comm]
          --> ⊢ ∑ y_1 ∈ rows, ∑ x_1 ∈ range na, (if y_1.snd < used y_1.fst then coef (row y_1.fst + y_1.snd) x_1 else 0) * basis y_1 (x, y) * M.F 0 (Ga x_1) t = ∑ p ∈ rows, (if p.snd < used p.fst then ∑ a ∈ range na, coef (row p.fst + p.snd) a * M.F 0 (Ga a) t else 0) * basis p (x, y)
          refine sum_congr rfl fun p _ => ?_
          --> p : (_ : ℕ) × ℕ;  x✝ : p ∈ rows
          --> ⊢ ∑ x_1 ∈ range na, (if p.snd < used p.fst then coef (row p.fst + p.snd) x_1 else 0) * basis p (x, y) * M.F 0 (Ga x_1) t = …
          split_ifs
          --> h✝ : p.snd < used p.fst
          --> ⊢ ∑ x_1 ∈ range na, coef (row p.fst + p.snd) x_1 * basis p (x, y) * M.F 0 (Ga x_1) t = (∑ a ∈ range na, …) * basis p (x, y)
          · rw [sum_mul]; /-> ⊢ … = ∑ i ∈ range na, coef (row p.fst + p.snd) i * M.F 0 (Ga i) t * basis p (x, y) -/ exact sum_congr rfl fun _ _ => by ring
          --> h✝ : ¬p.snd < used p.fst
          --> ⊢ ∑ x_1 ∈ range na, 0 * basis p (x, y) * M.F 0 (Ga x_1) t = 0 * basis p (x, y)
          · simp
      obtain ⟨x1, τ1⟩ := abs_xy hx hy
      --> x1 : |x| ≤ 1;  τ1 : |x * y| ≤ 1
      obtain ⟨τa, τb⟩ := abs_le.1 τ1
      --> τa : -1 ≤ x * y;  τb : x * y ≤ 1
      have aV := fun E (hE : |E| ≤ |energy| + 1) => An.vf S.hZ S.hg hE as (.const x1) (.const τ1) (aw x hx)
        (aw _ ⟨by linarith, by linarith⟩) (aw _ ⟨by linarith, by linarith⟩)
      --> aV : ∀ (E : ℝ), |E| ≤ |energy| + 1 → An (ellipse nell) (fun t => Vf Zc mu kw E (coupling * scr mu kw (radius t * x)) (radius t) x (x * y)) (Vb Zc (|energy| + 1) s_size 1 1 (rexp growth))
      have f0 := R.d0; have f1 := S.fine
      --> f0 : 0 ≤ inexact;  f1 : inexact ≤ slack
      have w0 : ∀ t ∈ Set.Icc (-1 : ℝ) 1, 0 ≤ M.r t * M.d t := fun t ht => mul_nonneg (M.r_nonneg ht.1) (M.d_pos t).le
      have l0 : ∀ t ∈ Set.Icc (-1 : ℝ) 1, 0 ≤ penalty_at t := fun t ht => by linarith [penalty_ge F ht.2]
      have Q1 := R.along penalty_half (by omega) (l := 0) (η := 0) (l' := 0.00002) (η' := 2 * inexact) (E := energy)
        (s := radius) (X := fun _ => x) (τ := fun _ => x * y) ha S.hς.le ⟨le_rfl, le_rfl, by linarith, by linarith, by linarith⟩ S.hγ
        ((M.polys.1.mul M.polys.2).mono (by omega)) ar (fun t ht => ⟨w0 t ht, br t ht, (S.small _ (radius_mem F ht) x hx y hy).1⟩)
        ((pD pK x y).smul (-1)) ((pD (pX 0) x y).mul ((pD pK x y).smul (-1))) aU (.pos le_rfl) aV cr (by fun_prop) (by fun_prop)
      have Q2 := R.along penalty_half (by omega) (ς := 0) (l := 1) (η := 0) (l' := 1.045) (η' := 2 * inexact) (E := energy)
        (s := radius) (X := fun _ => x) (τ := fun _ => x * y) ha (by simp) ⟨zero_le_one, le_rfl, by linarith, by linarith, by linarith⟩ S.hγ
        (((M.polys.1.mul M.polys.2).mul pL).mono (by omega)) (ar.mul aL) (fun t ht => ⟨mul_nonneg (w0 t ht) (l0 t ht),
          mul_le_mul (br t ht) (penalty_anti F ((neg_le_neg c1).trans ht.1) ht.2) (l0 t ht) ar.nonneg, (S.small _ (radius_mem F ht) x hx y hy).1⟩)
        ((pD pK x y).smul (-1)) ((pD (pX 0) x y).mul ((pD pK x y).smul (-1))) aU (.pos le_rfl) aV cr (by fun_prop) (by fun_prop)
      have Q := add_le_add Q1 Q2
      have cU := aU.cont; have cK := (pD pK x y).cont
      --> cU : Continuous fun t => dub wide (Xc M t 0) x y;  cK : Continuous fun t => dub wide (Kc M t) x y
      simp only [U_eq, Kn_eq F]
      --> ⊢ ∫ (t : ℝ) in -1..1, M.r t * M.d t * LF ς γ (penalty_at t) 1 0 (radius t) x y (dub wide (Xc M t 0) x y) (dub wide (Kc M t) x y) ≤ …
      obtain ⟨u, hu⟩ : ∃ u : ℝ → ℝ, ∀ t, dub wide (Xc M t 0) x y = u t := ⟨_, fun _ => rfl⟩
      obtain ⟨n, hn⟩ : ∃ n : ℝ → ℝ, ∀ t, dub wide (Kc M t) x y = n t := ⟨_, fun _ => rfl⟩
      simp only [neg_zero, zero_add, neg_one_mul, hu, hn] at Q cU cK ⊢
      --> cU : Continuous fun t => u t;  cK : Continuous fun t => n t
      --> ⊢ ∫ (t : ℝ) in -1..1, M.r t * M.d t * LF ς γ (penalty_at t) 1 0 (radius t) x y (u t) (n t) ≤ ∑ x_1 ∈ range nt, t_weight x_1 * LF ς γ (penalty_at (node (2 * offset nrules + x_1))) 1.05 2 (radius (node (2 * offset nrules + x_1))) x y (u (node (2 * offset nrules + x_1))) (n (node (2 * offset nrules + x_1))) + …
      rw [← iadd (by unfold FF Vf; fun_prop) (by unfold FF Vf; fun_prop), add_add_add_comm, ← sum_add_distrib] at Q
      refine le_of_eq_of_le (by congr 1; ext t; unfold LF FF; ring) (le_trans Q (add_le_add (sum_le_sum fun i hi => ?_) ?_))
      --> i : ℕ;  hi : i ∈ range (2 * half nrules)  ⊢ (long)
      · unfold LF FF
        rw [show t_weight i = weight (2 * offset nrules + i) * (M.r (node (2 * offset nrules + i)) * M.d (node (2 * offset nrules + i))) from rfl]
        generalize -n _ + _ = N
        --> N : ℝ  ⊢ (long)
        linear_combination mul_le_mul_of_nonneg_left (show 0.00002 ≤ 0.005 * penalty_at (node (2 * offset nrules + i)) by
          linarith [penalty_ge F (R.mem i).2]) (mul_nonneg (mul_nonneg (R.pos i (mem_range.1 hi)) (w0 _ (R.mem i))) (sq_nonneg N))
          + 2 * mul_le_mul_of_nonneg_left (inexact_le F (R.mem i))
          (mul_nonneg (mul_nonneg (R.pos i (mem_range.1 hi)) (w0 _ (R.mem i))) (sq_nonneg (u (node (2 * offset nrules + i)))))
      have cs := sq_sum_le_card_mul_sum_sq (s := range na) (f := fun a => |Y a (x, y)| * radial_size a)
      --> cs : (∑ i ∈ range na, |Y i (x, y)| * radial_size i) ^ 2 ≤ ↑(#(range na)) * ∑ i ∈ range na, (|Y i (x, y)| * radial_size i) ^ 2
      --> ⊢ (long)
      simp only [card_range, mul_pow, sq_abs, mul_comm (Y _ _ ^ 2)] at cs
      --> cs : … ≤ ↑na * ∑ x_1 ∈ range na, radial_size x_1 ^ 2 * Y x_1 (x, y) ^ 2  ⊢ (long)
      replace hT : T = tail (ellipse nell) (2 * half nrules) penalty_half 0.00002 w_size 1 (Vb Zc (|energy| + 1) s_size 1 1 (exp growth))
        + tail (ellipse nell) (2 * half nrules) penalty_half 1.045 (w_size * penalty_at (-t_cosh)) 1 (Vb Zc (|energy| + 1) s_size 1 1 (exp growth)) := hT
      have T0 : 0 ≤ T := by
        have := ar.nonneg; have := aL.nonneg; have := (aV energy (by simp)).nonneg; have := ap_nonneg ha (2 * (2 * half nrules))
        --> this✝² : 0 ≤ w_size;  this✝¹ : 0 ≤ penalty_at (-t_cosh)
        --> this✝ : 0 ≤ Vb Zc (|energy| + 1) s_size 1 1 (rexp growth)
        --> this : 0 ≤ ap (ellipse nell) (2 * (2 * half nrules))
        rw [hT, tail, tail]; positivity
      rw [mul_assoc T]
      exact le_of_eq_of_le (by simp only [hT, tail]; ring) (mul_le_mul_of_nonneg_left cs T0))
    (by unfold LF FF Vf; fun_prop) (by unfold LF FF Vf dub; fun_prop)
  rw [posLin_I2.add (by unfold LF FF Vf dub; fun_prop), posLin_I2.mul, posLin_I2.sum _ fun _ => by unfold LF FF Vf dub; /-> x✝ : ℕ  ⊢ (long) -/ fun_prop,
    posLin_I2.sum _ fun _ => by fun_prop] at key
  simp only [posLin_I2.mul, nY, hT] at key
  refine le_trans key (le_trans (add_le_add (sum_le_sum fun i hi => mul_le_mul_of_nonneg_left (sh i (mem_range.1 hi))
    (mul_nonneg (R.pos i (mem_range.1 hi)) (mul_nonneg (M.r_nonneg (R.mem i).1) (M.d_pos _).le))) (le_refl t_error)) (le_of_eq ?_))
  --> ⊢ ∑ i ∈ range nt, t_weight i * (ς * (expected i - γ * expected_norm i) + shell i) + t_error = ς * (mean - γ * norm) + spread
  simp only [spread, mean, Numerics.norm, mul_sum, ← sum_sub_distrib, ← add_assoc, ← sum_add_distrib]
  --> ⊢ … = ∑ x ∈ range nt, (ς * (t_weight x * expected x - γ * (t_weight x * expected_norm x)) + t_weight x * shell x) + t_error
  exact congrArg (· + _) (sum_congr rfl fun _ _ => by ring)

lemma penalty_enough (F : Facts) : ∀ x ∈ (rmap F).O, gap - depth ≤ 4 * gap * penalty_at ((rmap F).t (cs x)) * ctl Zc x := by
  intro x h
  --> x : Cfg;  h : x ∈ (rmap F).O
  obtain ⟨⟨hZ, -⟩, -, -, -, -, -, -, -, -, -, ⟨-, -, -, w0, -⟩, ⟨wg, -, hp⟩, -⟩ := id F
  --> hZ : 0 ≤ Zc;  w0 : 0 ≤ width;  wg : width < gap
  --> hp : ∀ i < 8000, gap - depth ≤ 4 * gap * penalty_at (↑(i + 1) / 4000 - 1) * (1 / 64 + Zc / 3 * radius (↑i / 4000 - 1))
  have p := (rmap F).cs_pos h
  --> p : 0 < cs x
  have e : radius _ = _ := (rmap F).s_t p.le
  --> e : radius ((rmap F).t (cs x)) = cs x
  have t0 := (rmap F).t_gt p; have t1 := h.2.2.2
  --> t0 : -1 < (rmap F).t (cs x);  t1 : (rmap F).t (cs x) < 1
  generalize (rmap F).t (cs x) = t at e t0 t1
  --> t : ℝ;  e : radius t = cs x;  t0 : -1 < t;  t1 : t < 1
  --> ⊢ gap - depth ≤ 4 * gap * penalty_at t * ctl Zc x
  rcases cover (x := fun i => (i : ℝ) / 4000 - 1) (r := t) (by simpa using t0.le) 8000 with c | ⟨i, hi, a, b⟩
  --> c : ↑8000 / 4000 - 1 ≤ t
  · norm_num at c; /-> c : 1 ≤ t -/ linarith
  --> i : ℕ;  hi : i < 8000;  a : ↑i / 4000 - 1 ≤ t;  b : t ≤ ↑(i + 1) / 4000 - 1
  have i0 : -1 ≤ (i : ℝ) / 4000 - 1 := by linarith [i.cast_nonneg (α := ℝ)]
  have s0 := (radius_mem F ⟨i0, a.trans t1.le⟩).1
  --> s0 : 0 ≤ radius (↑i / 4000 - 1)
  have s1 : radius (i / 4000 - 1) ≤ radius t :=
    mul_le_mul_of_nonneg_left (pow_le_pow_left₀ ((rmap F).r_nonneg i0) ((rmap F).r_mono.monotone a) _) (rmap F).hS.le
  have D := w0.trans_lt wg
  --> D : 0 < gap
  have l0 : 0 ≤ penalty_at t := by linarith [penalty_ge F t1.le]
  have i1 : ((i + 1 : ℕ) : ℝ) ≤ 8000 := by exact_mod_cast hi
  exact (hp i hi).trans (mul_le_mul (mul_le_mul_of_nonneg_left (penalty_anti F b (by linarith)) (by positivity))
    (add_le_add le_rfl (mul_le_mul_of_nonneg_left (s1.trans_eq e) (by positivity))) (by positivity) (by positivity))

/-- Both bounds, for the Hamiltonian whose repulsion is scaled by `coupling`. -/
lemma bounds (F : Facts) : (∀ f, Test f → 0 ≤ Form (pot Zc mu kw coupling energy) f f) ∧
    ∃ f, Test f ∧ Form (pot Zc mu kw coupling energy) f f < width * ∫ x, f x ^ 2 := by
  have C := cert F
  --> C : RadCert Zc mu kw level1 spacing ramp (reach + bend * reach) shape cells knot grid ground excited excited_end rotating
  have lo := total F (.inl ⟨rfl, rfl⟩)
  --> lo : ((rmap F).I3 fun t x y => LF (-1) 0 (penalty_at t) 1 0 (radius t) x y ((rmap F).U nk nm Gp t x y) ((rmap F).Kn nk nm Gp t x y)) ≤ -1 * (mean - 0 * norm) + spread
  have hi := total F (.inr ⟨rfl, rfl⟩)
  --> hi : ((rmap F).I3 fun t x y => LF 1 width (penalty_at t) 1 0 (radius t) x y ((rmap F).U nk nm Gp t x y) ((rmap F).Kn nk nm Gp t x y)) ≤ 1 * (mean - width * norm) + spread
  have T := (rmap F).trial nk nm Gp (Gp_sup F) Zc mu kw coupling energy
  --> T : Trial (pot Zc mu kw coupling energy) (fun x => ‖x 0‖ * ‖x 1‖ * ‖x 0 - x 1‖ * (1 - (rmap F).t (cs x))) ((rmap F).Phi nk nm Gp) (fun x => (rmap F).om (cs x) * (rmap F).N nk nm Gp Zc mu kw coupling energy ((rmap F).t (cs x)) (cx x) (cy x)) (rmap F).O
  rw [show radius = (rmap F).s from rfl] at lo hi
  --> lo : ((rmap F).I3 fun t x y => LF (-1) 0 (penalty_at t) 1 0 ((rmap F).s t) x y ((rmap F).U nk nm Gp t x y) ((rmap F).Kn nk nm Gp t x y)) ≤ -1 * (mean - 0 * norm) + spread
  --> hi : ((rmap F).I3 fun t x y => LF 1 width (penalty_at t) 1 0 ((rmap F).s t) x y ((rmap F).U nk nm Gp t x y) ((rmap F).Kn nk nm Gp t x y)) ≤ 1 * (mean - width * norm) + spread
  have hΛ := penalty_enough F
  --> hΛ : ∀ x ∈ (rmap F).O, gap - depth ≤ 4 * gap * penalty_at ((rmap F).t (cs x)) * ctl Zc x
  generalize rmap F = M at lo hi T hΛ
  --> M : RMap
  --> lo : (M.I3 fun t x y => LF (-1) 0 (penalty_at t) 1 0 (M.s t) x y (M.U nk nm Gp t x y) (M.Kn nk nm Gp t x y)) ≤ -1 * (mean - 0 * norm) + spread
  --> hi : (M.I3 fun t x y => LF 1 width (penalty_at t) 1 0 (M.s t) x y (M.U nk nm Gp t x y) (M.Kn nk nm Gp t x y)) ≤ 1 * (mean - width * norm) + spread
  --> T : Trial (pot Zc mu kw coupling energy) (fun x => ‖x 0‖ * ‖x 1‖ * ‖x 0 - x 1‖ * (1 - M.t (cs x))) (M.Phi nk nm Gp) (fun x => M.om (cs x) * M.N nk nm Gp Zc mu kw coupling energy (M.t (cs x)) (cx x) (cy x)) M.O
  --> hΛ : ∀ x ∈ M.O, gap - depth ≤ 4 * gap * penalty_at (M.t (cs x)) * ctl Zc x
  obtain ⟨hZ, hμ, -, hδ, -⟩ := C.sign
  --> hZ : 0 ≤ Zc;  hμ : 0 ≤ mu;  hδ : 0 ≤ spacing
  obtain ⟨-, -, -, -, -, -, -, -, -, -, ⟨g0, -, hl, w0, -⟩, ⟨wg, hB, hp⟩, ⟨m1, m2⟩, -⟩ := id F
  --> g0 : 0 ≤ coupling
  --> hl : 1e-2 ≤ penalty_at 1 ∧ slack ≤ 1e-5 ∧ inexact * (1 + penalty_at (-1)) ≤ slack ∧ ∀ j < 2 * penalty_half + 1, 0 ≤ penalty_term j
  --> w0 : 0 ≤ width;  wg : width < gap;  hB : depth ≤ 0
  --> hp : ∀ i < 8000, gap - depth ≤ 4 * gap * penalty_at (↑(i + 1) / 4000 - 1) * (1 / 64 + Zc / 3 * radius (↑i / 4000 - 1))
  --> m1 : spread ≤ mean;  m2 : mean + spread < width * norm
  obtain ⟨N, hN⟩ : ∃ N : Cfg → ℝ, N = fun x => M.om (cs x) * M.N nk nm Gp Zc mu kw coupling energy (M.t (cs x)) (cx x) (cy x) := ⟨_, rfl⟩
  rw [← hN] at T
  --> T : Trial (pot Zc mu kw coupling energy) … (M.Phi nk nm Gp) N M.O
  have i7 : IntegrableOn (fun x => penalty_at (M.t (cs x)) * (Wt x * N x ^ 2)) M.O :=
    (M.O_int (f := fun t x y => penalty_at t * M.N nk nm Gp Zc mu kw coupling energy t x y ^ 2) (by fun_prop) fun x h => by rw [hN]; ring).1
  have e : ∀ ς γ, ς * (∫ x in M.O, M.Phi nk nm Gp x * (Wt x * N x)) + -4 * ς * γ * (∫ x in M.O, M.Phi nk nm Gp x ^ 2)
      + (∫ x in M.O, penalty_at (M.t (cs x)) * (Wt x * N x ^ 2))
      = 2 * π ^ 2 * M.p * M.I3 fun t x y => LF ς γ (penalty_at t) 1 0 (M.s t) x y (M.U nk nm Gp t x y) (M.Kn nk nm Gp t x y) := fun ς γ => by
    --> ς γ : ℝ
    --> ⊢ ((ς * ∫ (x : Cfg) in M.O, M.Phi nk nm Gp x * (Wt x * N x)) + -4 * ς * γ * ∫ (x : Cfg) in M.O, M.Phi nk nm Gp x ^ 2) + ∫ (x : Cfg) in M.O, penalty_at (M.t (cs x)) * (Wt x * N x ^ 2) = 2 * π ^ 2 * ↑M.p * M.I3 fun t x y => LF ς γ (penalty_at t) 1 0 (M.s t) x y (M.U nk nm Gp t x y) (M.Kn nk nm Gp t x y)
    simp only [← integral_const_mul]
    --> ⊢ ((∫ (a : Cfg) in M.O, ς * (M.Phi nk nm Gp a * (Wt a * N a))) + ∫ (a : Cfg) in M.O, -4 * ς * γ * M.Phi nk nm Gp a ^ 2) + … = …
    rw [← integral_add (T.i6.const_mul _) (T.i1.const_mul _), ← integral_add ((T.i6.const_mul _).fun_add (T.i1.const_mul _)) i7]
    --> ⊢ ∫ (a : Cfg) in M.O, … + -4 * ς * γ * M.Phi nk nm Gp a ^ 2 + penalty_at (M.t (cs a)) * (Wt a * N a ^ 2) = …
    refine (M.O_int (by unfold LF FF Vf; fun_prop) fun x h => ?_).2
    --> x : Cfg;  h : x ∈ M.O
    --> ⊢ ς * (M.Phi nk nm Gp x * (Wt x * N x)) + -4 * ς * γ * M.Phi nk nm Gp x ^ 2 + penalty_at (M.t (cs x)) * (Wt x * N x ^ 2) = Wt x * M.om (cs x) ^ 2 * LF ς γ (penalty_at (M.t (cs x))) 1 0 (M.s (M.t (cs x))) (cx x) (cy x) (M.U nk nm Gp (M.t (cs x)) (cx x) (cy x)) (M.Kn nk nm Gp (M.t (cs x)) (cx x) (cy x))
    have w : Wt x * (cs x * cs x * cx x * (1 - cx x * cy x * (cx x * cy x))) = 4 := by
      obtain ⟨a, b, c, -⟩ := h
      --> a : 0 < ‖x 0‖;  b : 0 < ‖x 1‖;  c : 0 < ‖x 0 - x 1‖
      unfold Wt cx cy cs; field_simp; /-> ⊢ (‖x 1‖ + ‖x 0‖) * ((‖x 0‖ + ‖x 1‖) ^ 2 - (‖x 0‖ + -‖x 1‖) ^ 2) = ‖x 0‖ * ‖x 1‖ * (‖x 0‖ + ‖x 1‖) * 4 -/ ring
    simp only [hN, RMap.Phi, RMap.N, LF, FF, M.s_t (M.cs_pos h).le]
    linear_combination ς * γ * (M.om (cs x) * M.U nk nm Gp (M.t (cs x)) (cx x) (cy x)) ^ 2 * w
  have p : 0 < 2 * π ^ 2 * M.p := by have := M.hp; /-> this : 0 < M.p -/ positivity
  have a := (e _ _).trans_le (mul_nonpos_of_nonneg_of_nonpos p.le (lo.trans (by linarith)))
  --> a : ((-1 * ∫ (x : Cfg) in M.O, M.Phi nk nm Gp x * (Wt x * N x)) + -4 * -1 * 0 * ∫ (x : Cfg) in M.O, M.Phi nk nm Gp x ^ 2) + ∫ (x : Cfg) in M.O, penalty_at (M.t (cs x)) * (Wt x * N x ^ 2) ≤ 0
  have b := (e _ _).trans_lt (mul_neg_of_pos_of_neg p (hi.trans_lt (by linarith)))
  --> b : ((1 * ∫ (x : Cfg) in M.O, M.Phi nk nm Gp x * (Wt x * N x)) + -4 * 1 * width * ∫ (x : Cfg) in M.O, M.Phi nk nm Gp x ^ 2) + ∫ (x : Cfg) in M.O, penalty_at (M.t (cs x)) * (Wt x * N x ^ 2) < 0
  have n1 : 0 ≤ ∫ x in M.O, penalty_at (M.t (cs x)) * (Wt x * N x ^ 2) := setIntegral_nonneg T.meas fun x h =>
    mul_nonneg (by linarith [penalty_ge F h.2.2.2.le]) (mul_nonneg (Wt_nonneg x) (sq_nonneg _))
  have n2 : 0 ≤ ∫ x in M.O, M.Phi nk nm Gp x ^ 2 := integral_nonneg fun x => sq_nonneg _
  have L := loc_pot hμ Zc kw coupling energy
  --> L : Loc (pot Zc mu kw coupling energy)
  have D := w0.trans_lt wg
  --> D : 0 < gap
  exact ⟨fun f => T.lower L D hB (separated F energy) (fun x => by unfold ctl; positivity) (loc_ctl Zc) hΛ i7
    (fun _ => coercive hZ hμ g0 (floor F))
    (by linarith [mul_le_mul_of_nonneg_right wg.le n2])
    (by linarith), T.upper L (by linarith)⟩

lemma lower_bound (F : Facts) {E : ℝ} (h : E ≤ energy + (1 - coupling) * vmin) : Claim E := by
  have C := cert F
  --> C : RadCert Zc mu kw level1 spacing ramp (reach + bend * reach) shape cells knot grid ground excited excited_end rotating
  rw [claim_iff (same.2.1 ▸ C.sign.2.1), same.1, same.2.1, same.2.2]
  --> ⊢ ∀ (f : Cfg → ℝ), Test f → 0 ≤ Form (pot Zc mu kw 1 E) f f
  exact fun f t => ((bounds F).1 f t).trans (form_shift C.sign.2.1 F.2.2.2.2.2.2.2.2.2.2.1.2.1 (floor F) h t)

lemma both_bounds (F : Facts) {A B : ℝ} (h : coupling = 1 ∧ A = energy ∧ B = energy + width) : Claim A ∧ ¬Claim B := by
  obtain ⟨g, rfl, rfl⟩ := h
  --> g : coupling = 1  ⊢ Claim energy ∧ ¬Claim (energy + width)
  refine ⟨lower_bound F (by simp [g]), fun H => ?_⟩
  --> H : Claim (energy + width)  ⊢ False
  have hμ : 0 ≤ screening := same.2.1 ▸ (cert F).sign.2.1
  obtain ⟨f, t, lt⟩ := (bounds F).2
  --> f : Cfg → ℝ;  t : Test f;  lt : Form (pot Zc mu kw coupling energy) f f < width * ∫ (x : Cfg), f x ^ 2
  have := (claim_iff hμ _).1 H f t
  --> this : 0 ≤ Form (pot charge screening wavenumber 1 (energy + width)) f f
  rw [g, ← same.1, ← same.2.1, ← same.2.2] at lt
  --> lt : Form (pot charge screening wavenumber 1 energy) f f < width * ∫ (x : Cfg), f x ^ 2
  rw [form_eq hμ _ t] at this lt
  --> lt : (∫ (x : Fin 2 → Space), kinetic f x + potential x * f x ^ 2) - energy * ∫ (x : Cfg), f x ^ 2 < width * ∫ (x : Cfg), f x ^ 2
  --> this : 0 ≤ (∫ (x : Fin 2 → Space), kinetic f x + potential x * f x ^ 2) - (energy + width) * ∫ (x : Cfg), f x ^ 2
  linarith

end Numerics
end

theorem main : Facts → Claim (-1.4769578199092061396303675621587060907703718231715417517277221381908179754520523310998802394681741112962845432952921193828734074363976497050926720081260296388401406203144408265109030226761823443084) ∧ ¬Claim (-1.4769578199092061396303675621587060907703718231715417517277221381908179754520523310998802394681741112962845432952921193828734074363976497050926720081260296388401406203144408265109030226761823426803) :=
  fun F => Numerics.both_bounds F (by norm_num [Numerics.coupling, Numerics.energy, Numerics.width])
```
